# BeH₂²⁺: spin 2: bounds proved in Lean

## Problem

I want rigorous lower and upper bounds on the lowest energy, in hartree, of BeH₂²⁺ in a planar arrangement, among states with all its electrons' spins parallel. The Hamiltonian is the nonrelativistic Coulomb one, with fixed point nuclei, and the energy includes their repulsion. The Lean file below gives their positions in bohr.

## Result

The exact value is between -10.1263187796 and -10.1257770029. The bounds differ by 0.0054% of the size of the lower one.

## The claim in Lean 4

```lean
import Mathlib

open MeasureTheory

abbrev Space := EuclideanSpace ℝ (Fin 3)

/-- `N` quantum particles: their masses, their potential energy, and a condition on their wave function. -/
structure Particles (N : ℕ) where
  mass : Fin N → ℝ
  potential : (Fin N → Space) → ℝ
  Allowed : ((Fin N → Space) → ℝ) → Prop

def Particles.IsState {N : ℕ} (S : Particles N) (ψ : (Fin N → Space) → ℝ) : Prop :=
  ContDiff ℝ (⊤ : ℕ∞) ψ ∧ HasCompactSupport ψ ∧ S.Allowed ψ ∧ ∫ x, ψ x ^ 2 = 1

noncomputable def kinetic {N : ℕ} (mass : Fin N → ℝ) (ψ : (Fin N → Space) → ℝ)
    (x : Fin N → Space) : ℝ :=
  ∑ i, ∑ k, fderiv ℝ ψ x (Pi.single i (EuclideanSpace.single k 1)) ^ 2 / (2 * mass i)

noncomputable def Particles.energy {N : ℕ} (S : Particles N) (ψ : (Fin N → Space) → ℝ) : ℝ :=
  ∫ x, (kinetic S.mass ψ x + S.potential x * ψ x ^ 2)

noncomputable def Particles.groundEnergy {N : ℕ} (S : Particles N) : ℝ :=
  sInf (S.energy '' {ψ | S.IsState ψ})

/-- The Pauli principle for electrons, of which the first `up` have spin up and the rest spin down. -/
def Pauli {N : ℕ} (up : ℕ) (ψ : (Fin N → Space) → ℝ) : Prop :=
  ∀ i j : Fin N, i ≠ j → (i.val < up ↔ j.val < up) → ∀ x, ψ (x ∘ Equiv.swap i j) = -ψ x

/-- The Coulomb energy of electrons at `x`, among nuclei given as (charge, position). -/
noncomputable def coulomb {N : ℕ} (nuclei : List (ℝ × Space)) (x : Fin N → Space) : ℝ :=
  ∑ i, ((∑ j ∈ Finset.Iio i, 1 / ‖x i - x j‖) - (nuclei.map fun n => n.1 / ‖x i - n.2‖).sum)

/-- The Coulomb repulsion of the nuclei, with each pair counted once. -/
noncomputable def nuclearRepulsion : List (ℝ × Space) → ℝ
  | [] => 0
  | n :: rest => (rest.map fun m => n.1 * m.1 / ‖n.2 - m.2‖).sum + nuclearRepulsion rest

/-- `N` electrons, `up` of them with spin up, among fixed nuclei. -/
noncomputable def molecule (N up : ℕ) (nuclei : List (ℝ × Space)) : Particles N where
  mass _ := 1
  potential x := coulomb nuclei x + nuclearRepulsion nuclei
  Allowed := Pauli up

/-- The same particles, with a further condition on their wave function. -/
def Particles.restrict {N : ℕ} (S : Particles N) (P : ((Fin N → Space) → ℝ) → Prop) : Particles N :=
  { S with Allowed := fun ψ => S.Allowed ψ ∧ P ψ }

/-- The same particles, with `V` added to their potential energy. -/
def Particles.perturb {N : ℕ} (S : Particles N) (V : (Fin N → Space) → ℝ) : Particles N :=
  { S with potential := fun x => S.potential x + V x }

/-- The energy levels, by the min-max principle. They are counted from 0, with multiplicity. -/
noncomputable def Particles.level {N : ℕ} (S : Particles N) (k : ℕ) : ℝ :=
  sInf {E | ∃ ψ : Fin (k + 1) → (Fin N → Space) → ℝ, ∀ c : Fin (k + 1) → ℝ, ∑ a, c a ^ 2 = 1 →
    S.IsState (∑ a, c a • ψ a) ∧ S.energy (∑ a, c a • ψ a) ≤ E}

noncomputable def mean {N : ℕ} (f ψ : (Fin N → Space) → ℝ) : ℝ :=
  ∫ x, f x * ψ x ^ 2

/-- The value of `A` in the ground state, or its least value if there are several: the lower limit of
`A ψ` as the energy of `ψ` tends to the lowest. -/
noncomputable def Particles.groundValue {N : ℕ} (S : Particles N) (A : ((Fin N → Space) → ℝ) → ℝ) : ℝ :=
  sSup {a | ∃ ε > 0, ∀ ψ, S.IsState ψ → S.energy ψ ≤ S.groundEnergy + ε → a ≤ A ψ}

noncomputable def nuclei : List (ℝ × Space) :=
  [(4, !₂[-0.316, -0.414, 0]), (1, !₂[0.09, 2.278, 0]), (1, !₂[1.172, -0.622, 0])]

noncomputable def quantity : ℝ :=
  (molecule 4 4 nuclei).groundEnergy

def Claim (bound : ℝ) : Prop :=
  bound ≤ quantity
```

## Numerical facts

These assertions were checked in ball arithmetic. The proof assumes them, as the proposition `Facts` about exact real numbers, with their definitions in the namespace `Numerics`. A body of `...` stands for an array in the certificate.

```python
# Left out here: 107 repetitive lines, which define qm_avg_inv, qm_avg_inv_sq, qm_avg_sq_div, qm_avg_inv_inv, qm_eliminate, qm_choices, qm_swap, qm_perms, qm_perm, qm_perm_sign, qm_oscillator, qm_gauss_derivative and more.

def ai(uu: Real, pp: Real) -> Real:
    return erf(sqrt(pp / uu)) / sqrt(pp) if pp > 0.0000000000123 else qm_avg_inv(uu, pp)
def nZ(a: Nat) -> Real:
    return real(4) if a == 0 else real(1)
def nX(a: Nat, k: Nat) -> Real:
    return (-0.316 if a == 0 else 0.09 if a == 1 else 1.172) if k == 0 else (-0.414 if a == 0 else 2.278 if a == 1 else -0.622) if k == 1 else 0
@table(3, 3)
def nP(a: Nat, k: Nat) -> Real:
    return nX(a, k)
def nD(a: Nat, b: Nat) -> Real:
    return sqrt(sum((nP(a, k) - nP(b, k)) ** 2 for k in range(3)))
enuc = 4 / nD(0, 1) + 4 / nD(0, 2) + 1 / nD(1, 2)

def uK() -> Nat: ...
def ua(n: Nat, i: Nat, j: Nat) -> Real: ...
def us(n: Nat, i: Nat, k: Nat) -> Real: ...
def uc(n: Nat) -> Real: ...
def uE() -> Real: ...
@table(uK(), 4, 4)
def uA(n: Nat, i: Nat, j: Nat) -> Real:
    return ua(n, i, j) + ua(n, j, i)
@table(24, 4)
def uP(p: Nat, i: Nat) -> Nat:
    return qm_perm(4, 4, p, i)
@table(24)
def uG(p: Nat) -> Real:
    return qm_perm_sign(4, 4, p)
uD = enuc - uE()
uPi = pi ** 4
def uH(a: Nat, b: Nat, p: Nat) -> Real:
    @table(4, 4)
    def B(i: Nat, j: Nat) -> Real:
        return uA(b, uP(p, i), uP(p, j))
    @table(4, 4)
    def C(i: Nat, j: Nat) -> Real:
        return uA(a, i, j) + B(i, j)
    @table(4, 4)
    def C1(i: Nat, j: Nat) -> Real:
        return qm_eliminate(0, i, j, C(i, j), C(i, 0), C(0, j), C(0, 0))
    @table(4, 4)
    def C2(i: Nat, j: Nat) -> Real:
        return qm_eliminate(1, i, j, C1(i, j), C1(i, 1), C1(1, j), C1(1, 1))
    @table(4, 4)
    def C3(i: Nat, j: Nat) -> Real:
        return qm_eliminate(2, i, j, C2(i, j), C2(i, 2), C2(2, j), C2(2, 2))
    @table(4, 4)
    def K(i: Nat, j: Nat) -> Real:
        return qm_eliminate(3, i, j, C3(i, j), C3(i, 3), C3(3, j), C3(3, 3))
    @table(4, 3)
    def w(j: Nat, k: Nat) -> Real:
        return sum(uA(a, j, l) * us(a, l, k) + B(j, l) * us(b, uP(p, l), k) for l in range(4))
    @table(4, 3)
    def m(i: Nat, k: Nat) -> Real:
        return sum(K(i, j) * w(j, k) for j in range(4))
    @table(4, 3)
    def d(i: Nat, k: Nat) -> Real:
        return sum(uA(a, i, j) * (m(j, k) - us(a, j, k)) for j in range(4))
    o = exp(sum(sum((us(a, i, k) - us(b, uP(p, i), k)) * d(i, k) for k in range(3)) for i in range(4))) * sqrt(uPi / (C(0, 0) * C1(1, 1) * C2(2, 2) * C3(3, 3))) ** 3
    t = sum(3 * sum(uA(a, i, j) * sum(K(j, l) * B(i, l) for l in range(4)) for j in range(4)) - 2 * sum(d(i, k) ** 2 for k in range(3)) for i in range(4))
    v = sum(sum(ai(K(i, i) - K(i, j) - K(j, i) + K(j, j), sum((m(i, k) - m(j, k)) ** 2 for k in range(3))) for j in range(i)) - sum(nZ(n) * ai(K(i, i), sum((m(i, k) - nP(n, k)) ** 2 for k in range(3))) for n in range(3)) for i in range(4))
    return o * (t + v + uD)
def uM(a: Nat, b: Nat) -> Real:
    return uc(a) * sum(uG(p) * uH(a, b, p) for p in range(24)) * uc(b)
assert all(psd(4, lambda i, j: uA(n, i, j) - (0.000000001 if i == j else 0)) for n in range(uK()))

def una(n: Nat, i: Nat, j: Nat) -> Nat: ...
def unw(n: Nat, i: Nat, k: Nat) -> Nat: ...
uO = 17592186044416
def ufs(x: Nat, y: Nat) -> Nat:
    return x + 17592186044416 - y
def ufb(x: Nat, y: Nat) -> Nat:
    return max(x, y) - min(x, y)
def ufm(x: Nat, y: Nat) -> Nat:
    z = ufb(x, 17592186044416) * ufb(y, 17592186044416) // 4194304
    return 17592186044416 + z - 2 * z * ((x // 17592186044416 + y // 17592186044416) % 2)
def ufd(x: Nat, y: Nat) -> Nat:
    z = ufb(x, 17592186044416) * 4194304 // (y - 17592186044416 + 1)
    return 17592186044416 + 2 * z * (x // 17592186044416) - z
def uf4(a: Nat, b: Nat, c: Nat, d: Nat, e: Nat, f: Nat, g: Nat, h: Nat) -> Nat:
    return ufm(a, b) + ufm(c, d) + ufm(e, f) + ufm(g, h) - 52776558133248
def uGi(x: Nat, z: Nat, u: Nat) -> Nat:
    y = (x * x + z * z) // (u + 1) // 65536 + 256
    return 0 + y // 1 - 256 if y < 1024 else 768 + y // 4 - 256 if y < 4096 else 1536 + y // 16 - 256 if y < 16384 else 2304 + y // 64 - 256 if y < 65536 else 3072 + y // 256 - 256 if y < 262144 else 3840 + y // 1024 - 256 if y < 1048576 else 4608 + y // 4096 - 256 if y < 4194304 else 5376 + y // 16384 - 256 if y < 16777216 else 6144 + y // 65536 - 256 if y < 67108864 else 6911
def uHe(ii: Nat, ij: Nat, jj: Nat, xi: Nat, xj: Nat, yi: Nat, yj: Nat) -> Nat:
    return uGi(ufb(xi, xj), ufb(yi, yj), ii + jj - 2 * ij)
@table(6912)
def uGm(i: Nat) -> Real:
    return real((2 * (i % 768) + 513) * 4 ** (i // 768) - 513 + 1) / 128
@table(6912, 4)
def uGt(i: Nat, n: Nat) -> Real:
    return 2 / sqrt(pi) * (boys(n, uGm(i)) * (-1.0) ** n / real(factorial(n)))
@table(6912)
def uGq(i: Nat) -> Real:
    return (2 / sqrt(pi) - sum(uGt(i, n) * (-uGm(i)) ** n for n in range(4))) / uGm(i) ** 4
@table(6912, 4)
def uGc(i: Nat, k: Nat) -> Real:
    return 1 * uGt(i, 0) * (-uGm(i)) ** 0 + 1 * uGt(i, 1) * (-uGm(i)) ** 1 + 1 * uGt(i, 2) * (-uGm(i)) ** 2 + 1 * uGt(i, 3) * (-uGm(i)) ** 3 if k == 0 else 1 * uGt(i, 1) * (-uGm(i)) ** 0 + 2 * uGt(i, 2) * (-uGm(i)) ** 1 + 3 * uGt(i, 3) * (-uGm(i)) ** 2 if k == 1 else 1 * uGt(i, 2) * (-uGm(i)) ** 0 + 3 * uGt(i, 3) * (-uGm(i)) ** 1 if k == 2 else 1 * uGt(i, 3) * (-uGm(i)) ** 0
@table(6912, 5)
def uGd(i: Nat, k: Nat) -> Real:
    return 1 * uGt(i, 0) * (-uGm(i)) ** 0 + 1 * uGt(i, 1) * (-uGm(i)) ** 1 + 1 * uGt(i, 2) * (-uGm(i)) ** 2 + 1 * uGt(i, 3) * (-uGm(i)) ** 3 + 1 * uGq(i) * (-uGm(i)) ** 4 if k == 0 else 1 * uGt(i, 1) * (-uGm(i)) ** 0 + 2 * uGt(i, 2) * (-uGm(i)) ** 1 + 3 * uGt(i, 3) * (-uGm(i)) ** 2 + 4 * uGq(i) * (-uGm(i)) ** 3 if k == 1 else 1 * uGt(i, 2) * (-uGm(i)) ** 0 + 3 * uGt(i, 3) * (-uGm(i)) ** 1 + 6 * uGq(i) * (-uGm(i)) ** 2 if k == 2 else 1 * uGt(i, 3) * (-uGm(i)) ** 0 + 4 * uGq(i) * (-uGm(i)) ** 1 if k == 3 else 1 * uGq(i) * (-uGm(i)) ** 0
def uGf(s: Nat, i: Nat, x: Real) -> Real:
    return uGc(i, 0) + x * (uGc(i, 1) + x * (uGc(i, 2) + x * (uGc(i, 3)))) if s == 0 else uGd(i, 0) + x * (uGd(i, 1) + x * (uGd(i, 2) + x * (uGd(i, 3) + x * (uGd(i, 4)))))
def uVe(s: Nat, i: Nat, u: Real, x: Real, y: Real) -> Real:
    return uGf(s, i, (x * x + y * y) / u) / sqrt(u)
def uVm(s: Nat, i: Nat, r: Real, x: Real, y: Real) -> Real:
    return uGf(s, i, (x * x + y * y) * r)
def uVn(s: Nat, hu: Nat, hx: Nat, hy: Nat, u: Real, x: Real, y: Real) -> Real:
    r = 1 / u
    return (4 * uVm(1 - s, uGi(ufb(hx, 17592186044416), ufb(hy, 17592186044416), hu - uO), r, x - nP(0, 0), y - nP(0, 1)) + uVm(1 - s, uGi(ufb(hx, 17592187747303), ufb(hy, 17592197335482), hu - uO), r, x - nP(1, 0), y - nP(1, 1)) + uVm(1 - s, uGi(ufb(hx, 17592192285540), ufb(hy, 17592185172001), hu - uO), r, x - nP(2, 0), y - nP(2, 1))) * sqrt(r)
@table(uK(), 4, 2)
def uWa(a: Nat, j: Nat, k: Nat) -> Real:
    return sum(uA(a, j, l) * us(a, l, k) for l in range(4))
@table(uK(), 24, 4, 2)
def uWb(b: Nat, p: Nat, j: Nat, k: Nat) -> Real:
    return sum(uA(b, uP(p, j), uP(p, l)) * us(b, uP(p, l), k) for l in range(4))
@table(uK())
def uTr(a: Nat) -> Real:
    return 3 * sum(uA(a, i, i) for i in range(4)) + uD
@table(uK(), 4, 4)
def uA2(a: Nat, i: Nat, j: Nat) -> Real:
    return real(3 if i == j else 6) * sum(uA(a, l, i) * uA(a, l, j) for l in range(4))
def uQ(a: Nat, b: Nat, p: Nat, s: Nat) -> Real:
    p0 = uP(p, 0)
    p1 = uP(p, 1)
    p2 = uP(p, 2)
    p3 = uP(p, 3)
    c0_00 = uA(a, 0, 0) + uA(b, p0, p0)
    c0_10 = uA(a, 1, 0) + uA(b, p1, p0)
    c0_11 = uA(a, 1, 1) + uA(b, p1, p1)
    c0_20 = uA(a, 2, 0) + uA(b, p2, p0)
    c0_21 = uA(a, 2, 1) + uA(b, p2, p1)
    c0_22 = uA(a, 2, 2) + uA(b, p2, p2)
    c0_30 = uA(a, 3, 0) + uA(b, p3, p0)
    c0_31 = uA(a, 3, 1) + uA(b, p3, p1)
    c0_32 = uA(a, 3, 2) + uA(b, p3, p2)
    c0_33 = uA(a, 3, 3) + uA(b, p3, p3)
    c1_00 = 1 / c0_00
    c1_10 = c0_10 * c1_00
    c1_20 = c0_20 * c1_00
    c1_30 = c0_30 * c1_00
    c1_11 = c0_11 - c1_10 * c0_10
    c1_21 = c0_21 - c1_20 * c0_10
    c1_22 = c0_22 - c1_20 * c0_20
    c1_31 = c0_31 - c1_30 * c0_10
    c1_32 = c0_32 - c1_30 * c0_20
    c1_33 = c0_33 - c1_30 * c0_30
    c2_11 = 1 / c1_11
    c2_10 = -(c1_10 * c2_11)
    c2_21 = c1_21 * c2_11… (the rest is unrolled code or a table)
def uR(a: Nat, b: Nat, p: Nat, g: Real) -> Real:
    return g * uQ(a, b, p, 1 if 0 < g else 0)
def uN(a: Nat, b: Nat) -> Real:
    g = uc(a) * uc(b)
    return sum(uR(a, b, p, g * uG(p)) for p in range(24))
@table(uK())
def uRow(a: Nat) -> Real:
    return 2 * sum(uN(a, b) for b in range(a)) + uN(a, a)
assert all(all(abs(us(n, i, 2)) <= 0 for i in range(4)) for n in range(uK()))
assert show(sum(uRow(a) for a in range(uK()))) < 0

def sg(s: Nat) -> Real:
    return real(1) if s % 2 == 0 else -real(1)

def gv(uu: Real, pp: Real) -> Real:
    return exp(-(pp / uu)) / sqrt(pi * uu) ** 3
def ar(uu: Real, pp: Real) -> Real:
    return (pp + uu / 2) * ai(uu, pp) + uu / sqrt(pi * uu) * exp(-(pp / uu))

def nAll() -> Nat: ...
def nU() -> Nat: ...
def pl(u: Nat) -> Real: ...
def px(u: Nat, k: Nat) -> Real: ...
def inp(u: Nat) -> Nat: ...
@table(2 * nAll())
def qu(a: Nat) -> Real:
    return exp(pl(a // 2))
@table(2 * nAll())
def qn(a: Nat) -> Real:
    return sqrt(sqrt(2 * pi * qu(a))) ** 3
def pz(u: Nat) -> Real:
    return real(0) if inp(u) == 1 else px(u, 2)
@table(2 * nAll(), 3)
def qx(a: Nat, k: Nat) -> Real:
    return sg(a) * pz(a // 2) if k == 2 else px(a // 2, k)
def qd(a: Nat, b: Nat) -> Real:
    return (qx(a, 0) - qx(b, 0)) ** 2 + (qx(a, 1) - qx(b, 1)) ** 2 + (qx(a, 2) - qx(b, 2)) ** 2
def qS(a: Nat, b: Nat) -> Real:
    return qn(a) * qn(b) * gv(qu(a) + qu(b), qd(a, b))
def du(a: Nat, b: Nat) -> Real:
    return qu(a) * qu(b) / (qu(a) + qu(b))
def dx(a: Nat, b: Nat, k: Nat) -> Real:
    return (qu(b) * qx(a, k) + qu(a) * qx(b, k)) / (qu(a) + qu(b))
def dn(a: Nat, b: Nat, c: Nat) -> Real:
    return (dx(a, b, 0) - nP(c, 0)) ** 2 + (dx(a, b, 1) - nP(c, 1)) ** 2 + dx(a, b, 2) ** 2
def qM(m: Nat, a: Nat, b: Nat) -> Real:
    uu = qu(a) + qu(b)
    return qS(a, b) if m == 0 else qS(a, b) * (3 / uu - 2 * qd(a, b) / uu ** 2) if m == 1 else qn(a) * qn(b) * (ai(uu, qd(a, b)) / (2 * pi)) if m == 2 else qS(a, b) * ai(du(a, b), dn(a, b, (m - 3) // 2)) if m % 2 == 1 else qS(a, b) * ar(du(a, b), dn(a, b, (m - 3) // 2))
def bM(m: Nat, s: Nat, u: Nat, v: Nat) -> Real:
    return 2 * (qM(m, 2 * u, 2 * v) + sg(s) * qM(m, 2 * u, 2 * v + 1))
@table(9, nU(), 2 * nU())
def bT(m: Nat, u: Nat, b: Nat) -> Real:
    return qM(m, 2 * u, b)
@table(9, 2, nU(), nU())
def bS(m: Nat, s: Nat, u: Nat, v: Nat) -> Real:
    return 2 * (bT(m, u, 2 * v) + sg(s) * bT(m, u, 2 * v + 1))

def fM() -> Nat: ...
def fM0() -> Nat: ...
def fpar(p: Nat) -> Nat: ...
def abed(p: Nat) -> Real: ...
def anY() -> Nat: ...
def vcl(j: Nat) -> Nat: ...
def aYd(y: Nat, i: Nat) -> Real: ...
def aU(p: Nat, q: Nat) -> Real: ...
def aeta() -> Real: ...
def agap() -> Real: ...
def alam() -> Real: ...
def apsid(st: Nat, i: Nat, j: Nat) -> Real: ...
def apa(i: Nat) -> Nat: ...
def apb(i: Nat) -> Nat: ...
def an3(st: Nat) -> Nat: ...
def ata(st: Nat, i: Nat, k: Nat) -> Nat: ...
def ats(st: Nat, p: Nat, q: Nat, r: Nat) -> Nat: ...

def tri(p: Nat, q: Nat) -> Nat:
    return p * (p - 1) // 2 + q

def kd(p: Nat, q: Nat) -> Real:
    return 1 if p == q else 0

def abe(p: Nat) -> Real:
    return abed(p) if p < fM() else 0

def abm(p: Nat) -> Real:
    return abe(p) if p < fM0() else 0

@table(anY(), fM0(), fM0())
def aY(y: Nat, p: Nat, q: Nat) -> Real:
    return aYd(y, tri(p, q)) if q < p and (fpar(p) + fpar(q) + vcl(y)) % 2 == 0 else 0

def apsi(st: Nat, p: Nat, q: Nat, r: Nat, s: Nat) -> Real:
    return apsid(st, tri(p, q), tri(r, s)) if r < fM0() and s < r and r < q and q < p and p < fM() and (fpar(p) + fpar(q) + fpar(r) + fpar(s) + st) % 2 == 0 else 0

@table(fM0(), fM0(), fM0(), fM0())
def aW(p: Nat, q: Nat, r: Nat, s: Nat) -> Real:
    return sum(aY(y, p, q) * aY(y, r, s) for y in range(anY()))

def aU2(p: Nat, q: Nat, r: Nat, s: Nat) -> Real:
    return (kd(q, s) * aU(p, r) - kd(q, r) * aU(p, s)) - (kd(p, s) * aU(q, r) - kd(p, r) * aU(q, s))

def ae4(p: Nat, q: Nat, r: Nat, s: Nat) -> Real:
    return abm(p) + abe(q) + abe(r) + abe(s) - alam() - agap() if q < fM0() else 6 * aeta() * (1 - kd(s, 0))

def aMa(p: Nat, q: Nat, r: Nat, s: Nat) -> Real:
    return aW(p, q, r, s) + kd(p, r) * kd(q, s) * (aeta() * (1 - kd(q, 0))) - kd(q, 0) * (kd(s, 0) * aU(p, r))

def aMc(p: Nat, q: Nat, r: Nat, s: Nat) -> Real:
    return aW(p, q, r, s) + aU2(p, q, r, s) + kd(p, r) * kd(q, s) * (ae4(fM0(), p, q, 0) + 1000000 * kd(q, 0))

def aG1(p: Nat, q: Nat, r: Nat, a: Nat, b: Nat, c: Nat) -> Real:
    return aW(q, r, b, c) + 1 / 2 * aU2(q, r, b, c) if p == a else 0

def aG2(p: Nat, q: Nat, r: Nat, a: Nat, b: Nat, c: Nat) -> Real:
    return aG1(p, q, r, a, b, c) - aG1(p, q, r, b, a, c) + aG1(p, q, r, c, a, b)

def aMb(st: Nat, p: Nat, q: Nat, r: Nat, a: Nat, b: Nat, c: Nat) -> Real:
    return aG2(p, q, r, a, b, c) - aG2(q, p, r, a, b, c) + aG2(r, p, q, a, b, c) + kd(p, a) * kd(q, b) * kd(r, c) * ae4(p, q, r, 0) + 4 * apsi(st, p, q, r, 0) * apsi(st, a, b, c, 0)

@table(2, tri(fM(), 0), tri(fM0(), 0))
def aps2(st: Nat, j: Nat, i: Nat) -> Real:
    p = apa(i)
    q = apb(i)
    r = apa(j)
    s = apb(j)
    return apsi(st, p, q, r, s) - apsi(st, p, r, q, s) + apsi(st, p, r, s, q) + apsi(st, r, p, q, s) - apsi(st, r, p, s, q) + apsi(st, r, s, p, q)

@table(2, tri(fM(), 0), anY())
def aT(st: Nat, j: Nat, y: Nat) -> Real:
    return sum(sum((aY(y, p, q) * aps2(st, j, tri(p, q)) if (fpar(p) + fpar(q) + vcl(y)) % 2 == 0 else 0) for q in range(p)) for p in range(fM0()))

def aF(st: Nat, p: Nat, q: Nat, r: Nat, s: Nat) -> Real:
    return sum(aY(y, p, q) * aT(st, tri(r, s), y) for y in range(anY())) if p < fM0() and r < fM() else 0

def adg(p: Nat, q: Nat, r: Nat, s: Nat) -> Real:
    return abe(p) + abe(q) + abe(r) + abe(s) - alam()

def ahp(st: Nat, p: Nat, q: Nat, r: Nat, s: Nat) -> Real:
    return adg(p, q, r, s) * apsi(st, p, q, r, s) + (aF(st, p, q, r, s) - aF(st, p, r, q, s) + aF(st, p, s, q, r) + aF(st, q, r, p, s) - aF(st, q, s, p, r) + aF(st, r, s, p, q)) if r < fM0() else 0

def atem(st: Nat, p: Nat, q: Nat, r: Nat, s: Nat, ro: Real) -> Real:
    x = ahp(st, p, q, r, s) + ro
    return apsi(st, p, q, r, s) * (x + ro) - x * x / (adg(p, q, r, s) - ae4(p, q, r, s))

assert 0 < fM0() and fM0() <= fM() and 0 < aeta() and 0 < agap()
assert all(p < fM0() or 0 < abe(p) for p in range(fM()))
assert all(all(apa(tri(p, q)) == p and apb(tri(p, q)) == q and (fM0() <= p or tri(p, q) < tri(fM0(), 0)) for q in range(p)) for p in range(fM()))
assert all(all(alam() + 6 * aeta() * (1 - kd(q, 0)) < abm(p) + abm(q) for q in range(p)) for p in range(fM0() + 2))
assert all(all(all(all(s == 0 or 6 * aeta() < ae4(p, q, r, s) for s in range(r)) for r in range(q)) for q in range(p)) for p in range(fM0() + 1))
assert psd(fM0(), lambda i, j: aU(i, j))
assert psd(tri(fM0(), 0), lambda i, j: aMa(apa(i), apb(i), apa(j), apb(j)))
assert psd(tri(fM0(), 0), lambda i, j: aMc(apa(i), apb(i), apa(j), apb(j)))
assert all(all(all(all(r == 0 or (fpar(p) + fpar(q) + fpar(r) + fpar(0) + st) % 2 != 0 or (ats(st, p, q, r) < an3(st) and ata(st, ats(st, p, q, r), 0) == p and ata(st, ats(st, p, q, r), 1) == q and ata(st, ats(st, p, q, r), 2) == r) for r in range(q)) for q in range(p)) for p in range(fM0())) for st in range(2))
assert all(psd(an3(st), lambda i, j: aMb(st, ata(st, i, 0), ata(st, i, 1), ata(st, i, 2), ata(st, j, 0), ata(st, j, 1), ata(st, j, 2))) for st in range(2))
assert all(0 < sum(sum(sum(apsi(st, p, q, r, 0) * apsi(st, p, q, r, 0) for r in range(q)) for q in range(p)) for p in range(fM0())) for st in range(2))

def oeps() -> Real: ...
def omu() -> Real: ...
def omA(j: Nat) -> Real: ...
def oze(j: Nat) -> Real: ...
def ot(j: Nat) -> Real: ...
def owc(j: Nat) -> Real: ...
def ons(j: Nat) -> Nat: ...
def oMx() -> Nat: ...
def oN(j: Nat, s: Nat) -> Nat: ...
def obe(s: Nat, p: Nat) -> Real: ...
def oph(s: Nat, p: Nat, u: Nat) -> Real: ...
def oX(j: Nat, s: Nat, i: Nat, u: Nat) -> Real: ...
def oU(j: Nat, a: Nat, s: Nat, i: Nat, u: Nat) -> Real: ...
def ozc(j: Nat, s: Nat, i: Nat, p: Nat) -> Real: ...
otau = 1 - sum(omA(j) * (1 + ot(j)) for j in range(3))
def jn(j: Nat) -> Nat:
    return 3 if j == 3 else 1
def jc(j: Nat, a: Nat) -> Nat:
    return a if j == 3 else j
def jt(j: Nat) -> Real:
    return otau if j == 3 else ot(j)
def je(j: Nat) -> Real:
    return oeps() if j == 3 else (oze(j) / (real(ons(j)) + 1)) ** 2 / 2
def jZ(j: Nat, a: Nat) -> Real:
    return nZ(a) if j == 3 else oze(j)
def jw(j: Nat, a: Nat) -> Real:
    return omA(a) * (oze(a) - owc(a)) - nZ(a) if j == 3 else owc(j)
def js(j: Nat) -> Real:
    return -real(1) if j == 3 else real(1)
@table(4, 2, oMx(), nU())
def oy(j: Nat, s: Nat, i: Nat, u: Nat) -> Real:
    return je(j) * oX(j, s, i, u) - sum(oU(j, a, s, i, u) for a in range(jn(j))) - sum(ozc(j, s, i, p) * oph(s, p, u) for p in range(oN(3, s))) if i < oN(j, s) else 0
@table(4, 2, oMx(), nU())
def oq(j: Nat, s: Nat, i: Nat, u: Nat) -> Real:
    return 2 / jt(j) * oy(j, s, i, u) - sum(2 * jZ(j, a) / jw(j, a) * oU(j, a, s, i, u) for a in range(jn(j)))
@table(4, 3)
def jk(j: Nat, a: Nat) -> Real:
    return jZ(j, a) ** 2 / jw(j, a) - js(j) * jZ(j, a)
@table(4, 2, nU(), nU())
def oK(j: Nat, s: Nat, u: Nat, v: Nat) -> Real:
    return (js(j) + 1 / jt(j)) * bS(1, s, u, v) + js(j) * je(j) * bS(0, s, u, v) + sum(jk(j, a) * bS(2 * jc(j, a) + 3, s, u, v) for a in range(jn(j)))
@table(4, 2, oMx(), nU())
def oA(j: Nat, s: Nat, i: Nat, u: Nat) -> Real:
    return sum(oK(j, s, u, v) * oX(j, s, i, v) for v in range(nU())) + sum(bS(0, s, u, v) * oq(j, s, i, v) for v in range(nU())) if i < oN(j, s) else 0
@table(4, 2, oMx(), nU())
def oB(j: Nat, s: Nat, i: Nat, u: Nat) -> Real:
    return sum(bS(2, s, u, v) * oy(j, s, i, v) for v in range(nU())) if i < oN(j, s) else 0
@table(4, 3, 2, oMx(), nU())
def oC(j: Nat, a: Nat, s: Nat, i: Nat, u: Nat) -> Real:
    return sum(bS(2 * jc(j, a) + 4, s, u, v) * oU(j, a, s, i, v) for v in range(nU())) if i < oN(j, s) and a < jn(j) else 0
def oNN(j: Nat, s: Nat, i: Nat, k: Nat) -> Real:
    return sum(oX(j, s, i, u) * oA(j, s, k, u) for u in range(nU())) + sum(oy(j, s, i, u) * oB(j, s, k, u) for u in range(nU())) / jt(j) + sum(sum(oU(j, a, s, i, u) * oC(j, a, s, k, u) for u in range(nU())) / jw(j, a) for a in range(jn(j)))
@table(2, oMx(), nU())
def oSp(s: Nat, p: Nat, u: Nat) -> Real:
    return sum(bS(0, s, u, v) * oph(s, p, v) for v in range(nU()))
@table(2, oMx(), oMx())
def oD(s: Nat, i: Nat, p: Nat) -> Real:
    return sum(oX(3, s, i, u) * oSp(s, p, u) for u in range(nU()))
def oZ2(j: Nat, s: Nat) -> Real:
    return sum(sum(ozc(j, s, i, p) ** 2 for p in range(oN(3, s))) for i in range(oN(j, s))) / omu()
def oLam(s: Nat) -> Real:
    return sum(omA(j) * oZ2(j, s) for j in range(3))
@table(2)
def oF(s: Nat) -> Real:
    return oLam(s) * sum(sum((kd(p, i) - oD(s, i, p)) ** 2 for i in range(oN(3, s))) for p in range(oN(3, s)))
assert 0 < omu() and sum(omA(j) * je(j) for j in range(3)) <= oeps() and all(0 < oLam(s) for s in range(2))
assert all(0 < jt(j) and all(0 < jw(j, a) for a in range(jn(j))) for j in range(4))
assert all(0 < omA(j) and 0 < oze(j) and sum(oN(j, s) for s in range(2)) == sum((2 * l + 1) * (ons(j) - l) for l in range(ons(j))) for j in range(3))
@table(4, 2, oMx(), oMx())
def oNT(j: Nat, s: Nat, i: Nat, k: Nat) -> Real:
    return oNN(j, s, i, k) if i < oN(j, s) and k < oN(j, s) else 0
assert all(all(psd(oN(j, s), lambda i, k: (-omu() if i == k else 0) - oNT(j, s, i, k)) for s in range(2)) for j in range(3))
@table(2, oMx(), oMx())
def oE(s: Nat, i: Nat, k: Nat) -> Real:
    return sum(ozc(3, s, k, p) * oD(s, i, p) for p in range(oN(3, s)))
assert all(psd(oN(3, s), lambda i, k: 2 * ozc(3, s, i, k) - kd(i, k) * (obe(s, i) + oF(s)) - 2 * oE(s, i, k) - oNT(3, s, i, k)) for s in range(2))

def sm() -> Nat: ...
def fnd(s: Nat) -> Nat: ...
def floc(p: Nat) -> Nat: ...
def fix(s: Nat, i: Nat) -> Nat: ...
def sW(s: Nat, q: Nat, p: Nat) -> Real: ...
assert all(fpar(p) < 2 and floc(p) < fnd(fpar(p)) and fix(fpar(p), floc(p)) == p and abe(p) <= obe(fpar(p), floc(p)) for p in range(fM()))
assert all(all(fix(s, i) < fM() and fpar(fix(s, i)) == s and floc(fix(s, i)) == i for i in range(fnd(s))) for s in range(2))
assert all(fnd(s) <= oN(3, s) and all(p < fnd(s) or 0 < obe(s, p) for p in range(oN(3, s))) for s in range(2))
@table(oMx(), 2, nU())
def sWp(q: Nat, s: Nat, u: Nat) -> Real:
    return sum(sW(s, q, p) * oph(s, p, u) for p in range(oN(3, s)))
@table(oMx(), 2, nU())
def sJW(q: Nat, s: Nat, u: Nat) -> Real:
    return sum(bS(2, s, u, v) * sWp(q, s, v) for v in range(nU()))
@table(oMx(), 2, oMx())
def sGW(i: Nat, s: Nat, k: Nat) -> Real:
    return sum(sWp(i, s, u) * sJW(k, s, u) for u in range(nU()))
assert all(psd(oN(3, s), lambda i, k: kd(i, k) - sGW(i, s, k)) for s in range(2))
@table(oMx(), 2, oMx())
def sWm(p: Nat, s: Nat, q: Nat) -> Real:
    return sW(s, q, p) - ((1 - 1 / otau) * sum(sW(s, q, r) * oD(s, p, r) for r in range(oN(3, s))) - 1 / otau * sum(oy(3, s, p, u) * sJW(q, s, u) for u in range(nU())))
@table(2 * sm(), 2, nU(), 2)
def sTq(n: Nat, m: Nat, u: Nat, f: Nat) -> Real:
    return qM(2 * m, 2 * u, 2 * (nU() + n) + f)
@table(2 * sm(), 2, 2, nU())
def sB(n: Nat, m: Nat, s: Nat, u: Nat) -> Real:
    return 2 * (sTq(n, m, u, 0) + sg(s) * sTq(n, m, u, 1))
@table(2 * sm(), 2, oMx())
def sj(n: Nat, s: Nat, q: Nat) -> Real:
    return sum(sWp(q, s, u) * sB(n, 1, s, u) for u in range(nU())) if q < oN(3, s) else 0
@table(2 * sm(), 2, oMx())
def sL(n: Nat, s: Nat, p: Nat) -> Real:
    return (1 - 1 / otau) * sum(oX(3, s, p, u) * sB(n, 0, s, u) for u in range(nU())) - 1 / otau * sum(oy(3, s, p, u) * sB(n, 1, s, u) for u in range(nU())) + sum(sWm(p, s, q) * sj(n, s, q) for q in range(oN(3, s))) if p < oN(3, s) else 0
@table(2 * sm(), 2, oMx())
def sLg(n: Nat, s: Nat, p: Nat) -> Real:
    return 1 / obe(s, fnd(s) + p) * sL(n, s, fnd(s) + p) if p < oN(3, s) - fnd(s) else 0
def sK(s: Nat, n: Nat, k: Nat) -> Real:
    return (bM(2, s, nU() + n, nU() + k) - sum(sj(n, s, q) * sj(k, s, q) for q in range(oN(3, s)))) / otau + sum(sLg(n, s, p) * sL(k, s, fnd(s) + p) for p in range(oN(3, s) - fnd(s)))
@table(2 * sm(), 2, fM())
def sQ(n: Nat, s: Nat, p: Nat) -> Real:
    return sL(n, s, floc(p)) if fpar(p) == s else 0
@table(fM(), fM())
def fG(p: Nat, q: Nat) -> Real:
    return sum(oph(fpar(p), floc(p), u) * oSp(fpar(p), floc(q), u) for u in range(nU())) if fpar(p) == fpar(q) else 0
assert psd(fM(), lambda i, k: kd(i, k) - fG(i, k))
def tnd() -> Nat: ...
assert tnd() <= nU() and all(all(u < tnd() or abs(oph(fpar(p), floc(p), u)) <= 0 for u in range(nU())) for p in range(fM()))
@table(2 * sm(), 2, fM())
def sd(n: Nat, s: Nat, p: Nat) -> Real:
    return sum(oph(fpar(p), floc(p), u) * sB(n, 0, s, u) for u in range(tnd())) if fpar(p) == s else 0
@table(2 * sm(), 2, fM())
def se(n: Nat, s: Nat, p: Nat) -> Real:
    return sd(n, s, p) + sum(sQ(n, s, q) * fG(p, q) for q in range(fM()))
def sBB(s: Nat, n: Nat, k: Nat) -> Real:
    return bM(0, s, nU() + n, nU() + k) + sum(sQ(k, s, fix(s, i)) * sd(n, s, fix(s, i)) for i in range(fnd(s))) + sum(sQ(n, s, fix(s, i)) * se(k, s, fix(s, i)) for i in range(fnd(s)))

def tnP() -> Nat: ...
def tns() -> Nat: ...
def tda(i: Nat) -> Nat: ...
def tdb(i: Nat) -> Nat: ...
def tix(a: Nat, c: Nat) -> Nat: ...
def tfl(a: Nat, c: Nat) -> Nat: ...
def tnn(e: Nat) -> Nat: ...
def tla(e: Nat, i: Nat) -> Nat: ...
def tlb(e: Nat, i: Nat) -> Nat: ...
def tsl(e: Nat, a: Nat, b: Nat) -> Nat: ...
def tcw(e: Nat, a: Nat, b: Nat) -> Nat: ...
def txa(e: Nat, i: Nat) -> Nat: ...
def txb(e: Nat, i: Nat) -> Nat: ...
def vNN() -> Nat: ...
def vSS(j: Nat) -> Nat: ...
def vcs(j: Nat, t: Nat) -> Real: ...
def vdd(j: Nat, i: Nat) -> Real: ...
def vdel() -> Real: ...
def cn(a: Nat, f: Nat) -> Nat:
    return 2 * (a // 2) + (0 if inp(a // 2) == 1 else (a + f) % 2)
def dE(a: Nat, c: Nat, k: Nat) -> Real:
    return dx(a, c, k) if k < 3 else (qS(a, c) if k == 3 else du(a, c))
def r4(a: Nat, c: Nat, b: Nat, d: Nat) -> Real:
    return dE(a, c, 3) * dE(b, d, 3) * ar(dE(a, c, 4) + dE(b, d, 4), (dE(a, c, 0) - dE(b, d, 0)) ** 2 + (dE(a, c, 1) - dE(b, d, 1)) ** 2 + (dE(a, c, 2) - dE(b, d, 2)) ** 2)
@table(tnP(), 5)
def tEE(i: Nat, k: Nat) -> Real:
    return dE(tda(i), tdb(i), k)
@table(nAll(), 2 * tnd(), 5)
def tFF(u: Nat, c: Nat, k: Nat) -> Real:
    return dE(2 * u, c, k)
def s4(a: Nat, c: Nat, b: Nat, d: Nat) -> Real:
    return tFF(a, c, 3) * tFF(b, d, 3) * ar(tFF(a, c, 4) + tFF(b, d, 4), (tFF(a, c, 0) - tFF(b, d, 0)) ** 2 + (tFF(a, c, 1) - tFF(b, d, 1)) ** 2 + (tFF(a, c, 2) - tFF(b, d, 2)) ** 2)
def trr(i: Nat, j: Nat, f: Nat) -> Real:
    return tEE(i, 3) * tEE(j, 3) * ar(tEE(i, 4) + tEE(j, 4), (tEE(i, 0) - tEE(j, 0)) ** 2 + (tEE(i, 1) - tEE(j, 1)) ** 2 + (tEE(i, 2) - sg(f) * tEE(j, 2)) ** 2)
def teq(a: Nat, b: Nat, c: Nat, d: Nat, w: Nat) -> Nat:
    return 1 if cn(a, 0) == cn(c if w < 2 else d, w) and cn(b, 0) == cn(d if w < 2 else c, w) else 0
def tsn(e: Nat, w: Nat) -> Nat:
    return (w % 2) * e + (0 if w < 2 else 1)
def tLL(e: Nat) -> Nat:
    return tnn(e) + (sm() if e == 0 else 0)
def vLL(j: Nat) -> Nat:
    return tnn(vcl(j)) + vSS(j)
assert all(abs(tEE(i, 2)) <= 0 for i in range(tns()))
assert all(teq(a, c, tda(tix(a, c)), tdb(tix(a, c)), tfl(a, c)) == 1 for a in range(2 * tnd()) for c in range(2 * tnd()))
assert all((tsl(e, a, b) < 4 * tnn(e) and txa(e, tsl(e, a, b)) == a and txb(e, tsl(e, a, b)) == b and teq(2 * a, b, tla(e, tsl(e, a, b) // 4), tlb(e, tsl(e, a, b) // 4), tcw(e, a, b)) == 1) or (4 * tnn(e) <= tsl(e, a, b) and teq(2 * a, b, 2 * a, b, tcw(e, a, b)) == 1 and tsn(e, tcw(e, a, b)) % 2 == 1) for e in range(2) for a in range(tnd()) for b in range(2 * tnd()))
assert all(vcl(j) < 2 and vLL(j) <= tLL(vcl(j)) for j in range(vNN()))
assert anY() <= vNN() and 0 < vdel() and all(vSS(j) == 0 for j in range(anY()))
@table(tnP(), tnP() + 1)
def tII(i: Nat, j: Nat) -> Real:
    return trr(i, j, 0) if j <= i else (0 if i < tns() else trr(j - 1, i, 1))
def tl2(i: Nat, j: Nat, f: Nat) -> Real:
    return tII(i, j) if f % 2 == 0 or j < tns() else tII(j, i + 1)
def tl3(i: Nat, j: Nat, f: Nat) -> Real:
    return tl2(i, j, f) if j <= i else tl2(j, i, f)
def g4(a: Nat, c: Nat, b: Nat, d: Nat) -> Real:
    n = 2 * tnd()
    return (tl3(tix(a, c), tix(b, d), tfl(a, c) + tfl(b, d)) if a < n and b < n else (s4(a // 2, c, b // 2, d) if a % 2 == 0 and b % 2 == 0 else r4(a, c, b, d))) if c < n and d < n else r4(a, c, b, d)
def tme(e: Nat, a: Nat, b: Nat, c: Nat, d: Nat) -> Real:
    x = cn(c, 1)
    y = cn(d, 1)
    return g4(a, c, b, d) - g4(a, d, b, c) + sg(e) * (g4(a, x, b, y) - g4(a, y, b, x))
def tmA(e: Nat, i: Nat) -> Nat:
    return tla(e, i) if i < tnn(e) else 2 * (nU() + 2 * (i - tnn(e)))
def tmB(e: Nat, i: Nat) -> Nat:
    return tlb(e, i) if i < tnn(e) else 2 * (nU() + (2 * (i - tnn(e)) + 1))
@table(tLL(0), 2, tLL(0))
def tMM(i: Nat, e: Nat, j: Nat) -> Real:
    return tme(e, tmA(e, i), tmB(e, i), tmA(e, j), tmB(e, j)) if i < tLL(e) and (j < tnn(e) or j <= i) else 0
def vMM(j: Nat) -> Nat:
    return fM0() if j < anY() else fM()
def vVV(j: Nat, p: Nat, q: Nat) -> Real:
    return aY(j, p, q) if j < anY() else (vdd(j - anY(), tri(p, q)) if (fpar(p) + fpar(q) + vcl(j)) % 2 == 0 else 0)
@table(2 * tnd(), fM())
def tCC(b: Nat, q: Nat) -> Real:
    return oph(fpar(q), floc(q), b // 2) * sg((b % 2) * fpar(q))
@table(vNN(), fM(), fM())
def vV2(j: Nat, p: Nat, q: Nat) -> Real:
    return vVV(j, p, q) if p < vMM(j) and q < p else 0
@table(vNN(), 2 * tnd(), fM())
def vHH(j: Nat, b: Nat, p: Nat) -> Real:
    return sum(vV2(j, p, q) * tCC(b, q) for q in range(p)) if p < vMM(j) else 0
def vtt(j: Nat, a: Nat, b: Nat) -> Real:
    return sum(tCC(2 * a, p) * vHH(j, b, p) for p in range(vMM(j)))
def vga(j: Nat, e: Nat, i: Nat) -> Real:
    a = txa(e, i)
    b = txb(e, i)
    return vtt(j, a, b) * sg(tsn(e, tcw(e, a, b))) if a < tnd() and b < 2 * tnd() and tsl(e, a, b) == i else 0
@table(vNN(), tLL(0))
def vww(j: Nat, i: Nat) -> Real:
    return sum(vga(j, vcl(j), 4 * i + w) for w in range(4)) if i < tnn(vcl(j)) else (vcs(j, i - tnn(vcl(j))) if i < vLL(j) else 0)
@table(anY(), tLL(0))
def vRY(y: Nat, i: Nat) -> Real:
    e = vcl(y)
    return sum(tMM(i, e, k) * vww(y, k) for k in range(tnn(e))) if i < tLL(e) else 0
@table(vNN(), anY())
def vGG(j: Nat, y: Nat) -> Real:
    return 2 * sum(vww(j, i) * vRY(y, i) for i in range(vLL(j))) if vcl(j) == vcl(y) else 0
assert psd(anY(), lambda i, j: kd(i, j) * (1 - vdel()) - vGG(i, j))
@table(vNN())
def vRR(j: Nat) -> Real:
    e = vcl(j)
    return 0 if j < anY() else 2 * sum(vww(j, i) * (2 * sum(tMM(i, e, k) * vww(j, k) for k in range(i)) + tMM(i, e, i) * vww(j, i)) for i in range(vLL(j)))
def vco(j: Nat) -> Real:
    return vRR(j) + sum(vGG(j, y) ** 2 for y in range(anY())) / vdel()

def zo(st: Nat, i: Nat, p: Nat) -> Real: ...
def zKb(st: Nat) -> Nat: ...
def zKg(st: Nat) -> Nat: ...
def zKx() -> Nat: ...
def zi(st: Nat, k: Nat) -> Nat: ...
def zl(st: Nat, k: Nat) -> Nat: ...
def zv(st: Nat, k: Nat) -> Nat: ...
def zbd(st: Nat, k: Nat, p: Nat) -> Real: ...
def zgd(st: Nat, k: Nat, i: Nat) -> Real: ...
def zK(st: Nat) -> Nat:
    return zKb(st) + zKg(st)
def zS(st: Nat) -> Nat:
    return sm() if st == 0 else 0
assert all(6 <= zKb(st) and all(anY() <= zv(st, k) and zv(st, k) < vNN() and vSS(zv(st, k)) == (zS(st) if k < 6 else 0) and zi(st, k) < 4 and zl(st, k) < 4 for k in range(zK(st))) for st in range(2))
def zb(st: Nat, k: Nat, p: Nat) -> Real:
    return zo(st, zi(st, k), p) if k < 6 else zbd(st, k, p)
@table(zKx(), 2, fM(), fM())
def zg(k: Nat, st: Nat, r: Nat, s: Nat) -> Real:
    return (zb(st, k, r) * zo(st, zl(st, k), s) - zb(st, k, s) * zo(st, zl(st, k), r) if k < zKb(st) else zgd(st, k - zKb(st), tri(r, s))) if s < r and k < zK(st) else 0
def zGs(st: Nat, i: Nat, j: Nat) -> Real:
    return sum(sum(zg(i, st, r, s) * zg(j, st, r, s) for s in range(r)) for r in range(fM()))
@table(zKx(), 2, zKx())
def zGG(i: Nat, st: Nat, j: Nat) -> Real:
    return zGs(st, i, j) if i < zK(st) and j <= i else 0
assert all(psd(zK(st), lambda i, j: kd(i, j) - (zGG(i, st, j) if j <= i else zGG(j, st, i))) for st in range(2))
def zT(t: Nat, p: Nat, q: Nat) -> Real:
    return sum(sQ(2 * t, s, p) * sQ(2 * t + 1, s, q) - sQ(2 * t, s, q) * sQ(2 * t + 1, s, p) for s in range(2)) / 2
@table(fM(), fM(), 2, zKx())
def zu(p: Nat, q: Nat, st: Nat, k: Nat) -> Real:
    return vVV(zv(st, k), p, q) + sum(vcs(zv(st, k), t) * zT(t, p, q) for t in range(vSS(zv(st, k)))) if q < p and k < zK(st) else 0
def zt0(st: Nat, l: Nat, p: Nat, q: Nat, r: Nat) -> Real:
    return sum((zu(p, q, st, k) * zb(st, k, r) - zu(p, r, st, k) * zb(st, k, q) + zu(q, r, st, k) * zb(st, k, p) if zl(st, k) == l else 0) for k in range(zKb(st)))
@table(tri(fM(), 0), 2, fM(), 4)
def zta(i: Nat, st: Nat, r: Nat, l: Nat) -> Real:
    return zt0(st, l, apa(i), apb(i), r) if r < apb(i) else 0
def zw(st: Nat, k: Nat, p: Nat, q: Nat, r: Nat, s: Nat) -> Real:
    return zu(p, q, st, k) * zg(k, st, r, s) - zu(p, r, st, k) * zg(k, st, q, s) + zu(p, s, st, k) * zg(k, st, q, r) + zu(q, r, st, k) * zg(k, st, p, s) - zu(q, s, st, k) * zg(k, st, p, r) + zu(r, s, st, k) * zg(k, st, p, q)
def zro(st: Nat, p: Nat, q: Nat, r: Nat, s: Nat) -> Real:
    return sum(zta(tri(p, q), st, r, l) * zo(st, l, s) - zta(tri(p, q), st, s, l) * zo(st, l, r) + zta(tri(p, r), st, s, l) * zo(st, l, q) - zta(tri(q, r), st, s, l) * zo(st, l, p) for l in range(4)) + sum(zw(st, zKb(st) + k, p, q, r, s) for k in range(zKg(st)))
def zpn(n: Nat) -> Nat:
    return n + 1 - 2 * (n % 2)
@table(2 * sm(), 2, 6)
def zc(n: Nat, st: Nat, k: Nat) -> Real:
    return -sg(n) / 4 * vcs(zv(st, k), n // 2)
@table(2, 4, 4)
def zOO(st: Nat, i: Nat, j: Nat) -> Real:
    return sum(sum(zo(st, i, p) * fG(p, q) * zo(st, j, q) for q in range(fM())) for p in range(fM()))
@table(2 * sm(), 2, 2, 4)
def zE(n: Nat, st: Nat, s: Nat, i: Nat) -> Real:
    return sum(zo(st, i, p) * se(zpn(n), s, p) for p in range(fM()))
@table(2 * sm(), 2, 6)
def zX(n: Nat, st: Nat, j: Nat) -> Real:
    return sum(zc(n, st, k) * (zOO(st, zi(st, k), zi(st, j)) * zOO(st, zl(st, k), zl(st, j)) - zOO(st, zi(st, k), zl(st, j)) * zOO(st, zl(st, k), zi(st, j))) for k in range(6))
def zY(n: Nat, st: Nat, s: Nat, j: Nat, i: Nat) -> Real:
    return zE(n, st, s, zl(st, j)) * zOO(st, i, zi(st, j)) - zE(n, st, s, zi(st, j)) * zOO(st, i, zl(st, j))
@table(2 * sm(), 2, 2, 6, 4)
def zZ(n: Nat, st: Nat, s: Nat, j: Nat, i: Nat) -> Real:
    return sum(zc(n, st, k) * (kd(zi(st, k), i) * zY(n, st, s, j, zl(st, k)) - kd(zl(st, k), i) * zY(n, st, s, j, zi(st, k))) for k in range(6))
def zFF(st: Nat, s: Nat, n: Nat, m: Nat, bb: Real) -> Real:
    return sum((bb * zX(n, st, j) + sum(zZ(n, st, s, j, i) * zE(m, st, s, i) for i in range(4))) * zc(m, st, j) for j in range(6))
def zKF(st: Nat, s: Nat, n: Nat, m: Nat) -> Real:
    return sK(s, n, m) * zFF(st, s, n, m, sBB(s, zpn(n), zpn(m)))
@table(2 * sm(), 2, 2)
def zrow(n: Nat, st: Nat, s: Nat) -> Real:
    return 2 * sum(zKF(st, s, n, m) for m in range(n)) + zKF(st, s, n, n) if n < 2 * zS(st) else 0
@table(zKx(), 2)
def zco(k: Nat, st: Nat) -> Real:
    return vco(zv(st, k))
def zka(st: Nat) -> Real:
    return sum(zco(k, st) for k in range(zK(st))) + sum(sum(zrow(n, st, s) for n in range(2 * zS(st))) for s in range(2))
@table(fM(), fM(), 2)
def zsum(p: Nat, q: Nat, st: Nat) -> Real:
    return sum(sum((atem(st, p, q, r, s, zro(st, p, q, r, s)) if (fpar(p) + fpar(q) + fpar(r) + fpar(s) + st) % 2 == 0 else 0) for s in range(r)) for r in range(q)) if q < p else 0
assert all(show(zka(st)) <= show(sum(sum(zsum(p, q, st) for q in range(p)) for p in range(fM()))) for st in range(2))

assert -10.1263187796 <= alam() - 4 * oeps() + enuc
assert uE() <= -10.1257770029
```

The certificate's arrays, by value or by size: nAll = 2156; nU = 556; pl: 2156; px: 2156 × 3; inp: 2156; oeps = 1.0; omu = 0.001; omA = [0.24107176221077883, 0.07249810732497822, 0.07366240597737587]; oze = [17.89858042987617, 16.925441796608062, 15.676420914437006]; ot = [0.009828086525946128, 0.1794354895791092, 0.011784439527015392]; owc = [0.061568079004750156, 1.06295872729098, 0.06465824199317778]; ons = [7, 6, 6]; oMx = 232; oN = [[84, 56], [56, 35], [56, 35], [232, 143]]; obe: 2 × 232; oph: 2 × 232 × 556; oX: 4 × 2 × 232 × 556; oU: 4 × 3 × 2 × 232 × 556; ozc: 4 × 2 × 232 × 232; sW: 2 × 232 × 232; sm = 800; fnd = [111, 53]; floc: 164; fix: 2 × 111; tnd = 111; fM = 164; fpar: 164; abed: 164; tnP = 7647; tns = 1711; tda: 7647; tdb: 7647; tix: 222 × 222; tfl: 222 × 222; tnn = [7483, 5883]; tla: 2 × 7483; tlb: 2 × 7483; tsl: 2 × 111 × 222; tcw: 2 × 111 × 222; txa: 2 × 29932; txb: 2 × 29932; fM0 = 25; anY = 44; vcl: 227; aYd: 44 × 300; aU: 25 × 25; aeta = 0.3961119579397787; agap = 0.013; alam = -10.580947644729903; apsid: 2 × 13366 × 300; apa: 13366; apb: 13366; an3 = [1008, 1016]; ata: 2 × 1016 × 3; ats: 2 × 25 × 25 × 25; vNN = 227; vSS: 227; vcs: 227 × 800; vdd: 183 × 13366; vdel = 0.001; zo: 2 × 4 × 164; zKb = [160, 16]; zKg = [6, 1]; zKx = 166; zi: 2 × 166; zl: 2 × 166; zv: 2 × 166; zbd: 2 × 166 × 164; zgd: 2 × 6 × 13366; una: 1227 × 4 × 4; unw: 1227 × 4 × 2; uK = 1227; ua: 1227 × 4 × 4; us: 1227 × 4 × 3; uc: 1227; uE = -10.125796375331468.

The calls to `show` printed:

```text
[-9.614027235155977297274832e-6 +/- 1.10e-9]
[0.09724960068789319535660859 +/- 2.10e-7]
[0.09725240070670043437365149 +/- 5.40e-8]
[0.09864626555994645163983866 +/- 4.48e-9]
[0.1016299460491583359552921 +/- 1.65e-17]
```

## Proof

Comments that start with `-->` or `/->` are Lean's own output: what is new in the first goal and its hypotheses before the next tactic, apart from very long entries. In them, … is a subterm that hasn't changed since that goal or hypothesis was last shown.

```lean
-- Left out here: 1287 repetitive declarations (Config, unit, unitOf, …, radialSturmian_spectrum).
section
open MeasureTheory Finset Real QM Numerics
noncomputable section
namespace BH
theorem ai_eq (u p : ℝ) : ai u p = qm_avg_inv u p := by
  unfold ai
  --> ⊢ (if p > 123e-13 then erf √(p / u) / √p else qm_avg_inv u p) = qm_avg_inv u p
  split_ifs with h
  swap; /-> h : ¬p > 123e-13  ⊢ qm_avg_inv u p = qm_avg_inv u p -/ rfl
  --> h : p > 123e-13  ⊢ erf √(p / u) / √p = qm_avg_inv u p
  have hp : 0 < p := lt_trans (by norm_num) h
  rcases le_or_gt u 0 with hu | hu
  --> hu : u ≤ 0
  · have h1 : √(p / u) = 0 := Real.sqrt_eq_zero_of_nonpos (div_nonpos_of_nonneg_of_nonpos hp.le hu)
    have h2 : √(π * u) = 0 := Real.sqrt_eq_zero_of_nonpos (mul_nonpos_of_nonneg_of_nonpos pi_pos.le hu)
    simp only [qm_avg_inv, h1, h2, Numerics.erf]
    simp
  --> hu : 0 < u
  · have h1 := softCoulomb_eq_erf (r := √p) (1 / √u) (by positivity)
    --> h1 : softCoulomb (1 / √u) √p = erf (1 / √u * √p) / √p
    rw [softCoulomb_eq_boys] at h1
    --> h1 : 2 * (1 / √u) / √π * boys 0 ((1 / √u) ^ 2 * √p ^ 2) = erf (1 / √u * √p) / √p
    rw [Real.sqrt_div hp.le, show √p / √u = 1 / √u * √p by ring, ← h1]
    --> ⊢ 2 * (1 / √u) / √π * boys 0 ((1 / √u) ^ 2 * √p ^ 2) = qm_avg_inv u p
    unfold qm_avg_inv
    --> ⊢ 2 * (1 / √u) / √π * boys 0 ((1 / √u) ^ 2 * √p ^ 2) = 2 / √(π * u) * boys 0 (p / u)
    rw [div_pow, sq_sqrt hp.le, sq_sqrt hu.le, Real.sqrt_mul pi_pos.le]
    --> ⊢ 2 * (1 / √u) / √π * boys 0 (1 ^ 2 / u * p) = 2 / (√π * √u) * boys 0 (p / u)
    congr 1
    --> ⊢ 2 * (1 / √u) / √π = 2 / (√π * √u)
    · field_simp
    --> ⊢ boys 0 (1 ^ 2 / u * p) = boys 0 (p / u)
    · congr 1; /-> ⊢ 1 ^ 2 / u * p = p / u -/ ring
def nuc (a : ℕ) : Space := !₂[nP a 0, nP a 1, nP a 2]
theorem nuclei_eq : nuclei = [(nZ 0, nuc 0), (nZ 1, nuc 1), (nZ 2, nuc 2)] := by
  simp [nuclei, nuc, nP, nX, nZ]
theorem nsq (x : Space) : ‖x‖ ^ 2 = x 0 ^ 2 + x 1 ^ 2 + x 2 ^ 2 := by
  simp [EuclideanSpace.norm_sq_eq, Fin.sum_univ_three]
theorem nD_eq (a b : ℕ) : ‖nuc a - nuc b‖ = nD a b := by
  rw [← Real.sqrt_sq (norm_nonneg _), nsq]
  --> ⊢ √((nuc a - nuc b).ofLp 0 ^ 2 + (nuc a - nuc b).ofLp 1 ^ 2 + (nuc a - nuc b).ofLp 2 ^ 2) = nD a b
  simp [nD, nuc, Finset.sum_range_succ]
theorem enuc_eq : nuclearRepulsion nuclei = enuc := by
  rw [nuclei_eq]
  --> ⊢ nuclearRepulsion [(nZ 0, nuc 0), (nZ 1, nuc 1), (nZ 2, nuc 2)] = enuc
  simp [nuclearRepulsion, nD_eq, enuc, nZ]
end BH
end
end

-- Module Upper
def Upper.Facts : Prop :=
  (∀ «n» : ℕ, «n» < (Numerics.«uK») → (Numerics.psd (4 : ℕ) fun «i» «j» : ℕ => ((Numerics.«uA» «n» «i» «j») - (if («i» = «j») then (0.000000001 : ℝ) else (0 : ℝ))))) ∧
  True
section
open MeasureTheory Finset Real QM Numerics QM.ECG
noncomputable section
namespace BH
theorem sum_tri (n : ℕ) (f : ℕ → ℕ → ℝ) (h : ∀ a < n, ∀ b < n, f a b = f b a) :
    ∑ a ∈ range n, ∑ b ∈ range n, f a b = ∑ a ∈ range n, (2 * ∑ b ∈ range a, f a b + f a a) := by
  induction n with
  | zero => simp
  | succ n ih =>
    simp only [sum_range_succ _ n]
    rw [← ih fun a ha b hb => h a (by omega) b (by omega), sum_add_distrib]
    have : ∑ a ∈ range n, f a n = ∑ a ∈ range n, f n a :=
      sum_congr rfl fun a ha => h a (by simp at ha; omega) n (by omega)
    linarith
abbrev SS := molecule 4 4 nuclei
theorem SSw : Weight SS.potential := (regular_molecule 4 4 nuclei).weight
def uF (a : ℕ) := gauss (square 4 (uA a)) (points 4 (us a))
theorem uH_eq (a b p : ℕ) (ha : (square 4 (uA a)).PosDef) (hb : (square 4 (uA b)).PosDef) :
    form SS (uF a) (fun x => uF b (x ∘ (spinPerm 4 4 p).symm)) -
      uE * ∫ x, uF a x * uF b (x ∘ (spinPerm 4 4 p).symm) = uH a b p := by
  obtain ⟨hB, e⟩ := permute_tables (σ := spinPerm 4 4 p) (q := uP p) hb (fun i => spinPerm_val p i) (us b)
  --> hB : (square 4 fun i j => uA b (uP p i) (uP p j)).PosDef
  --> e : ∀ (x : Fin 4 → Space), gauss (square 4 (uA b)) (points 4 (us b)) (x ∘ ⇑(Equiv.symm (spinPerm 4 4 p))) = gauss (square 4 fun i j => uA b (uP p i) (uP p j)) (points 4 fun i => us b (uP p i)) x
  unfold uH
  extract_lets B C C1 C2 C3 K w m d o t v
  --> B C C1 C2 C3 K w m d : ℕ → ℕ → ℝ;  o t v : ℝ  ⊢ … = o * (t + v + uD)
  obtain ⟨h1, h2, h3, h4⟩ := of_tables ha hB (us a) (fun i => us b (uP p i)) C K m rfl rfl rfl
  --> h1 : (square 4 (uA a) + square 4 fun i j => uA b (uP p i) (uP p j))⁻¹ = square 4 K
  --> h2 : centre (square 4 (uA a)) (square 4 fun i j => uA b (uP p i) (uP p j)) (points 4 (us a)) (points 4 fun i => us b (uP p i)) = points 4 m
  --> h3 : overlap (square 4 (uA a)) (square 4 fun i j => uA b (uP p i) (uP p j)) (points 4 (us a)) (points 4 fun i => us b (uP p i)) = rexp (∑ i ∈ range 4, ∑ k ∈ range 3, (us a i k - us b (uP p i) k) * ∑ j ∈ range 4, uA a i j * (m j k - us a j k)) * √(π ^ 4 / ∏ k ∈ range 4, eliminate C k k k) ^ 3
  --> h4 : ∀ (i : Fin 4), kineticRatio (square 4 (uA a)) (square 4 fun i j => uA b (uP p i) (uP p j)) (points 4 (us a)) (points 4 fun i => us b (uP p i)) i = 3 * ∑ j ∈ range 4, uA a (↑i) j * ∑ l ∈ range 4, K j l * uA b (uP p ↑i) (uP p l) - 2 * ∑ k ∈ range 3, (∑ j ∈ range 4, uA a (↑i) j * (m j k - us a j k)) ^ 2
  simp only [uF, e]
  --> ⊢ (form SS (gauss (square 4 (uA a)) (points 4 (us a))) fun x => gauss (square 4 fun i j => uA b (uP p i) (uP p j)) (points 4 fun i => us b (uP p i)) x) - uE * ∫ (x : Config 4), gauss (square 4 (uA a)) (points 4 (us a)) x * gauss (square 4 fun i j => uA b (uP p i) (uP p j)) (points 4 fun i => us b (uP p i)) x = o * (t + v + uD)
  rw [form_gauss SSw ha hB, integral_gauss_mul ha hB, h2, avg_molecule (ha.add hB).inv, h1]
  have ho : overlap (square 4 (uA a)) (square 4 fun i j => uA b (uP p i) (uP p j)) (points 4 (us a))
      (points 4 fun i => us b (uP p i)) = o := by
    rw [h3]
    --> ⊢ rexp (∑ i ∈ range 4, ∑ k ∈ range 3, (us a i k - us b (uP p i) k) * ∑ j ∈ range 4, uA a i j * (m j k - us a j k)) * √(π ^ 4 / ∏ k ∈ range 4, eliminate C k k k) ^ 3 = o
    simp only [prod_range_succ, prod_range_zero, one_mul]
    --> ⊢ … * √(π ^ 4 / (eliminate C 0 0 0 * eliminate C 1 1 1 * eliminate C 2 2 2 * eliminate C 3 3 3)) ^ 3 = o
    rfl
  have ht : ∑ i, kineticRatio (square 4 (uA a)) (square 4 fun i j => uA b (uP p i) (uP p j)) (points 4 (us a))
      (points 4 fun i => us b (uP p i)) i / SS.mass i = t := by
    simp only [h4, molecule, div_one]
    --> ⊢ ∑ x, (3 * ∑ j ∈ range 4, uA a (↑x) j * ∑ l ∈ range 4, K j l * uA b (uP p ↑x) (uP p l) - 2 * ∑ k ∈ range 3, (∑ j ∈ range 4, uA a (↑x) j * (m j k - us a j k)) ^ 2) = t
    exact (Finset.sum_range (fun i => 3 * ∑ j ∈ range 4, uA a i j * ∑ l ∈ range 4, K j l * B i l - 2 * ∑ k ∈ range 3, d i k ^ 2)).symm
  rw [ho, ht, enuc_eq]
  --> ⊢ o * (t + (∑ i, (∑ j < i, qm_avg_inv (square 4 K i i - square 4 K i j - square 4 K j i + square 4 K j j) (‖points 4 m i - points 4 m j‖ ^ 2) - (List.map (fun n => n.1 * qm_avg_inv (square 4 K i i) (‖points 4 m i - n.2‖ ^ 2)) nuclei).sum) + enuc)) - uE * o = o * (t + v + uD)
  have hv : ∑ i : Fin 4, (∑ j ∈ Iio i, qm_avg_inv (square 4 K i i - square 4 K i j - square 4 K j i + square 4 K j j)
      (‖points 4 m i - points 4 m j‖ ^ 2) - (nuclei.map fun n => n.1 * qm_avg_inv (square 4 K i i) (‖points 4 m i - n.2‖ ^ 2)).sum) = v := by
    simp only [v]
    --> ⊢ … = ∑ i ∈ range 4, (∑ j ∈ range i, ai (K i i - K i j - K j i + K j j) (∑ k ∈ range 3, (m i k - m j k) ^ 2) - ∑ n ∈ range 3, nZ n * ai (K i i) (∑ k ∈ range 3, (m i k - nP n k) ^ 2))
    clear_value K m
    rw [nuclei_eq]
    --> ⊢ ∑ i, (… - (List.map … [(nZ 0, nuc 0), (nZ 1, nuc 1), (nZ 2, nuc 2)]).sum) = …
    have i0 : Iio (0 : Fin 4) = ∅ := by decide
    have i1 : Iio (1 : Fin 4) = {0} := by decide
    have i2 : Iio (2 : Fin 4) = {0, 1} := by decide
    have i3 : Iio (3 : Fin 4) = {0, 1, 2} := by decide
    simp only [Fin.sum_univ_four, i0, i1, i2, i3, ai_eq, nsq]
    simp [sum_range_succ, square, points, nuc, add_assoc]
    ring_nf
  rw [hv]
  --> ⊢ o * (t + (v + enuc)) - uE * o = o * (t + v + uD)
  unfold uD
  --> ⊢ o * (t + (v + enuc)) - uE * o = o * (t + v + (enuc - uE))
  ring
theorem upper (h : Upper.Facts) (hh : (∀ a ∈ range uK, (square 4 (uA a)).PosDef) → ∑ a ∈ range uK, (2 * ∑ b ∈ range a, uM a b + uM a a) < 0) : quantity < uE := by
  obtain ⟨h1, h2⟩ := h
  --> h1 : ∀ n < uK, psd 4 fun i j => uA n i j - if i = j then 1e-9 else 0;  h2 : True
  have hA : ∀ a ∈ range uK, (square 4 (uA a)).PosDef := fun a ha =>
    posDef_square (ε := 0.000000001) (by norm_num) (fun i _ j _ => add_comm _ _) (h1 a (by simpa using ha))
  have hT : ∀ a ∈ range uK, Trial (uF a) := fun a ha => trial_gauss (hA a ha) _
  have hT' : ∀ a ∈ range uK, Trial (antisym 4 (uF a)) := fun a ha => trial_antisym 4 (hT a ha)
  have key : ∀ a ∈ range uK, ∀ b ∈ range uK, uc a * (form SS (antisym 4 (uF a)) (antisym 4 (uF b)) -
      uE * ∫ x, antisym 4 (uF a) x * antisym 4 (uF b) x) * uc b = 24 * uM a b := by
    intro a ha b hb
    --> a : ℕ;  ha : a ∈ range uK;  b : ℕ;  hb : b ∈ range uK
    rw [form_antisym SSw (fun _ _ => rfl) (fun p x => molecule_potential_comp _ _ x) (hT a ha) (hT b hb),
      integral_antisym (hT a ha).memLp (hT b hb).memLp, show qm_perms 4 4 = 24 by simp [qm_perms, qm_choices]]
    --> ⊢ uc a * ((↑24 * ∑ p ∈ range 24, qm_perm_sign 4 4 p * form SS (uF a) fun x => uF b (x ∘ ⇑(Equiv.symm (spinPerm 4 4 p)))) - uE * (↑24 * ∑ p ∈ range 24, qm_perm_sign 4 4 p * ∫ (x : Config 4), uF a x * uF b (x ∘ ⇑(Equiv.symm (spinPerm 4 4 p))))) * uc b = 24 * uM a b
    unfold uM
    --> ⊢ … = 24 * ((uc a * ∑ p ∈ range 24, uG p * uH a b p) * uc b)
    simp only [← uH_eq a b _ (hA a ha) (hA b hb), uG, mul_sub, sum_sub_distrib, mul_left_comm _ uE, ← mul_sum]
    --> ⊢ (uc a * … - uE * (uc a * …)) * uc b = 24 * (((uc a * ∑ x ∈ range 24, qm_perm_sign 4 4 x * form SS (uF a) fun x_1 => uF b (x_1 ∘ ⇑(Equiv.symm (spinPerm 4 4 x)))) - uE * (uc a * ∑ i ∈ range 24, qm_perm_sign 4 4 i * ∫ (x : Config 4), uF a x * uF b (x ∘ ⇑(Equiv.symm (spinPerm 4 4 i))))) * uc b)
    push_cast
    --> ⊢ (uc a * (24 * …) - uE * (uc a * (24 * …))) * uc b = …
    ring
  refine (regular_molecule 4 4 nuclei).groundEnergy_lt (φ := fun x => ∑ a ∈ range uK, uc a * antisym 4 (uF a) x)
    ((smoothable_pauli 4).admits (.sum _ fun a ha => (hT' a ha).const_mul _) ?_) ?_
  --> ⊢ Pauli 4 fun x => ∑ a ∈ range uK, uc a * antisym 4 (uF a) x
  · intro i j hij hs x
    --> i j : Fin 4;  hij : i ≠ j;  hs : ↑i < 4 ↔ ↑j < 4;  x : Fin 4 → Space
    --> ⊢ (fun x => …) (x ∘ ⇑(Equiv.swap i j)) = -(fun x => ∑ a ∈ range uK, uc a * antisym 4 (uF a) x) x
    simp only [pauli_antisym 4 _ i j hij hs x, mul_neg, sum_neg_distrib]
  --> ⊢ ((molecule 4 4 nuclei).energy fun x => ∑ a ∈ range uK, uc a * antisym 4 (uF a) x) < uE * ∫ (x : Config 4), (∑ a ∈ range uK, uc a * antisym 4 (uF a) x) ^ 2
  rw [← form_self, form_sum_sum SSw _ _ _ _ hT' hT']
  --> ⊢ ∑ i ∈ range uK, ∑ j ∈ range uK, uc i * form SS (antisym 4 (uF i)) (antisym 4 (uF j)) * uc j < …
  simp only [sq]
  --> ⊢ … < uE * ∫ (x : Config 4), … * ∑ a ∈ range uK, uc a * antisym 4 (uF a) x
  rw [integral_sum_mul_sum _ _ _ _ fun a ha b hb => (hT' a ha).memLp.integrable_mul (hT' b hb).memLp, ← sub_neg]
  --> ⊢ … - uE * ∑ i ∈ range uK, ∑ j ∈ range uK, (uc i * ∫ (x : Config 4), antisym 4 (uF i) x * antisym 4 (uF j) x) * uc j < 0
  have h3 : ∑ a ∈ range uK, ∑ b ∈ range uK, uM a b < 0 := by
    rw [sum_tri]
    --> ⊢ ∑ a ∈ range uK, (2 * ∑ b ∈ range a, uM a b + uM a a) < 0
    · exact hh hA
    --> ⊢ ∀ a < uK, ∀ b < uK, uM a b = uM b a
    intro a ha b hb
    --> a : ℕ;  ha : a < uK;  b : ℕ;  hb : b < uK
    have k1 := key a (by simpa) b (by simpa)
    --> k1 : uc a * (form SS (antisym 4 (uF a)) (antisym 4 (uF b)) - uE * ∫ (x : Config 4), antisym 4 (uF a) x * antisym 4 (uF b) x) * uc b = 24 * uM a b
    have k2 := key b (by simpa) a (by simpa)
    --> k2 : uc b * (form SS (antisym 4 (uF b)) (antisym 4 (uF a)) - uE * ∫ (x : Config 4), antisym 4 (uF b) x * antisym 4 (uF a) x) * uc a = 24 * uM b a
    rw [form_comm] at k2
    --> k2 : uc b * (form SS (antisym 4 (uF a)) (antisym 4 (uF b)) - …) * uc a = 24 * uM b a
    simp only [mul_comm (antisym 4 (uF b) _)] at k2
    --> k2 : uc b * (… - uE * ∫ (x : Config 4), antisym 4 (uF a) x * antisym 4 (uF b) x) * uc a = 24 * uM b a
    linarith
  refine lt_of_eq_of_lt ?_ (mul_neg_of_pos_of_neg (by norm_num : (0:ℝ) < 24) h3)
  --> ⊢ … = 24 * ∑ a ∈ range uK, ∑ b ∈ range uK, uM a b
  simp only [mul_sum, ← sum_sub_distrib]
  --> ⊢ ∑ x ∈ range uK, ∑ x_1 ∈ range uK, (uc x * form SS (antisym 4 (uF x)) (antisym 4 (uF x_1)) * uc x_1 - uE * ((uc x * ∫ (x_2 : Config 4), antisym 4 (uF x) x_2 * antisym 4 (uF x_1) x_2) * uc x_1)) = ∑ x ∈ range uK, ∑ i ∈ range uK, 24 * uM x i
  refine sum_congr rfl fun a ha => sum_congr rfl fun b hb => ?_
  --> a : ℕ;  ha : a ∈ range uK;  b : ℕ;  hb : b ∈ range uK
  --> ⊢ uc a * form SS (antisym 4 (uF a)) (antisym 4 (uF b)) * uc b - uE * ((uc a * ∫ (x : Config 4), antisym 4 (uF a) x * antisym 4 (uF b) x) * uc b) = 24 * uM a b
  rw [← key a ha b hb]
  --> ⊢ … = uc a * (form SS (antisym 4 (uF a)) (antisym 4 (uF b)) - uE * ∫ (x : Config 4), antisym 4 (uF a) x * antisym 4 (uF b) x) * uc b
  ring
end BH
end
end

-- Module Up2
def Up2.Facts : Prop :=
  (∀ «n» : ℕ, «n» < (Numerics.«uK») → (∀ «i» : ℕ, «i» < (4 : ℕ) → ((|(Numerics.«us» «n» «i» (2 : ℕ))|) ≤ (0 : ℝ)))) ∧
  (((∑ «a» ∈ Finset.range (Numerics.«uK»), (Numerics.«uRow» «a»))) < (0 : ℝ)) ∧
  True
section
open MeasureTheory Finset Real QM Numerics QM.ECG
noncomputable section
namespace BH
namespace U2
def RR (y : ℝ) : ℝ := exp y - (1 + y + y ^ 2 / 2 + y ^ 3 / 6)
def rho (y : ℝ) : ℝ := ∫ s in (0:ℝ)..1, (1 - s) ^ 3 / 6 * exp (s * y)
theorem RR_eq (y : ℝ) : RR y = y ^ 4 * rho y := by
  unfold rho
  --> ⊢ RR y = y ^ 4 * ∫ (s : ℝ) in 0..1, (1 - s) ^ 3 / 6 * rexp (s * y)
  rw [← intervalIntegral.integral_const_mul, intervalIntegral.integral_eq_sub_of_hasDerivAt
    (f := fun s => exp (s * y) * (1 + y * (1 - s) + (y * (1 - s)) ^ 2 / 2 + (y * (1 - s)) ^ 3 / 6))]
  --> ⊢ RR y = rexp (1 * y) * (1 + y * (1 - 1) + (y * (1 - 1)) ^ 2 / 2 + (y * (1 - 1)) ^ 3 / 6) - rexp (0 * y) * (1 + y * (1 - 0) + (y * (1 - 0)) ^ 2 / 2 + (y * (1 - 0)) ^ 3 / 6)
  · simp [RR]
  --> ⊢ ∀ x ∈ Set.uIcc 0 1, HasDerivAt (fun s => rexp (s * y) * (1 + y * (1 - s) + (y * (1 - s)) ^ 2 / 2 + (y * (1 - s)) ^ 3 / 6)) (y ^ 4 * ((1 - x) ^ 3 / 6 * rexp (x * y))) x
  · intro s _
    --> s : ℝ;  a✝ : s ∈ Set.uIcc 0 1  ⊢ HasDerivAt … (y ^ 4 * ((1 - s) ^ 3 / 6 * rexp (s * y))) s
    have h := ((hasDerivAt_id' s).const_sub 1).const_mul y
    --> h : HasDerivAt (fun y_1 => y * (1 - y_1)) (y * -1) s
    refine (((hasDerivAt_id' s).mul_const y).exp.fun_mul (((h.const_add 1).fun_add ((h.fun_pow 2).div_const 2)).fun_add ((h.fun_pow 3).div_const 6))).congr_deriv ?_
    --> ⊢ rexp (s * y) * (1 * y) * … + rexp (s * y) * (y * -1 + ↑2 * (y * (1 - s)) ^ (2 - 1) * (y * -1) / 2 + ↑3 * (y * (1 - s)) ^ (3 - 1) * (y * -1) / 6) = y ^ 4 * ((1 - s) ^ 3 / 6 * rexp (s * y))
    norm_num
    --> ⊢ rexp (s * y) * y * … + rexp (s * y) * (-y + -(2 * (y * (1 - s)) * y) / 2 + -(3 * (y * (1 - s)) ^ 2 * y) / 6) = …
    ring
  --> ⊢ IntervalIntegrable (fun x => y ^ 4 * ((1 - x) ^ 3 / 6 * rexp (x * y))) volume 0 1
  · exact Continuous.intervalIntegrable (by fun_prop) _ _
theorem rho_nn (y : ℝ) : 0 ≤ rho y := intervalIntegral.integral_nonneg zero_le_one fun s hs => by
  --> ⊢ 0 ≤ (1 - s) ^ 3 / 6 * rexp (s * y)
  have := sub_nonneg.2 hs.2
  --> this : 0 ≤ 1 - s
  positivity
theorem rho_mono {y z : ℝ} (h : y ≤ z) : rho y ≤ rho z :=
  intervalIntegral.integral_mono_on zero_le_one (Continuous.intervalIntegrable (by fun_prop) _ _) (Continuous.intervalIntegrable (by fun_prop) _ _) fun s hs => by
    --> ⊢ (1 - s) ^ 3 / 6 * rexp (s * y) ≤ (1 - s) ^ 3 / 6 * rexp (s * z)
    have := sub_nonneg.2 hs.2
    --> this : 0 ≤ 1 - s
    have := hs.1
    --> this : 0 ≤ s
    gcongr
def TT (c x : ℝ) : ℝ := boys 0 c + (c - x) * boys 1 c + (c - x) ^ 2 / 2 * boys 2 c + (c - x) ^ 3 / 6 * boys 3 c
theorem TT_eq (c x : ℝ) : boys 0 x - TT c x = ∫ t in (0:ℝ)..1, exp (-c * t ^ 2) * RR ((c - x) * t ^ 2) := by
  unfold TT boys
  simp only [← intervalIntegral.integral_const_mul]
  --> ⊢ … - (((… + ∫ (x_1 : ℝ) in 0..1, (c - x) * (x_1 ^ (2 * 1) * rexp (-c * x_1 ^ 2))) + ∫ (x_1 : ℝ) in 0..1, (c - x) ^ 2 / 2 * (x_1 ^ (2 * 2) * rexp (-c * x_1 ^ 2))) + ∫ (x_1 : ℝ) in 0..1, (c - x) ^ 3 / 6 * (x_1 ^ (2 * 3) * rexp (-c * x_1 ^ 2))) = …
  rw [← intervalIntegral.integral_add, ← intervalIntegral.integral_add, ← intervalIntegral.integral_add, ← intervalIntegral.integral_sub]
  · refine intervalIntegral.integral_congr fun t _ => ?_
    --> t : ℝ;  x✝ : t ∈ Set.uIcc 0 1
    --> ⊢ t ^ (2 * 0) * rexp (-x * t ^ 2) - (t ^ (2 * 0) * rexp (-c * t ^ 2) + (c - x) * (t ^ (2 * 1) * rexp (-c * t ^ 2)) + (c - x) ^ 2 / 2 * (t ^ (2 * 2) * rexp (-c * t ^ 2)) + (c - x) ^ 3 / 6 * (t ^ (2 * 3) * rexp (-c * t ^ 2))) = …
    have : exp (-(x * t ^ 2)) = exp (-(c * t ^ 2)) * exp ((c - x) * t ^ 2) := by rw [← exp_add]; congr 1; /-> ⊢ -(x * t ^ 2) = -(c * t ^ 2) + (c - x) * t ^ 2 -/ ring
    simp only [RR, neg_mul, this]
    --> ⊢ t ^ (2 * 0) * (rexp (-(c * t ^ 2)) * rexp ((c - x) * t ^ 2)) - (t ^ (2 * 0) * rexp (-(c * t ^ 2)) + (c - x) * (t ^ (2 * 1) * rexp (-(c * t ^ 2))) + (c - x) ^ 2 / 2 * (t ^ (2 * 2) * rexp (-(c * t ^ 2))) + (c - x) ^ 3 / 6 * (t ^ (2 * 3) * rexp (-(c * t ^ 2)))) = rexp (-(c * t ^ 2)) * (rexp ((c - x) * t ^ 2) - (1 + (c - x) * t ^ 2 + ((c - x) * t ^ 2) ^ 2 / 2 + ((c - x) * t ^ 2) ^ 3 / 6))
    ring
  --> ⊢ IntervalIntegrable (fun t => t ^ (2 * 0) * rexp (-x * t ^ 2)) volume 0 1
  all_goals exact Continuous.intervalIntegrable (by fun_prop) _ _
theorem TT_le (c x : ℝ) : TT c x ≤ boys 0 x := by
  rw [← sub_nonneg, TT_eq]
  --> ⊢ 0 ≤ ∫ (t : ℝ) in 0..1, rexp (-c * t ^ 2) * RR ((c - x) * t ^ 2)
  refine intervalIntegral.integral_nonneg zero_le_one fun t _ => ?_
  --> t : ℝ;  x✝ : t ∈ Set.Icc 0 1  ⊢ 0 ≤ rexp (-c * t ^ 2) * RR ((c - x) * t ^ 2)
  rw [RR_eq]
  --> ⊢ 0 ≤ rexp (-c * t ^ 2) * (((c - x) * t ^ 2) ^ 4 * rho ((c - x) * t ^ 2))
  have := rho_nn ((c - x) * t ^ 2)
  --> this : 0 ≤ rho ((c - x) * t ^ 2)
  positivity
theorem le_TT {c x : ℝ} (hc : 0 < c) (hx : 0 ≤ x) : boys 0 x ≤ TT c x + (1 - TT c 0) / c ^ 4 * (c - x) ^ 4 := by
  have h0 : boys 0 0 = 1 := by simp [boys]
  rw [← sub_le_iff_le_add', div_mul_eq_mul_div, le_div_iff₀ (by positivity), ← h0, TT_eq, TT_eq, ← intervalIntegral.integral_mul_const, ← intervalIntegral.integral_mul_const]
  --> ⊢ ∫ (x_1 : ℝ) in 0..1, rexp (-c * x_1 ^ 2) * RR ((c - x) * x_1 ^ 2) * c ^ 4 ≤ ∫ (x_1 : ℝ) in 0..1, rexp (-c * x_1 ^ 2) * RR ((c - 0) * x_1 ^ 2) * (c - x) ^ 4
  refine intervalIntegral.integral_mono_on zero_le_one (Continuous.intervalIntegrable (by unfold RR; fun_prop) _ _) (Continuous.intervalIntegrable (by unfold RR; fun_prop) _ _) fun t _ => ?_
  --> t : ℝ;  x✝ : t ∈ Set.Icc 0 1
  --> ⊢ rexp (-c * t ^ 2) * RR ((c - x) * t ^ 2) * c ^ 4 ≤ rexp (-c * t ^ 2) * RR ((c - 0) * t ^ 2) * (c - x) ^ 4
  have h := rho_mono (y := (c - x) * t ^ 2) (z := (c - 0) * t ^ 2) (by gcongr)
  --> h : rho ((c - x) * t ^ 2) ≤ rho ((c - 0) * t ^ 2)
  have := mul_le_mul_of_nonneg_left h (show 0 ≤ exp (-c * t ^ 2) * ((c - x) * t ^ 2 * c) ^ 4 by positivity)
  --> this : rexp (-c * t ^ 2) * ((c - x) * t ^ 2 * c) ^ 4 * rho ((c - x) * t ^ 2) ≤ rexp (-c * t ^ 2) * ((c - x) * t ^ 2 * c) ^ 4 * rho ((c - 0) * t ^ 2)
  rw [RR_eq, RR_eq]
  --> ⊢ rexp (-c * t ^ 2) * (((c - x) * t ^ 2) ^ 4 * rho ((c - x) * t ^ 2)) * c ^ 4 ≤ rexp (-c * t ^ 2) * (((c - 0) * t ^ 2) ^ 4 * rho ((c - 0) * t ^ 2)) * (c - x) ^ 4
  refine le_trans (le_of_eq ?_) (this.trans (le_of_eq ?_)) <;> ring
def sg (s : ℕ) : ℝ := if s = 0 then -1 else 1
theorem sg_sub (s : ℕ) : sg (1 - s) = -sg s := by rcases s with _ | s <;> simp [sg]
theorem uGf_ok (s i : ℕ) {x : ℝ} (hx : 0 ≤ x) : 0 ≤ sg s * (uGf s i x - 2 / √π * boys 0 x) := by
  have hc : 0 < uGm i := by unfold uGm; /-> ⊢ 0 < ↑((2 * (i % 768) + 513) * 4 ^ (i / 768) - 513 + 1) / 128 -/ positivity
  have hp : 0 ≤ 2 / √π := by positivity
  unfold sg uGf
  --> ⊢ 0 ≤ (if s = 0 then -1 else 1) * ((if s = 0 then uGc i 0 + x * (uGc i 1 + x * (uGc i 2 + x * uGc i 3)) else uGd i 0 + x * (uGd i 1 + x * (uGd i 2 + x * (uGd i 3 + x * uGd i 4)))) - 2 / √π * boys 0 x)
  split_ifs with h
  --> h : s = 0  ⊢ 0 ≤ -1 * (uGc i 0 + x * (uGc i 1 + x * (uGc i 2 + x * uGc i 3)) - 2 / √π * boys 0 x)
  · refine (mul_nonneg hp (sub_nonneg.2 (TT_le (uGm i) x))).trans (le_of_eq ?_)
    --> ⊢ 2 / √π * (boys 0 x - TT (uGm i) x) = …
    simp [uGc, uGt, TT, Nat.factorial, show (1.0:ℝ) = 1 by norm_num]
    ring
  --> h : ¬s = 0
  --> ⊢ 0 ≤ 1 * (uGd i 0 + x * (uGd i 1 + x * (uGd i 2 + x * (uGd i 3 + x * uGd i 4))) - 2 / √π * boys 0 x)
  · refine (mul_nonneg hp (sub_nonneg.2 (le_TT hc hx))).trans (le_of_eq ?_)
    --> ⊢ 2 / √π * (TT (uGm i) x + (1 - TT (uGm i) 0) / uGm i ^ 4 * (uGm i - x) ^ 4 - boys 0 x) = …
    have hq : uGq i = 2 / √π * ((1 - TT (uGm i) 0) / uGm i ^ 4) := by
      simp [uGq, uGt, TT, Nat.factorial, show (1.0:ℝ) = 1 by norm_num, sum_range_succ]
      --> ⊢ (2 / √π - (2 / √π * boys 0 (uGm i) + 2 / √π * boys 1 (uGm i) * uGm i + boys 2 (uGm i) / √π * uGm i ^ 2 + 2 / √π * (boys 3 (uGm i) * (-1) ^ 3 / 6) * (-uGm i) ^ 3)) / uGm i ^ 4 = 2 / √π * ((1 - (boys 0 (uGm i) + uGm i * boys 1 (uGm i) + uGm i ^ 2 / 2 * boys 2 (uGm i) + uGm i ^ 3 / 6 * boys 3 (uGm i))) / uGm i ^ 4)
      ring
    generalize (1 - TT (uGm i) 0) / uGm i ^ 4 = q at hq
    --> q : ℝ;  hq : uGq i = 2 / √π * q  ⊢ 2 / √π * (TT (uGm i) x + q * (uGm i - x) ^ 4 - boys 0 x) = …
    simp [uGd, hq, uGt, TT, Nat.factorial, show (1.0:ℝ) = 1 by norm_num]
    ring
theorem ai_u (u p : ℝ) : ai u p = 2 / √π * boys 0 (p / u) / √u := by
  rw [ai_eq, qm_avg_inv, sqrt_mul pi_pos.le]
  --> ⊢ 2 / (√π * √u) * boys 0 (p / u) = 2 / √π * boys 0 (p / u) / √u
  ring
theorem uVe_ok (s i : ℕ) (u x y : ℝ) : 0 ≤ sg s * (uVe s i u x y - ai u (x ^ 2 + y ^ 2)) := by
  rw [ai_u, uVe, ← sub_div, ← mul_div_assoc, ← sq, ← sq]
  --> ⊢ 0 ≤ sg s * (uGf s i ((x ^ 2 + y ^ 2) / u) - 2 / √π * boys 0 ((x ^ 2 + y ^ 2) / u)) / √u
  rcases le_or_gt u 0 with h | h
  --> h : u ≤ 0
  · simp [sqrt_eq_zero_of_nonpos h]
  --> h : 0 < u
  · exact div_nonneg (uGf_ok s i (by positivity)) (sqrt_nonneg _)
theorem uVm_ok (s i : ℕ) (u x y : ℝ) : 0 ≤ -sg s * (uVm (1 - s) i (1 / u) x y * √(1 / u) - ai u (x ^ 2 + y ^ 2)) := by
  have := uVe_ok (1 - s) i u x y
  --> this : 0 ≤ sg (1 - s) * (uVe (1 - s) i u x y - ai u (x ^ 2 + y ^ 2))
  rw [sg_sub] at this
  --> this : 0 ≤ -sg s * (uVe (1 - s) i u x y - ai u (x ^ 2 + y ^ 2))
  simpa only [uVm, uVe, div_eq_mul_inv, one_mul, sqrt_inv] using this
theorem r_add {g a b c d : ℝ} (h : 0 ≤ g * (a - b)) (k : 0 ≤ g * (c - d)) : 0 ≤ g * (a + c - (b + d)) := by linarith
theorem r_sub {g a b c d : ℝ} (h : 0 ≤ g * (a - b)) (k : 0 ≤ -g * (c - d)) : 0 ≤ g * (a - c - (b - d)) := by linarith
theorem r_3 {g r a b c d e f : ℝ} (h : 0 ≤ g * (a * r - b)) (k : 0 ≤ g * (c * r - d)) (l : 0 ≤ g * (e * r - f)) :
    0 ≤ g * ((4 * a + c + e) * r - (4 * b + d + f)) := by linarith
def VN (u x y : ℝ) : ℝ := 4 * ai u ((x - nP 0 0) ^ 2 + (y - nP 0 1) ^ 2) + ai u ((x - nP 1 0) ^ 2 + (y - nP 1 1) ^ 2) + ai u ((x - nP 2 0) ^ 2 + (y - nP 2 1) ^ 2)
theorem uVn_ok (s i j k : ℕ) (u x y : ℝ) : 0 ≤ -sg s * (uVn s i j k u x y - VN u x y) :=
  r_3 (uVm_ok ..) (uVm_ok ..) (uVm_ok ..)
theorem VN_eq (u : ℝ) (m : ℕ → ℝ) (h : m 2 = 0) : ∑ n ∈ range 3, nZ n * ai u (∑ k ∈ range 3, (m k - nP n k) ^ 2) = VN u (m 0) (m 1) := by
  have : ∀ n, nP n 2 = 0 := fun n => by simp [nP, nX]
  simp [sum_range_succ, h, this, VN, nZ]
theorem V_eq (K m : ℕ → ℕ → ℝ) (h : ∀ j, m j 2 = 0) :
    ∑ i ∈ range 4, (∑ j ∈ range i, ai (K i i - K i j - K j i + K j j) (∑ k ∈ range 3, (m i k - m j k) ^ 2) - ∑ n ∈ range 3, nZ n * ai (K i i) (∑ k ∈ range 3, (m i k - nP n k) ^ 2)) =
    ai (K 1 1 - K 1 0 - K 0 1 + K 0 0) ((m 1 0 - m 0 0) ^ 2 + (m 1 1 - m 0 1) ^ 2) + ai (K 2 2 - K 2 0 - K 0 2 + K 0 0) ((m 2 0 - m 0 0) ^ 2 + (m 2 1 - m 0 1) ^ 2) + ai (K 2 2 - K 2 1 - K 1 2 + K 1 1) ((m 2 0 - m 1 0) ^ 2 + (m 2 1 - m 1 1) ^ 2) + ai (K 3 3 - K 3 0 - K 0 3 + K 0 0) ((m 3 0 - m 0 0) ^ 2 + (m 3 1 - m 0 1) ^ 2) + ai (K 3 3 - K 3 1 - K 1 3 + K 1 1) ((m 3 0 - m 1 0) ^ 2 + (m 3 1 - m 1 1) ^ 2) + ai (K 3 3 - K 3 2 - K 2 3 + K 2 2) ((m 3 0 - m 2 0) ^ 2 + (m 3 1 - m 2 1) ^ 2) - (VN (K 0 0) (m 0 0) (m 0 1) + VN (K 1 1) (m 1 0) (m 1 1) + VN (K 2 2) (m 2 0) (m 2 1) + VN (K 3 3) (m 3 0) (m 3 1)) := by
  simp only [fun u i => VN_eq u (m i) (h i)]
  --> ⊢ ∑ x ∈ range 4, (∑ j ∈ range x, ai (K x x - K x j - K j x + K j j) (∑ k ∈ range 3, (m x k - m j k) ^ 2) - VN (K x x) (m x 0) (m x 1)) = …
  simp only [sum_range_succ, sum_range_zero, zero_add, h, sub_self, zero_pow two_ne_zero, add_zero]
  ring
theorem uA_symm (a i j : ℕ) : uA a i j = uA a j i := add_comm _ _
theorem el_congr (k i j : ℕ) {a b c d a' b' c' d' : ℝ} (ha : a = a') (hb : b = b') (hc : c = c') (hd : d = d') :
    qm_eliminate k i j a b c d = qm_eliminate k i j a' b' c' d' := by rw [ha, hb, hc, hd]
theorem el_kk (k : ℕ) (a b c d : ℝ) : qm_eliminate k k k a b c d = 1 / d := by simp [qm_eliminate]
theorem el_kj {k j : ℕ} (h : j ≠ k) (a b c d : ℝ) : qm_eliminate k k j a b c d = -c / d := by simp [qm_eliminate, h]
theorem el_ik {k j : ℕ} (h : j ≠ k) (a b c d : ℝ) : qm_eliminate k j k a b c d = b / d := by simp [qm_eliminate, h]
theorem el_ij {k i j : ℕ} (g : i ≠ k) (h : j ≠ k) (a b c d : ℝ) : qm_eliminate k i j a b c d = a - b * c / d := by simp [qm_eliminate, h, g]
theorem sum4 (f : ℕ → ℝ) : ∑ j ∈ range 4, f j = f 0 + f 1 + f 2 + f 3 := by simp [sum_range_succ]
theorem sum4d (A m s : ℕ → ℝ) : ∑ j ∈ range 4, A j * (m j - s j) = A 0 * m 0 + A 1 * m 1 + A 2 * m 2 + A 3 * m 3 - ∑ j ∈ range 4, A j * s j := by
  simp only [sum4]
  --> ⊢ A 0 * (m 0 - s 0) + A 1 * (m 1 - s 1) + A 2 * (m 2 - s 2) + A 3 * (m 3 - s 3) = … - (A 0 * s 0 + A 1 * s 1 + A 2 * s 2 + A 3 * s 3)
  ring
theorem sum43 (f : ℕ → ℕ → ℝ) (h : ∀ j, f j 2 = 0) : ∑ i ∈ range 4, ∑ k ∈ range 3, f i k = f 0 0 + f 0 1 + f 1 0 + f 1 1 + f 2 0 + f 2 1 + f 3 0 + f 3 1 := by
  simp only [sum_range_succ, sum_range_zero, h]
  --> ⊢ 0 + (0 + f 0 0 + f 0 1 + 0) + (0 + f 1 0 + f 1 1 + 0) + (0 + f 2 0 + f 2 1 + 0) + (0 + f 3 0 + f 3 1 + 0) = …
  ring
theorem T_eq (a : ℕ) (K B d : ℕ → ℕ → ℝ) (hA : (square 4 (uA a)).PosDef) (hB : (square 4 B).PosDef) (hs : ∀ i j, B i j = B j i)
    (h : (square 4 (uA a) + square 4 B)⁻¹ = square 4 K) (hd : ∀ j, d j 2 = 0) :
    ∑ i ∈ range 4, (3 * ∑ j ∈ range 4, uA a i j * ∑ l ∈ range 4, K j l * B i l - 2 * ∑ k ∈ range 3, d i k ^ 2) + uD =
    uTr a - (uA2 a 0 0 * K 0 0 + uA2 a 1 0 * K 1 0 + uA2 a 1 1 * K 1 1 + uA2 a 2 0 * K 2 0 + uA2 a 2 1 * K 2 1 + uA2 a 2 2 * K 2 2 + uA2 a 3 0 * K 3 0 + uA2 a 3 1 * K 3 1 + uA2 a 3 2 * K 3 2 + uA2 a 3 3 * K 3 3) - 2 * (d 0 0 * d 0 0 + d 0 1 * d 0 1 + d 1 0 * d 1 0 + d 1 1 * d 1 1 + d 2 0 * d 2 0 + d 2 1 * d 2 1 + d 3 0 * d 3 0 + d 3 1 * d 3 1) := by
  have h1 := Matrix.nonsing_inv_mul _ (hA.add hB).det_pos.ne'.isUnit
  --> h1 : (square 4 (uA a) + square 4 B)⁻¹ * (square 4 (uA a) + square 4 B) = 1
  have h2 := (hA.add hB).inv.isHermitian
  --> h2 : (square 4 (uA a) + square 4 B)⁻¹.IsHermitian
  rw [h] at h1 h2
  --> h1 : square 4 K * (square 4 (uA a) + square 4 B) = 1;  h2 : (square 4 K).IsHermitian
  have sy : ∀ i j, i < 4 → j < 4 → K i j = K j i := fun i j hi hj => h2.apply ⟨j, hj⟩ ⟨i, hi⟩
  have k : ∀ i ∈ range 4, ∀ j ∈ range 4, ∑ l ∈ range 4, K j l * B i l = (if j = i then 1 else 0) - ∑ l ∈ range 4, K j l * uA a i l := by
    intro i hi j hj
    --> i : ℕ;  hi : i ∈ range 4;  j : ℕ;  hj : j ∈ range 4
    have := congrFun (congrFun h1 ⟨j, mem_range.1 hj⟩) ⟨i, mem_range.1 hi⟩
    --> this : (square 4 K * (square 4 (uA a) + square 4 B)) ⟨j, ⋯⟩ ⟨i, ⋯⟩ = 1 ⟨j, ⋯⟩ ⟨i, ⋯⟩
    simp only [Matrix.mul_apply, Matrix.one_apply, Fin.mk.injEq] at this
    --> this : ∑ j_1, square 4 K ⟨j, ⋯⟩ j_1 * (square 4 (uA a) + square 4 B) j_1 ⟨i, ⋯⟩ = if j = i then 1 else 0
    rw [← this, eq_sub_iff_add_eq, ← sum_add_distrib, Finset.sum_range]
    --> ⊢ ∑ i_1, (K j ↑i_1 * B i ↑i_1 + K j ↑i_1 * uA a i ↑i_1) = ∑ j_1, square 4 K ⟨j, ⋯⟩ j_1 * (square 4 (uA a) + square 4 B) j_1 ⟨i, ⋯⟩
    refine sum_congr rfl fun l _ => ?_
    --> l : Fin 4;  x✝ : l ∈ univ
    --> ⊢ K j ↑l * B i ↑l + K j ↑l * uA a i ↑l = square 4 K ⟨j, ⋯⟩ l * (square 4 (uA a) + square 4 B) l ⟨i, ⋯⟩
    show _ = K j l * (uA a l i + B l i)
    --> ⊢ K j ↑l * B i ↑l + K j ↑l * uA a i ↑l = K j ↑l * (uA a (↑l) i + B (↑l) i)
    rw [hs, uA_symm]
    --> ⊢ K j ↑l * B (↑l) i + K j ↑l * uA a (↑l) i = K j ↑l * (uA a (↑l) i + B (↑l) i)
    ring
  rw [sum_sub_distrib, sum_congr rfl fun i hi => congrArg (3 * ·) (sum_congr rfl fun j hj => congrArg (uA a i j * ·) (k i hi j hj))]
  --> ⊢ ∑ i ∈ range 4, 3 * ∑ j ∈ range 4, uA a i j * ((if j = i then 1 else 0) - ∑ l ∈ range 4, K j l * uA a i l) - ∑ x ∈ range 4, 2 * ∑ k ∈ range 3, d x k ^ 2 + uD = …
  simp only [uTr, uA2, sum_range_succ, sum_range_zero, hd, sy 0 1 (by decide) (by decide), sy 0 2 (by decide) (by decide), sy 1 2 (by decide) (by decide), sy 0 3 (by decide) (by decide), sy 1 3 (by decide) (by decide), sy 2 3 (by decide) (by decide)]
  norm_num
  ring
theorem r_fin {g o oo t D tt v vv : ℝ} (ho : o = oo) (h0 : 0 ≤ oo) (ht : t + D = tt) (hv : 0 ≤ g * (vv - v)) :
    0 ≤ g * (oo * (tt + vv) - o * (t + v + D)) := by
  subst ho ht
  --> h0 : 0 ≤ o  ⊢ 0 ≤ g * (o * (t + D + vv) - o * (t + v + D))
  linarith [mul_nonneg h0 hv]
theorem o_nn (x y : ℝ) : 0 ≤ exp x * √y ^ 3 := by positivity
theorem o_congr {x y x' y' : ℝ} (h : x = x') (k : y = y') : exp x * √y ^ 3 = exp x' * √y' ^ 3 := by rw [h, k]
set_option maxHeartbeats 600000 in
theorem core (a b p s hc4_33 hc4_30 hc4_31 hc4_32 hc4_00 hc4_10 hc4_11 hc4_20 hc4_21 hc4_22 hm00 hm01 hm10 hm11 hm20 hm21 hm30 hm31 : ℕ) (c0_00 c0_10 c0_11 c0_20 c0_21 c0_22 c0_30 c0_31 c0_32 c0_33 c1_00 c1_10 c1_20 c1_30 c1_11 c1_21 c1_22 c1_31 c1_32 c1_33 c2_11 c2_10 c2_21 c2_31 c2_00 c2_20 c2_22 c2_30 c2_32 c2_33 c3_22 c3_20 c3_21 c3_32 c3_00 c3_10 c3_11 c3_30 c3_31 c3_33 c4_33 c4_30 c4_31 c4_32 c4_00 c4_10 c4_11 c4_20 c4_21 c4_22 w00 w01 w10 w11 w20 w21 w30 w31 m00 m01 m10 m11 m20 m21 m30 m31 d00 d01 d10 d11 d20 d21 d30 d31 dt oo tt vv : ℝ) (B C C1 C2 C3 K w m d : ℕ → ℕ → ℝ)
    (qc0_00 : c0_00 = ((uA a 0 0) + (uA b (uP p 0) (uP p 0)))) (qc0_10 : c0_10 = ((uA a 1 0) + (uA b (uP p 1) (uP p 0)))) (qc0_11 : c0_11 = ((uA a 1 1) + (uA b (uP p 1) (uP p 1)))) (qc0_20 : c0_20 = ((uA a 2 0) + (uA b (uP p 2) (uP p 0)))) (qc0_21 : c0_21 = ((uA a 2 1) + (uA b (uP p 2) (uP p 1)))) (qc0_22 : c0_22 = ((uA a 2 2) + (uA b (uP p 2) (uP p 2)))) (qc0_30 : c0_30 = ((uA a 3 0) + (uA b (uP p 3) (uP p 0)))) (qc0_31 : c0_31 = ((uA a 3 1) + (uA b (uP p 3) (uP p 1)))) (qc0_32 : c0_32 = ((uA a 3 2) + (uA b (uP p 3) (uP p 2)))) (qc0_33 : c0_33 = ((uA a 3 3) + (uA b (uP p 3) (uP p 3)))) (qc1_0 … (5981 more characters)
    (ha : (square 4 (uA a)).PosDef) (hB : (square 4 B).PosDef) (h1 : (square 4 (uA a) + square 4 B)⁻¹ = square 4 K) (za : ∀ l ∈ range 4, us a l 2 = 0) (zb : ∀ l ∈ range 4, us b (uP p l) 2 = 0) :
    0 ≤ sg s * (oo * (tt + vv) - exp (∑ i ∈ range 4, ∑ k ∈ range 3, (us a i k - us b (uP p i) k) * d i k) * √(uPi / (C 0 0 * C1 1 1 * C2 2 2 * C3 3 3)) ^ 3 *
      (∑ i ∈ range 4, (3 * ∑ j ∈ range 4, uA a i j * ∑ l ∈ range 4, K j l * B i l - 2 * ∑ k ∈ range 3, d i k ^ 2) +
      ∑ i ∈ range 4, (∑ j ∈ range i, ai (K i i - K i j - K j i + K j j) (∑ k ∈ range 3, (m i k - m j k) ^ 2) - ∑ n ∈ range 3, nZ n * ai (K i i) (∑ k ∈ range 3, (m i k - nP n k) ^ 2)) + uD)) := by
  have e000 : C 0 0 = c0_00 := by rw [qC, qB, qc0_00]
  have e001 : C 0 1 = c0_10 := by rw [qC, qB, qc0_10, uA_symm a 1 0, uA_symm b (uP p 1) (uP p 0)]
  have e002 : C 0 2 = c0_20 := by rw [qC, qB, qc0_20, uA_symm a 2 0, uA_symm b (uP p 2) (uP p 0)]
  have e003 : C 0 3 = c0_30 := by rw [qC, qB, qc0_30, uA_symm a 3 0, uA_symm b (uP p 3) (uP p 0)]
  have e010 : C 1 0 = c0_10 := by rw [qC, qB, qc0_10]
  have e011 : C 1 1 = c0_11 := by rw [qC, qB, qc0_11]
  have e012 : C 1 2 = c0_21 := by rw [qC, qB, qc0_21, uA_symm a 2 1, uA_symm b (uP p 2) (uP p 1)]
  have e013 : C 1 3 = c0_31 := by rw [qC, qB, qc0_31, uA_symm a 3 1, uA_symm b (uP p 3) (uP p 1)]
  have e020 : C 2 0 = c0_20 := by rw [qC, qB, qc0_20]
  have e021 : C 2 1 = c0_21 := by rw [qC, qB, qc0_21]
  have e022 : C 2 2 = c0_22 := by rw [qC, qB, qc0_22]
  have e023 : C 2 3 = c0_32 := by rw [qC, qB, qc0_32, uA_symm a 3 2, uA_symm b (uP p 3) (uP p 2)]
  have e030 : C 3 0 = c0_30 := by rw [qC, qB, qc0_30]
  have e031 : C 3 1 = c0_31 := by rw [qC, qB, qc0_31]
  have e032 : C 3 2 = c0_32 := by rw [qC, qB, qc0_32]
  have e033 : C 3 3 = c0_33 := by rw [qC, qB, qc0_33]
  have e100 : C1 0 0 = c1_00 := ((congrFun₂ qC1 0 0).trans (el_congr 0 0 0 e000 e000 e000 e000)).trans (Eq.trans (el_kk _ _ _ _ _) (by rewrite [qc1_00]; ring1))
  have e101 : C1 0 1 = -c1_10 := ((congrFun₂ qC1 0 1).trans (el_congr 0 0 1 e001 e000 e001 e000)).trans (Eq.trans (el_kj (by decide) _ _ _ _) (by rewrite [qc1_10, qc1_00]; ring1))
  have e102 : C1 0 2 = -c1_20 := ((congrFun₂ qC1 0 2).trans (el_congr 0 0 2 e002 e000 e002 e000)).trans (Eq.trans (el_kj (by decide) _ _ _ _) (by rewrite [qc1_20, qc1_00]; ring1))
  have e103 : C1 0 3 = -c1_30 := ((congrFun₂ qC1 0 3).trans (el_congr 0 0 3 e003 e000 e003 e000)).trans (Eq.trans (el_kj (by decide) _ _ _ _) (by rewrite [qc1_30, qc1_00]; ring1))
  have e110 : C1 1 0 = c1_10 := ((congrFun₂ qC1 1 0).trans (el_congr 0 1 0 e010 e010 e000 e000)).trans (Eq.trans (el_ik (by decide) _ _ _ _) (by rewrite [qc1_10, qc1_00]; ring1))
  have e111 : C1 1 1 = c1_11 := ((congrFun₂ qC1 1 1).trans (el_congr 0 1 1 e011 e010 e001 e000)).trans (Eq.trans (el_ij (by decide) (by decide) _ _ _ _) (by rewrite [qc1_11, qc1_10, qc1_00]; ring1))
  have e112 : C1 1 2 = c1_21 := ((congrFun₂ qC1 1 2).trans (el_congr 0 1 2 e012 e010 e002 e000)).trans (Eq.trans (el_ij (by decide) (by decide) _ _ _ _) (by rewrite [qc1_21, qc1_20, qc1_00]; ring1))
  have e113 : C1 1 3 = c1_31 := ((congrFun₂ qC1 1 3).trans (el_congr 0 1 3 e013 e010 e003 e000)).trans (Eq.trans (el_ij (by decide) (by decide) _ _ _ _) (by rewrite [qc1_31, qc1_30, qc1_00]; ring1))
  have e120 : C1 2 0 = c1_20 := ((congrFun₂ qC1 2 0).trans (el_congr 0 2 0 e020 e020 e000 e000)).trans (Eq.trans (el_ik (by decide) _ _ _ _) (by rewrite [qc1_20, qc1_00]; ring1))
  have e121 : C1 2 1 = c1_21 := ((congrFun₂ qC1 2 1).trans (el_congr 0 2 1 e021 e020 e001 e000)).trans (Eq.trans (el_ij (by decide) (by decide) _ _ _ _) (by rewrite [qc1_21, qc1_20, qc1_00]; ring1))
  have e122 : C1 2 2 = c1_22 := ((congrFun₂ qC1 2 2).trans (el_congr 0 2 2 e022 e020 e002 e000)).trans (Eq.trans (el_ij (by decide) (by decide) _ _ _ _) (by rewrite [qc1_22, qc1_20, qc1_00]; ring1))
  have e123 : C1 2 3 = c1_32 := ((congrFun₂ qC1 2 3).trans (el_congr 0 2 3 e023 e020 e003 e000)).trans (Eq.trans (el_ij (by decide) (by decide) _ _ _ _) (by rewrite [qc1_32, qc1_30, qc1_00]; ring1))
  have e130 : C1 3 0 = c1_30 := ((congrFun₂ qC1 3 0).trans (el_congr 0 3 0 e030 e030 e000 e000)).trans (Eq.trans (el_ik (by decide) _ _ _ _) (by rewrite [qc1_30, qc1_00]; ring1))
  have e131 : C1 3 1 = c1_31 := ((congrFun₂ qC1 3 1).trans (el_congr 0 3 1 e031 e030 e001 e000)).trans (Eq.trans (el_ij (by decide) (by decide) _ _ _ _) (by rewrite [qc1_31, qc1_30, qc1_00]; ring1))
  have e132 : C1 3 2 = c1_32 := ((congrFun₂ qC1 3 2).trans (el_congr 0 3 2 e032 e030 e002 e000)).trans (Eq.trans (el_ij (by decide) (by decide) _ _ _ _) (by rewrite [qc1_32, qc1_30, qc1_00]; ring1))
  have e133 : C1 3 3 = c1_33 := ((congrFun₂ qC1 3 3).trans (el_congr 0 3 3 e033 e030 e003 e000)).trans (Eq.trans (el_ij (by decide) (by decide) _ _ _ _) (by rewrite [qc1_33, qc1_30, qc1_00]; ring1))
  have e200 : C2 0 0 = c2_00 := ((congrFun₂ qC2 0 0).trans (el_congr 1 0 0 e100 e101 e110 e111)).trans (Eq.trans (el_ij (by decide) (by decide) _ _ _ _) (by rewrite [qc2_00, qc2_10, qc2_11]; ring1))
  have e201 : C2 0 1 = c2_10 := ((congrFun₂ qC2 0 1).trans (el_congr 1 0 1 e101 e101 e111 e111)).trans (Eq.trans (el_ik (by decide) _ _ _ _) (by rewrite [qc2_10, qc2_11]; ring1))
  have e202 : C2 0 2 = -c2_20 := ((congrFun₂ qC2 0 2).trans (el_congr 1 0 2 e102 e101 e112 e111)).trans (Eq.trans (el_ij (by decide) (by decide) _ _ _ _) (by rewrite [qc2_20, qc2_21, qc2_11]; ring1))
  have e203 : C2 0 3 = -c2_30 := ((congrFun₂ qC2 0 3).trans (el_congr 1 0 3 e103 e101 e113 e111)).trans (Eq.trans (el_ij (by decide) (by decide) _ _ _ _) (by rewrite [qc2_30, qc2_31, qc2_11]; ring1))
  have e210 : C2 1 0 = c2_10 := ((congrFun₂ qC2 1 0).trans (el_congr 1 1 0 e110 e111 e110 e111)).trans (Eq.trans (el_kj (by decide) _ _ _ _) (by rewrite [qc2_10, qc2_11]; ring1))
  have e211 : C2 1 1 = c2_11 := ((congrFun₂ qC2 1 1).trans (el_congr 1 1 1 e111 e111 e111 e111)).trans (Eq.trans (el_kk _ _ _ _ _) (by rewrite [qc2_11]; ring1))
  have e212 : C2 1 2 = -c2_21 := ((congrFun₂ qC2 1 2).trans (el_congr 1 1 2 e112 e111 e112 e111)).trans (Eq.trans (el_kj (by decide) _ _ _ _) (by rewrite [qc2_21, qc2_11]; ring1))
  have e213 : C2 1 3 = -c2_31 := ((congrFun₂ qC2 1 3).trans (el_congr 1 1 3 e113 e111 e113 e111)).trans (Eq.trans (el_kj (by decide) _ _ _ _) (by rewrite [qc2_31, qc2_11]; ring1))
  have e220 : C2 2 0 = c2_20 := ((congrFun₂ qC2 2 0).trans (el_congr 1 2 0 e120 e121 e110 e111)).trans (Eq.trans (el_ij (by decide) (by decide) _ _ _ _) (by rewrite [qc2_20, qc2_21, qc2_11]; ring1))
  have e221 : C2 2 1 = c2_21 := ((congrFun₂ qC2 2 1).trans (el_congr 1 2 1 e121 e121 e111 e111)).trans (Eq.trans (el_ik (by decide) _ _ _ _) (by rewrite [qc2_21, qc2_11]; ring1))
  have e222 : C2 2 2 = c2_22 := ((congrFun₂ qC2 2 2).trans (el_congr 1 2 2 e122 e121 e112 e111)).trans (Eq.trans (el_ij (by decide) (by decide) _ _ _ _) (by rewrite [qc2_22, qc2_21, qc2_11]; ring1))
  have e223 : C2 2 3 = c2_32 := ((congrFun₂ qC2 2 3).trans (el_congr 1 2 3 e123 e121 e113 e111)).trans (Eq.trans (el_ij (by decide) (by decide) _ _ _ _) (by rewrite [qc2_32, qc2_31, qc2_11]; ring1))
  have e230 : C2 3 0 = c2_30 := ((congrFun₂ qC2 3 0).trans (el_congr 1 3 0 e130 e131 e110 e111)).trans (Eq.trans (el_ij (by decide) (by decide) _ _ _ _) (by rewrite [qc2_30, qc2_31, qc2_11]; ring1))
  have e231 : C2 3 1 = c2_31 := ((congrFun₂ qC2 3 1).trans (el_congr 1 3 1 e131 e131 e111 e111)).trans (Eq.trans (el_ik (by decide) _ _ _ _) (by rewrite [qc2_31, qc2_11]; ring1))
  have e232 : C2 3 2 = c2_32 := ((congrFun₂ qC2 3 2).trans (el_congr 1 3 2 e132 e131 e112 e111)).trans (Eq.trans (el_ij (by decide) (by decide) _ _ _ _) (by rewrite [qc2_32, qc2_31, qc2_11]; ring1))
  have e233 : C2 3 3 = c2_33 := ((congrFun₂ qC2 3 3).trans (el_congr 1 3 3 e133 e131 e113 e111)).trans (Eq.trans (el_ij (by decide) (by decide) _ _ _ _) (by rewrite [qc2_33, qc2_31, qc2_11]; ring1))
  have e300 : C3 0 0 = c3_00 := ((congrFun₂ qC3 0 0).trans (el_congr 2 0 0 e200 e202 e220 e222)).trans (Eq.trans (el_ij (by decide) (by decide) _ _ _ _) (by rewrite [qc3_00, qc3_20, qc3_22]; ring1))
  have e301 : C3 0 1 = c3_10 := ((congrFun₂ qC3 0 1).trans (el_congr 2 0 1 e201 e202 e221 e222)).trans (Eq.trans (el_ij (by decide) (by decide) _ _ _ _) (by rewrite [qc3_10, qc3_21, qc3_22]; ring1))
  have e302 : C3 0 2 = c3_20 := ((congrFun₂ qC3 0 2).trans (el_congr 2 0 2 e202 e202 e222 e222)).trans (Eq.trans (el_ik (by decide) _ _ _ _) (by rewrite [qc3_20, qc3_22]; ring1))
  have e303 : C3 0 3 = -c3_30 := ((congrFun₂ qC3 0 3).trans (el_congr 2 0 3 e203 e202 e223 e222)).trans (Eq.trans (el_ij (by decide) (by decide) _ _ _ _) (by rewrite [qc3_30, qc3_32, qc3_22]; ring1))
  have e310 : C3 1 0 = c3_10 := ((congrFun₂ qC3 1 0).trans (el_congr 2 1 0 e210 e212 e220 e222)).trans (Eq.trans (el_ij (by decide) (by decide) _ _ _ _) (by rewrite [qc3_10, qc3_21, qc3_22]; ring1))
  have e311 : C3 1 1 = c3_11 := ((congrFun₂ qC3 1 1).trans (el_congr 2 1 1 e211 e212 e221 e222)).trans (Eq.trans (el_ij (by decide) (by decide) _ _ _ _) (by rewrite [qc3_11, qc3_21, qc3_22]; ring1))
  have e312 : C3 1 2 = c3_21 := ((congrFun₂ qC3 1 2).trans (el_congr 2 1 2 e212 e212 e222 e222)).trans (Eq.trans (el_ik (by decide) _ _ _ _) (by rewrite [qc3_21, qc3_22]; ring1))
  have e313 : C3 1 3 = -c3_31 := ((congrFun₂ qC3 1 3).trans (el_congr 2 1 3 e213 e212 e223 e222)).trans (Eq.trans (el_ij (by decide) (by decide) _ _ _ _) (by rewrite [qc3_31, qc3_32, qc3_22]; ring1))
  have e320 : C3 2 0 = c3_20 := ((congrFun₂ qC3 2 0).trans (el_congr 2 2 0 e220 e222 e220 e222)).trans (Eq.trans (el_kj (by decide) _ _ _ _) (by rewrite [qc3_20, qc3_22]; ring1))
  have e321 : C3 2 1 = c3_21 := ((congrFun₂ qC3 2 1).trans (el_congr 2 2 1 e221 e222 e221 e222)).trans (Eq.trans (el_kj (by decide) _ _ _ _) (by rewrite [qc3_21, qc3_22]; ring1))
  have e322 : C3 2 2 = c3_22 := ((congrFun₂ qC3 2 2).trans (el_congr 2 2 2 e222 e222 e222 e222)).trans (Eq.trans (el_kk _ _ _ _ _) (by rewrite [qc3_22]; ring1))
  have e323 : C3 2 3 = -c3_32 := ((congrFun₂ qC3 2 3).trans (el_congr 2 2 3 e223 e222 e223 e222)).trans (Eq.trans (el_kj (by decide) _ _ _ _) (by rewrite [qc3_32, qc3_22]; ring1))
  have e330 : C3 3 0 = c3_30 := ((congrFun₂ qC3 3 0).trans (el_congr 2 3 0 e230 e232 e220 e222)).trans (Eq.trans (el_ij (by decide) (by decide) _ _ _ _) (by rewrite [qc3_30, qc3_32, qc3_22]; ring1))
  have e331 : C3 3 1 = c3_31 := ((congrFun₂ qC3 3 1).trans (el_congr 2 3 1 e231 e232 e221 e222)).trans (Eq.trans (el_ij (by decide) (by decide) _ _ _ _) (by rewrite [qc3_31, qc3_32, qc3_22]; ring1))
  have e332 : C3 3 2 = c3_32 := ((congrFun₂ qC3 3 2).trans (el_congr 2 3 2 e232 e232 e222 e222)).trans (Eq.trans (el_ik (by decide) _ _ _ _) (by rewrite [qc3_32, qc3_22]; ring1))
  have e333 : C3 3 3 = c3_33 := ((congrFun₂ qC3 3 3).trans (el_congr 2 3 3 e233 e232 e223 e222)).trans (Eq.trans (el_ij (by decide) (by decide) _ _ _ _) (by rewrite [qc3_33, qc3_32, qc3_22]; ring1))
  have e400 : K 0 0 = c4_00 := ((congrFun₂ qK 0 0).trans (el_congr 3 0 0 e300 e303 e330 e333)).trans (Eq.trans (el_ij (by decide) (by decide) _ _ _ _) (by rewrite [qc4_00, qc4_30, qc4_33]; ring1))
  have e401 : K 0 1 = c4_10 := ((congrFun₂ qK 0 1).trans (el_congr 3 0 1 e301 e303 e331 e333)).trans (Eq.trans (el_ij (by decide) (by decide) _ _ _ _) (by rewrite [qc4_10, qc4_31, qc4_33]; ring1))
  have e402 : K 0 2 = c4_20 := ((congrFun₂ qK 0 2).trans (el_congr 3 0 2 e302 e303 e332 e333)).trans (Eq.trans (el_ij (by decide) (by decide) _ _ _ _) (by rewrite [qc4_20, qc4_32, qc4_33]; ring1))
  have e403 : K 0 3 = c4_30 := ((congrFun₂ qK 0 3).trans (el_congr 3 0 3 e303 e303 e333 e333)).trans (Eq.trans (el_ik (by decide) _ _ _ _) (by rewrite [qc4_30, qc4_33]; ring1))
  have e410 : K 1 0 = c4_10 := ((congrFun₂ qK 1 0).trans (el_congr 3 1 0 e310 e313 e330 e333)).trans (Eq.trans (el_ij (by decide) (by decide) _ _ _ _) (by rewrite [qc4_10, qc4_31, qc4_33]; ring1))
  have e411 : K 1 1 = c4_11 := ((congrFun₂ qK 1 1).trans (el_congr 3 1 1 e311 e313 e331 e333)).trans (Eq.trans (el_ij (by decide) (by decide) _ _ _ _) (by rewrite [qc4_11, qc4_31, qc4_33]; ring1))
  have e412 : K 1 2 = c4_21 := ((congrFun₂ qK 1 2).trans (el_congr 3 1 2 e312 e313 e332 e333)).trans (Eq.trans (el_ij (by decide) (by decide) _ _ _ _) (by rewrite [qc4_21, qc4_32, qc4_33]; ring1))
  have e413 : K 1 3 = c4_31 := ((congrFun₂ qK 1 3).trans (el_congr 3 1 3 e313 e313 e333 e333)).trans (Eq.trans (el_ik (by decide) _ _ _ _) (by rewrite [qc4_31, qc4_33]; ring1))
  have e420 : K 2 0 = c4_20 := ((congrFun₂ qK 2 0).trans (el_congr 3 2 0 e320 e323 e330 e333)).trans (Eq.trans (el_ij (by decide) (by decide) _ _ _ _) (by rewrite [qc4_20, qc4_32, qc4_33]; ring1))
  have e421 : K 2 1 = c4_21 := ((congrFun₂ qK 2 1).trans (el_congr 3 2 1 e321 e323 e331 e333)).trans (Eq.trans (el_ij (by decide) (by decide) _ _ _ _) (by rewrite [qc4_21, qc4_32, qc4_33]; ring1))
  have e422 : K 2 2 = c4_22 := ((congrFun₂ qK 2 2).trans (el_congr 3 2 2 e322 e323 e332 e333)).trans (Eq.trans (el_ij (by decide) (by decide) _ _ _ _) (by rewrite [qc4_22, qc4_32, qc4_33]; ring1))
  have e423 : K 2 3 = c4_32 := ((congrFun₂ qK 2 3).trans (el_congr 3 2 3 e323 e323 e333 e333)).trans (Eq.trans (el_ik (by decide) _ _ _ _) (by rewrite [qc4_32, qc4_33]; ring1))
  have e430 : K 3 0 = c4_30 := ((congrFun₂ qK 3 0).trans (el_congr 3 3 0 e330 e333 e330 e333)).trans (Eq.trans (el_kj (by decide) _ _ _ _) (by rewrite [qc4_30, qc4_33]; ring1))
  have e431 : K 3 1 = c4_31 := ((congrFun₂ qK 3 1).trans (el_congr 3 3 1 e331 e333 e331 e333)).trans (Eq.trans (el_kj (by decide) _ _ _ _) (by rewrite [qc4_31, qc4_33]; ring1))
  have e432 : K 3 2 = c4_32 := ((congrFun₂ qK 3 2).trans (el_congr 3 3 2 e332 e333 e332 e333)).trans (Eq.trans (el_kj (by decide) _ _ _ _) (by rewrite [qc4_32, qc4_33]; ring1))
  have e433 : K 3 3 = c4_33 := ((congrFun₂ qK 3 3).trans (el_congr 3 3 3 e333 e333 e333 e333)).trans (Eq.trans (el_kk _ _ _ _ _) (by rewrite [qc4_33]; ring1))
  have ew00 : w 0 0 = w00 := by rewrite [qw, qB, qw00]; exact sum_add_distrib
  have ew01 : w 0 1 = w01 := by rewrite [qw, qB, qw01]; exact sum_add_distrib
  have ew10 : w 1 0 = w10 := by rewrite [qw, qB, qw10]; exact sum_add_distrib
  have ew11 : w 1 1 = w11 := by rewrite [qw, qB, qw11]; exact sum_add_distrib
  have ew20 : w 2 0 = w20 := by rewrite [qw, qB, qw20]; exact sum_add_distrib
  have ew21 : w 2 1 = w21 := by rewrite [qw, qB, qw21]; exact sum_add_distrib
  have ew30 : w 3 0 = w30 := by rewrite [qw, qB, qw30]; exact sum_add_distrib
  have ew31 : w 3 1 = w31 := by rewrite [qw, qB, qw31]; exact sum_add_distrib
  have ew2 : ∀ j, w j 2 = 0 := fun j => (congrFun₂ qw j 2).trans <| sum_eq_zero fun l hl => by rw [za l hl, zb l hl]; simp
  have em2 : ∀ j, m j 2 = 0 := fun j => (congrFun₂ qm j 2).trans <| sum_eq_zero fun l hl => by rw [ew2]; simp
  have ed2 : ∀ j, d j 2 = 0 := fun j => (congrFun₂ qd j 2).trans <| sum_eq_zero fun l hl => by rw [em2, za l hl]; simp
  have em00 : m 0 0 = m00 := ((congrFun₂ qm 0 0).trans (sum4 _)).trans (by rw [qm00, e400, ew00, e401, ew10, e402, ew20, e403, ew30])
  have em01 : m 0 1 = m01 := ((congrFun₂ qm 0 1).trans (sum4 _)).trans (by rw [qm01, e400, ew01, e401, ew11, e402, ew21, e403, ew31])
  have em10 : m 1 0 = m10 := ((congrFun₂ qm 1 0).trans (sum4 _)).trans (by rw [qm10, e410, ew00, e411, ew10, e412, ew20, e413, ew30])
  have em11 : m 1 1 = m11 := ((congrFun₂ qm 1 1).trans (sum4 _)).trans (by rw [qm11, e410, ew01, e411, ew11, e412, ew21, e413, ew31])
  have em20 : m 2 0 = m20 := ((congrFun₂ qm 2 0).trans (sum4 _)).trans (by rw [qm20, e420, ew00, e421, ew10, e422, ew20, e423, ew30])
  have em21 : m 2 1 = m21 := ((congrFun₂ qm 2 1).trans (sum4 _)).trans (by rw [qm21, e420, ew01, e421, ew11, e422, ew21, e423, ew31])
  have em30 : m 3 0 = m30 := ((congrFun₂ qm 3 0).trans (sum4 _)).trans (by rw [qm30, e430, ew00, e431, ew10, e432, ew20, e433, ew30])
  have em31 : m 3 1 = m31 := ((congrFun₂ qm 3 1).trans (sum4 _)).trans (by rw [qm31, e430, ew01, e431, ew11, e432, ew21, e433, ew31])
  have ed00 : d 0 0 = d00 := ((congrFun₂ qd 0 0).trans (sum4d (uA a 0) (fun j => m j 0) (fun j => us a j 0))).trans (by rw [qd00, uWa, em00, em10, em20, em30])
  have ed01 : d 0 1 = d01 := ((congrFun₂ qd 0 1).trans (sum4d (uA a 0) (fun j => m j 1) (fun j => us a j 1))).trans (by rw [qd01, uWa, em01, em11, em21, em31])
  have ed10 : d 1 0 = d10 := ((congrFun₂ qd 1 0).trans (sum4d (uA a 1) (fun j => m j 0) (fun j => us a j 0))).trans (by rw [qd10, uWa, em00, em10, em20, em30])
  have ed11 : d 1 1 = d11 := ((congrFun₂ qd 1 1).trans (sum4d (uA a 1) (fun j => m j 1) (fun j => us a j 1))).trans (by rw [qd11, uWa, em01, em11, em21, em31])
  have ed20 : d 2 0 = d20 := ((congrFun₂ qd 2 0).trans (sum4d (uA a 2) (fun j => m j 0) (fun j => us a j 0))).trans (by rw [qd20, uWa, em00, em10, em20, em30])
  have ed21 : d 2 1 = d21 := ((congrFun₂ qd 2 1).trans (sum4d (uA a 2) (fun j => m j 1) (fun j => us a j 1))).trans (by rw [qd21, uWa, em01, em11, em21, em31])
  have ed30 : d 3 0 = d30 := ((congrFun₂ qd 3 0).trans (sum4d (uA a 3) (fun j => m j 0) (fun j => us a j 0))).trans (by rw [qd30, uWa, em00, em10, em20, em30])
  have ed31 : d 3 1 = d31 := ((congrFun₂ qd 3 1).trans (sum4d (uA a 3) (fun j => m j 1) (fun j => us a j 1))).trans (by rw [qd31, uWa, em01, em11, em21, em31])
  refine r_fin (Eq.trans (o_congr ?_ ?_) qoo.symm) ((o_nn _ _).trans qoo.ge) ?_ ?_
  · refine (sum43 _ fun j => by rw [ed2, mul_zero]).trans ?_
    rw [ed00, ed01, ed10, ed11, ed20, ed21, ed30, ed31]
  · rw [e000, e111, e222, e333, qdt]
  · refine (T_eq a K B d ha hB (fun i j => by rw [qB]; exact uA_symm _ _ _) h1 ed2).trans ?_
    rw [qtt, ed00, ed01, ed10, ed11, ed20, ed21, ed30, ed31, e400, e410, e411, e420, e421, e422, e430, e431, e432, e433]
  · rewrite [V_eq K m em2, em00, em01, em10, em11, em20, em21, em30, em31, e400, e401, e402, e403, e410, e411, e412, e413, e420, e421, e422, e423, e430, e431, e432, e433, qvv]
    exact r_sub (r_add (r_add (r_add (r_add (r_add (uVe_ok ..) (uVe_ok ..)) (uVe_ok ..)) (uVe_ok ..)) (uVe_ok ..)) (uVe_ok ..))
      (r_add (r_add (r_add (uVn_ok ..) (uVn_ok ..)) (uVn_ok ..)) (uVn_ok ..))
theorem uQ_ok (a b p s : ℕ) (ha : (square 4 (uA a)).PosDef) (hb : (square 4 (uA b)).PosDef)
    (za : ∀ l ∈ range 4, us a l 2 = 0) (zb : ∀ l ∈ range 4, us b (uP p l) 2 = 0) : 0 ≤ sg s * (uQ a b p s - uH a b p) := by
  have hB := (permute_tables (σ := spinPerm 4 4 p) (q := uP p) hb (fun i => spinPerm_val p i) (us b)).1
  --> hB : (square 4 fun i j => uA b (uP p i) (uP p j)).PosDef
  delta uH uQ
  extract_lets -merge p0 p1 p2 p3 c0_00 c0_10 c0_11 c0_20 c0_21 c0_22 c0_30 c0_31 c0_32 c0_33 c1_00 c1_10 c1_20 c1_30 c1_11 c1_21 c1_22 c1_31 c1_32 c1_33 c2_11 c2_10 c2_21 c2_31 c2_00 c2_20 c2_22 c2_30 c2_32 c2_33 c3_22 c3_20 c3_21 c3_32 c3_00 c3_10 c3_11 c3_30 c3_31 c3_33 c4_33 c4_30 c4_31 c4_32 c4_00 c4_10 c4_11 c4_20 c4_21 c4_22 w00 w01 w10 w11 w20 w21 w30 w31 m00 m01 m10 m11 m20 m21 m30 m31 d00 d01 d10 d11 d20 d21 d30 d31 dt oo tt hc0_00 hc0_10 hc0_11 hc0_20 hc0_21 hc0_22 hc0_30 hc0_31 hc0_32 hc0_33 hc1_00 hc1_10 hc1_20 hc1_30 hc1_11 hc1_21 hc1_22 hc1_31 hc1_32 hc1_33 hc2_11 hc2_10 hc2_21 hc2_31 hc2_00 hc2_20 hc2_22 hc2_30 hc2_32 hc2_33 hc3_22 hc3_20 hc3_21 hc3_32 hc3_00 hc3_10 hc3_11 hc3_30 hc3_31 hc3_33 hc4_33 hc4_30 hc4_31 hc4_32 hc4_00 hc4_10 hc4_11 hc4_20 hc4_21 hc4_22 hw00 hw01 hw10 hw11 hw20 hw21 hw30 hw31 hm00 hm01 hm10 hm11 hm20 hm21 hm30 hm31 vv B C C1 C2 C3 K w m d o t v
  --> p0 p1 p2 p3 : ℕ
  --> c0_00 c0_10 c0_11 c0_20 c0_21 c0_22 c0_30 c0_31 c0_32 c0_33 c1_00 c1_10 c1_20 c1_30 c1_11 c1_21 c1_22 c1_31 c1_32 c1_33 c2_11 c2_10 c2_21 c2_31 c2_00 c2_20 c2_22 c2_30 c2_32 c2_33 c3_22 c3_20 c3_21 c3_32 c3_00 c3_10 c3_11 c3_30 c3_31 c3_33 c4_33 c4_30 c4_31 c4_32 c4_00 c4_10 c4_11 c4_20 c4_21 c4_22 w00 w01 w10 w11 w20 w21 w30 w31 m00 m01 m10 m11 m20 m21 m30 m31 d00 d01 d10 d11 d20 d21 d30 d31 dt oo tt : ℝ
  --> hc0_00 hc0_10 hc0_11 hc0_20 hc0_21 hc0_22 hc0_30 hc0_31 hc0_32 hc0_33 hc1_00 hc1_10 hc1_20 hc1_30 hc1_11 hc1_21 hc1_22 hc1_31 hc1_32 hc1_33 hc2_11 hc2_10 hc2_21 hc2_31 hc2_00 hc2_20 hc2_22 hc2_30 hc2_32 hc2_33 hc3_22 hc3_20 hc3_21 hc3_32 hc3_00 hc3_10 hc3_11 hc3_30 hc3_31 hc3_33 hc4_33 hc4_30 hc4_31 hc4_32 hc4_00 hc4_10 hc4_11 hc4_20 hc4_21 hc4_22 hw00 hw01 hw10 hw11 hw20 hw21 hw30 hw31 hm00 hm01 hm10 hm11 hm20 hm21 hm30 hm31 : ℕ
  --> vv : ℝ;  B C C1 C2 C3 K w m d : ℕ → ℕ → ℝ;  o t v : ℝ
  --> ⊢ 0 ≤ sg s * (oo * (tt + vv) - o * (t + v + uD))
  have h1 := (of_tables ha hB (us a) (fun i => us b (uP p i)) C K m rfl rfl rfl).1
  --> h1 : (square 4 (uA a) + square 4 fun i j => uA b (uP p i) (uP p j))⁻¹ = square 4 K
  exact core a b p s hc4_33 hc4_30 hc4_31 hc4_32 hc4_00 hc4_10 hc4_11 hc4_20 hc4_21 hc4_22 hm00 hm01 hm10 hm11 hm20 hm21 hm30 hm31 c0_00 c0_10 c0_11 c0_20 c0_21 c0_22 c0_30 c0_31 c0_32 c0_33 c1_00 c1_10 c1_20 c1_30 c1_11 c1_21 c1_22 c1_31 c1_32 c1_33 c2_11 c2_10 c2_21 c2_31 c2_00 c2_20 c2_22 c2_30 c2_32 c2_33 c3_22 c3_20 c3_21 c3_32 c3_00 c3_10 c3_11 c3_30 c3_31 c3_33 c4_33 c4_30 c4_31 c4_32 c4_00 c4_10 c4_11 c4_20 c4_21 c4_22 w00 w01 w10 w11 w20 w21 w30 w31 m00 m01 m10 m11 m20 m21 m30 m31 d00 d01 d10 d11 d20 d21 d30 d31 dt oo tt vv B C C1 C2 C3 K w m d (Eq.refl c0_00) (Eq.refl c0_10) (Eq.refl c0_11) (Eq.refl c0_20) (Eq.refl c0_21) (Eq.refl c0_22) (Eq.refl c0_30) (Eq.refl c0_31) (Eq.refl c0_32) (Eq.refl c0_33) (Eq.refl c1_00) (Eq.refl c1_10) (Eq.refl c1_20) (Eq.refl c1_30) (Eq.refl c1_11) (Eq.refl c1_21) (Eq.refl c1_22) (Eq.refl c1_31) (Eq.refl c1_32) (Eq.refl c1_33) (Eq.refl c2_11) (Eq.refl c2_10) (Eq.refl c2_21) (Eq.refl c2_31) (Eq.refl c2_00) (Eq.refl c2_20) (Eq.refl c2_22) (Eq.refl c2_30) (Eq.refl c2_32) (Eq.refl c2_33) (Eq.refl c3_22) (Eq.refl c3_20) (Eq.refl c3_21) (Eq.refl c3_32) (Eq.refl c3_00) (Eq.refl c3_10) (Eq.refl c3_11) (Eq.refl c3_30) (Eq.refl c3_31) (Eq.refl c3_33) (Eq.refl c4_33) (Eq.refl c4_30) (Eq.refl c4_31) (Eq.refl c4_32) (Eq.refl c4_00) (Eq.refl c4_10) (Eq.refl c4_11) (Eq.refl c4_20) (Eq.refl c4_21) (Eq.refl c4_22) (Eq.refl w00) (Eq.refl w01) (Eq.refl w10) (Eq.refl w11) (Eq.refl w20) (Eq.refl w21) (Eq.refl w30) (Eq.refl w31) (Eq.refl m00) (Eq.refl m01) (Eq.refl m10) (Eq.refl m11) (Eq.refl m20) (Eq.refl m21) (Eq.refl m30) (Eq.refl m31) (Eq.refl d00) (Eq.refl d01) (Eq.refl d10) (Eq.refl d11) (Eq.refl d20) (Eq.refl d21) (Eq.refl d30) (Eq.refl d31) (Eq.refl dt) (Eq.refl oo) (Eq.refl tt) (Eq.refl vv) (Eq.refl B) (Eq.refl C) (Eq.refl C1) (Eq.refl C2) (Eq.refl C3) (Eq.refl K) (Eq.refl w) (Eq.refl m) (Eq.refl d) ha hB h1 za zb
theorem up2 (h : Up2.Facts) (hA : ∀ a ∈ range uK, (square 4 (uA a)).PosDef) : ∑ a ∈ range uK, (2 * ∑ b ∈ range a, uM a b + uM a a) < 0 := by
  obtain ⟨h1, h2, _⟩ := h
  --> h1 : ∀ n < uK, ∀ i < 4, |us n i 2| ≤ 0;  h2 : ∑ a ∈ range uK, uRow a < 0;  right✝ : True
  have z : ∀ a ∈ range uK, ∀ l ∈ range 4, us a l 2 = 0 := fun a ha l hl => abs_nonpos_iff.1 (h1 a (by simpa using ha) l (by simpa using hl))
  have key : ∀ a ∈ range uK, ∀ b ∈ range uK, uM a b ≤ uN a b := by
    intro a ha b hb
    --> a : ℕ;  ha : a ∈ range uK;  b : ℕ;  hb : b ∈ range uK
    simp only [uM, uN, uR, mul_sum, sum_mul]
    --> ⊢ ∑ i ∈ range 24, uc a * (uG i * uH a b i) * uc b ≤ ∑ p ∈ range 24, uc a * uc b * uG p * uQ a b p (if 0 < uc a * uc b * uG p then 1 else 0)
    refine sum_le_sum fun p _ => ?_
    --> p : ℕ;  x✝ : p ∈ range 24
    --> ⊢ uc a * (uG p * uH a b p) * uc b ≤ uc a * uc b * uG p * uQ a b p (if 0 < uc a * uc b * uG p then 1 else 0)
    have k := fun s => uQ_ok a b p s (hA a ha) (hA b hb) (z a ha) fun l hl => z b hb _ (mem_range.2 (by
      --> s l : ℕ;  hl : l ∈ range 4  ⊢ uP p l < 4
      have e : ((spinPerm 4 4 p ⟨l, mem_range.1 hl⟩ : Fin 4) : ℕ) = uP p l := spinPerm_val p _
      rw [← e]
      --> ⊢ ↑((spinPerm 4 4 p) ⟨l, ⋯⟩) < 4
      exact Fin.isLt _))
    --> k : ∀ (s : ℕ), 0 ≤ sg s * (uQ a b p s - uH a b p)
    split_ifs with g
    --> g : 0 < uc a * uc b * uG p  ⊢ uc a * (uG p * uH a b p) * uc b ≤ uc a * uc b * uG p * uQ a b p 1
    · have := mul_nonneg g.le (k 1)
      --> this : 0 ≤ uc a * uc b * uG p * (sg 1 * (uQ a b p 1 - uH a b p))
      rw [show sg 1 = 1 from rfl] at this
      --> this : 0 ≤ uc a * uc b * uG p * (1 * (uQ a b p 1 - uH a b p))
      linarith
    --> g : ¬0 < uc a * uc b * uG p  ⊢ uc a * (uG p * uH a b p) * uc b ≤ uc a * uc b * uG p * uQ a b p 0
    · have := mul_nonneg (neg_nonneg.2 (not_lt.1 g)) (k 0)
      --> this : 0 ≤ -(uc a * uc b * uG p) * (sg 0 * (uQ a b p 0 - uH a b p))
      rw [show sg 0 = -1 from rfl] at this
      --> this : 0 ≤ -(uc a * uc b * uG p) * (-1 * (uQ a b p 0 - uH a b p))
      linarith
  refine lt_of_le_of_lt (sum_le_sum fun a ha => ?_) h2
  --> a : ℕ;  ha : a ∈ range uK  ⊢ 2 * ∑ b ∈ range a, uM a b + uM a a ≤ uRow a
  unfold uRow
  --> ⊢ 2 * ∑ b ∈ range a, uM a b + uM a a ≤ 2 * ∑ b ∈ range a, uN a b + uN a a
  gcongr with b hb
  --> b : ℕ;  hb : b ∈ range a  ⊢ uM a b ≤ uN a b
  · exact key a ha b (mem_range.2 ((mem_range.1 hb).trans (mem_range.1 ha)))
  --> ⊢ uM a a ≤ uN a a
  · exact key a ha a ha
end U2
end BH
end
end

-- Module Sorted
section
namespace BH
open Finset
noncomputable section
variable {V : Type*} [AddCommGroup V]

def S2 (n : ℕ) (F : ℕ → ℕ → V) : V := ∑ p ∈ range n, ∑ q ∈ range p, F p q
def S3 (n : ℕ) (F : ℕ → ℕ → ℕ → V) : V := ∑ p ∈ range n, S2 p (F p)
def S4 (n : ℕ) (F : ℕ → ℕ → ℕ → ℕ → V) : V := ∑ p ∈ range n, S3 p (F p)

theorem S2_succ (n) (F : ℕ → ℕ → V) : S2 (n+1) F = S2 n F + ∑ q ∈ range n, F n q := sum_range_succ _ _
theorem S3_succ (n) (F : ℕ → ℕ → ℕ → V) : S3 (n+1) F = S3 n F + S2 n (F n) := sum_range_succ _ _
theorem S4_succ (n) (F : ℕ → ℕ → ℕ → ℕ → V) : S4 (n+1) F = S4 n F + S3 n (F n) := sum_range_succ _ _
theorem S2_add (n) (F G : ℕ → ℕ → V) : S2 n (fun p q => F p q + G p q) = S2 n F + S2 n G := by
  simp only [S2, sum_add_distrib]
theorem S3_add (n) (F G : ℕ → ℕ → ℕ → V) : S3 n (fun p q r => F p q r + G p q r) = S3 n F + S3 n G := by
  simp only [S3, S2, sum_add_distrib]
theorem S4_add (n) (F G : ℕ → ℕ → ℕ → ℕ → V) :
    S4 n (fun p q r s => F p q r s + G p q r s) = S4 n F + S4 n G := by
  simp only [S4, S3, S2, sum_add_distrib]
theorem S2_congr {n} {F G : ℕ → ℕ → V} (h : ∀ p < n, ∀ q < p, F p q = G p q) : S2 n F = S2 n G :=
  sum_congr rfl fun p hp => sum_congr rfl fun q hq => h p (mem_range.1 hp) q (mem_range.1 hq)
theorem S3_congr {n} {F G : ℕ → ℕ → ℕ → V} (h : ∀ p < n, ∀ q < p, ∀ r < q, F p q r = G p q r) :
    S3 n F = S3 n G := sum_congr rfl fun p hp => S2_congr (h p (mem_range.1 hp))
theorem S4_congr {n} {F G : ℕ → ℕ → ℕ → ℕ → V} (h : ∀ p < n, ∀ q < p, ∀ r < q, ∀ s < r, F p q r s = G p q r s) :
    S4 n F = S4 n G := sum_congr rfl fun p hp => S3_congr (h p (mem_range.1 hp))
theorem S2_le {n} {F G : ℕ → ℕ → ℝ} (h : ∀ p < n, ∀ q < p, F p q ≤ G p q) : S2 n F ≤ S2 n G :=
  sum_le_sum fun p hp => sum_le_sum fun q hq => h p (mem_range.1 hp) q (mem_range.1 hq)
theorem S3_le {n} {F G : ℕ → ℕ → ℕ → ℝ} (h : ∀ p < n, ∀ q < p, ∀ r < q, F p q r ≤ G p q r) :
    S3 n F ≤ S3 n G := sum_le_sum fun p hp => S2_le (h p (mem_range.1 hp))
theorem S4_le {n} {F G : ℕ → ℕ → ℕ → ℕ → ℝ} (h : ∀ p < n, ∀ q < p, ∀ r < q, ∀ s < r, F p q r s ≤ G p q r s) :
    S4 n F ≤ S4 n G := sum_le_sum fun p hp => S3_le (h p (mem_range.1 hp))
theorem S2_mul (n) (a : ℝ) (F : ℕ → ℕ → ℝ) : S2 n (fun p q => a * F p q) = a * S2 n F := by
  simp only [S2, mul_sum]
theorem S3_mul (n) (a : ℝ) (F : ℕ → ℕ → ℕ → ℝ) : S3 n (fun p q r => a * F p q r) = a * S3 n F := by
  simp only [S3, S2, mul_sum]
theorem S4_mul (n) (a : ℝ) (F : ℕ → ℕ → ℕ → ℕ → ℝ) : S4 n (fun p q r s => a * F p q r s) = a * S4 n F := by
  simp only [S4, S3, S2, mul_sum]
@[simp] theorem S2_zero (n) : S2 n (fun _ _ => (0 : V)) = 0 := by simp [S2]
@[simp] theorem S3_zero (n) : S3 n (fun _ _ _ => (0 : V)) = 0 := by simp [S3]
@[simp] theorem S4_zero (n) : S4 n (fun _ _ _ _ => (0 : V)) = 0 := by simp [S4]
theorem S2_sum {ι : Type*} (t : Finset ι) (n) (F : ι → ℕ → ℕ → V) :
    S2 n (fun p q => ∑ i ∈ t, F i p q) = ∑ i ∈ t, S2 n (F i) := by
  induction t using Finset.cons_induction <;> simp [S2_add, *]
theorem S3_sum {ι : Type*} (t : Finset ι) (n) (F : ι → ℕ → ℕ → ℕ → V) :
    S3 n (fun p q r => ∑ i ∈ t, F i p q r) = ∑ i ∈ t, S3 n (F i) := by
  induction t using Finset.cons_induction <;> simp [S3_add, *]
theorem S4_sum {ι : Type*} (t : Finset ι) (n) (F : ι → ℕ → ℕ → ℕ → ℕ → V) :
    S4 n (fun p q r s => ∑ i ∈ t, F i p q r s) = ∑ i ∈ t, S4 n (F i) := by
  induction t using Finset.cons_induction <;> simp [S4_add, *]
theorem S2_comm (n m) (F : ℕ → ℕ → ℕ → ℕ → V) :
    S2 n (fun p q => S2 m fun r s => F p q r s) = S2 m fun r s => S2 n fun p q => F p q r s := by
  conv_lhs => enter [2, p, q]; unfold S2
  --> ⊢ (S2 n fun p q => ∑ p_1 ∈ range m, ∑ q_1 ∈ range p_1, (fun r s => F p q r s) p_1 q_1) = …
  simp only [S2_sum]; /-> ⊢ (∑ x ∈ range m, ∑ i ∈ range x, S2 n fun p q => F p q x i) = S2 m fun r s => S2 n fun p q => F p q r s -/ rfl

theorem sum_cut {m n : ℕ} (h : m ≤ n) {F : ℕ → V} (h0 : ∀ p, m ≤ p → F p = 0) :
    ∑ p ∈ range n, F p = ∑ p ∈ range m, F p :=
  (sum_subset (range_mono h) fun p _ hp => h0 p (by simpa using hp)).symm
theorem S2_cut {m n : ℕ} (h : m ≤ n) {F : ℕ → ℕ → V} (h0 : ∀ p, m ≤ p → ∀ q, F p q = 0) : S2 n F = S2 m F :=
  sum_cut h fun p hp => by simp [h0 p hp]
theorem S3_cut {m n : ℕ} (h : m ≤ n) {F : ℕ → ℕ → ℕ → V} (h0 : ∀ p, m ≤ p → ∀ q r, F p q r = 0) :
    S3 n F = S3 m F := sum_cut h fun p hp => by simp [S2, h0 p hp]
theorem S4_cut {m n : ℕ} (h : m ≤ n) {F : ℕ → ℕ → ℕ → ℕ → V} (h0 : ∀ p, m ≤ p → ∀ q r s, F p q r s = 0) :
    S4 n F = S4 m F := sum_cut h fun p hp => by simp [S3, S2, h0 p hp]

theorem ins2 (n) (F : ℕ → ℕ → V) (h : ∀ p, F p p = 0) :
    ∑ p ∈ range n, ∑ q ∈ range n, F p q = S2 n fun p q => F p q + F q p := by
  induction n with
  --> ⊢ ∑ p ∈ range 0, ∑ q ∈ range 0, F p q = S2 0 fun p q => F p q + F q p
  | zero => simp [S2]
  --> ih : ∑ p ∈ range n, ∑ q ∈ range n, F p q = S2 n fun p q => F p q + F q p
  --> ⊢ ∑ p ∈ range (n + 1), ∑ q ∈ range (n + 1), F p q = S2 (n + 1) fun p q => F p q + F q p
  | succ n ih => simp only [sum_range_succ, sum_add_distrib, ih, S2_succ, h]; /-> ⊢ (S2 n fun p q => F p q + F q p) + ∑ q ∈ range n, F n q + (∑ x ∈ range n, F x n + 0) = (S2 n fun p q => F p q + F q p) + (∑ q ∈ range n, F n q + ∑ x ∈ range n, F x n) -/ abel
theorem ins3 (n) (F : ℕ → ℕ → ℕ → V) (h1 : ∀ p r, F p p r = 0) (h2 : ∀ p q, F p q p = 0) :
    ∑ p ∈ range n, S2 n (F p) = S3 n fun p q r => F p q r + F q p r + F r p q := by
  induction n with
  --> ⊢ ∑ p ∈ range 0, S2 0 (F p) = S3 0 fun p q r => F p q r + F q p r + F r p q
  | zero => simp [S3]
  | succ n ih =>
    --> ih : ∑ p ∈ range n, S2 n (F p) = S3 n fun p q r => F p q r + F q p r + F r p q
    --> ⊢ ∑ p ∈ range (n + 1), S2 (n + 1) (F p) = S3 (n + 1) fun p q r => F p q r + F q p r + F r p q
    simp only [sum_range_succ, sum_add_distrib, ih, S2_succ, S3_succ, h1, sum_const_zero,
      ins2 n (fun p r => F p n r) fun p => h2 p n, S2_add]
    --> ⊢ (S3 n …) + S2 n (F n) + (((S2 n fun p => F p n) + S2 n fun p q => F q n p) + 0) = (S3 n fun p q r => F p q r + F q p r + F r p q) + ((S2 n (F n) + S2 n fun p => F p n) + S2 n fun p q => F q n p)
    abel
theorem ins4 (n) (F : ℕ → ℕ → ℕ → ℕ → V) (h1 : ∀ p r s, F p p r s = 0) (h2 : ∀ p q s, F p q p s = 0)
    (h3 : ∀ p q r, F p q r p = 0) :
    ∑ p ∈ range n, S3 n (F p) = S4 n fun p q r s => F p q r s + F q p r s + F r p q s + F s p q r := by
  induction n with
  --> ⊢ ∑ p ∈ range 0, S3 0 (F p) = S4 0 fun p q r s => F p q r s + F q p r s + F r p q s + F s p q r
  | zero => simp [S4]
  | succ n ih =>
    --> ih : ∑ p ∈ range n, S3 n (F p) = S4 n fun p q r s => F p q r s + F q p r s + F r p q s + F s p q r
    --> ⊢ ∑ p ∈ range (n + 1), S3 (n + 1) (F p) = S4 (n + 1) …
    have : S2 n (F n n) = 0 := by simp [S2, h1]
    simp only [sum_range_succ, sum_add_distrib, ih, S4_succ, S3_succ, this,
      ins3 n (fun p => F p n) (fun p => h2 p n) (fun p => h3 p n), S3_add]
    --> ⊢ (S4 n …) + S3 n (F n) + ((((S3 n fun p => F p n) + S3 n fun p q => F q n p) + S3 n fun p q r => F r n p q) + 0) = (S4 n fun p q r s => F p q r s + F q p r s + F r p q s + F s p q r) + (((S3 n (F n) + S3 n fun p => F p n) + S3 n fun p q => F q n p) + S3 n fun p q r => F r n p q)
    abel
theorem ins22 (n) (F : ℕ → ℕ → ℕ → ℕ → V) (h1 : ∀ p q s, F p q p s = 0) (h2 : ∀ p q r, F p q r p = 0)
    (h3 : ∀ p q s, F p q q s = 0) (h4 : ∀ p q r, F p q r q = 0) :
    S2 n (fun p q => S2 n (F p q)) =
      S4 n fun p q r s => F p q r s + F p r q s + F p s q r + F q r p s + F q s p r + F r s p q := by
  induction n with
  --> ⊢ (S2 0 fun p q => S2 0 (F p q)) = S4 0 …
  | zero => simp [S4, S2]
  | succ n ih =>
    --> ih : (S2 n fun p q => S2 n (F p q)) = S4 n fun p q r s => F p q r s + F p r q s + F p s q r + F q r p s + F q s p r + F r s p q
    --> ⊢ (S2 (n + 1) fun p q => S2 (n + 1) (F p q)) = S4 (n + 1) …
    simp only [S2_succ, S2_add, sum_add_distrib, ih, S4_succ, h1, sum_const_zero, S2_sum,
      ins3 n (F n) (h3 n) (h4 n), ins3 n (fun s p q => F p q n s) (fun p q => h2 p q n) (fun p q => h4 q p n), S3_add]
    abel

structure Anti (c : ℕ → ℕ → ℕ → ℕ → ℝ) : Prop where
  s01 : ∀ p q r s, c q p r s = -c p q r s
  s12 : ∀ p q r s, c p r q s = -c p q r s
  s23 : ∀ p q r s, c p q s r = -c p q r s

variable {c : ℕ → ℕ → ℕ → ℕ → ℝ}
theorem Anti.zero (h : Anti c) : (∀ p r s, c p p r s = 0) ∧ (∀ p q s, c p q p s = 0) ∧ (∀ p q r, c p q r p = 0) ∧
    (∀ p q s, c p q q s = 0) ∧ (∀ p q r, c p q r q = 0) ∧ ∀ p q r, c p q r r = 0 := by
  have a (p r s) : c p p r s = 0 := by linarith [h.s01 p p r s]
  have b (p q s) : c p q q s = 0 := by linarith [h.s12 p q q s]
  have d (p q s) : c p q p s = 0 := by rw [h.s12, a, neg_zero]
  exact ⟨a, d, fun p q r => by rw [h.s23, d, neg_zero], b, fun p q r => by rw [h.s23, b, neg_zero],
    fun p q r => by linarith [h.s23 p q r r]⟩
theorem Anti.c2 (h : Anti c) (p q r s) : c r p q s = c p q r s := by rw [h.s01, h.s12, neg_neg]
theorem Anti.c3 (h : Anti c) (p q r s) : c s p q r = -c p q r s := by rw [h.c2, h.s23]
theorem Anti.sw (h : Anti c) (p q r s) : c r s p q = c p q r s := by rw [h.c3, h.c3, neg_neg]

def w22 (F : ℕ → ℕ → ℕ → ℕ → ℝ) (p q r s : ℕ) : ℝ :=
  F p q r s - F p r q s + F p s q r + F q r p s - F q s p r + F r s p q
def w13 (F : ℕ → ℕ → ℕ → ℕ → ℝ) (p q r s : ℕ) : ℝ := F p q r s - F q p r s + F r p q s - F s p q r

theorem Anti.w22 (h : Anti c) (n) (F : ℕ → ℕ → ℕ → ℕ → ℝ) :
    S2 n (fun p q => S2 n fun r s => F p q r s * c p q r s) = S4 n fun p q r s => w22 F p q r s * c p q r s := by
  rw [ins22] <;> try (intros; simp only [h.zero, mul_zero]; done)
  --> ⊢ (S4 n fun p q r s => F p q r s * c p q r s + F p r q s * c p r q s + F p s q r * c p s q r + F q r p s * c q r p s + F q s p r * c q s p r + F r s p q * c r s p q) = …
  refine S4_congr fun p _ q _ r _ s _ => ?_
  --> p : ℕ;  x✝³ : p < n;  q : ℕ;  x✝² : q < p;  r : ℕ;  x✝¹ : r < q;  s : ℕ;  x✝ : s < r
  --> ⊢ … = BH.w22 F p q r s * c p q r s
  rw [h.sw p q r s, h.sw p r q s, h.sw p s q r, h.s12 p q r s, h.s12 p q s r, h.s23 p q r s, BH.w22]; /-> ⊢ F p q r s * c p q r s + F p r q s * -c p q r s + F p s q r * - -c p q r s + F q r p s * - -c p q r s + F q s p r * -c p q r s + F r s p q * c p q r s = (F p q r s - F p r q s + F p s q r + F q r p s - F q s p r + F r s p q) * c p q r s -/ ring
theorem Anti.w13 (h : Anti c) (n) (F : ℕ → ℕ → ℕ → ℕ → ℝ) :
    ∑ p ∈ range n, S3 n (fun q r s => F p q r s * c p q r s) = S4 n fun p q r s => w13 F p q r s * c p q r s := by
  rw [ins4] <;> try (intros; simp only [h.zero, mul_zero]; done)
  --> ⊢ (S4 n fun p q r s => F p q r s * c p q r s + F q p r s * c q p r s + F r p q s * c r p q s + F s p q r * c s p q r) = …
  refine S4_congr fun p _ q _ r _ s _ => ?_
  --> p : ℕ;  x✝³ : p < n;  q : ℕ;  x✝² : q < p;  r : ℕ;  x✝¹ : r < q;  s : ℕ;  x✝ : s < r
  --> ⊢ … = BH.w13 F p q r s * c p q r s
  rw [h.s01 p q r s, h.c2 p q r s, h.c3 p q r s, BH.w13]; /-> ⊢ F p q r s * c p q r s + F q p r s * -c p q r s + F r p q s * c p q r s + F s p q r * -c p q r s = (F p q r s - F q p r s + F r p q s - F s p q r) * c p q r s -/ ring
theorem Anti.sq (h : Anti c) (n) (β : ℕ → ℝ) :
    ∑ p ∈ range n, β p * ∑ q ∈ range n, ∑ r ∈ range n, ∑ s ∈ range n, c p q r s ^ 2 =
      6 * S4 n fun p q r s => (β p + β q + β r + β s) * c p q r s ^ 2 := by
  have a (p q) : ∑ r ∈ range n, ∑ s ∈ range n, c p q r s ^ 2 = S2 n fun r s => 2 * c p q r s ^ 2 := by
    rw [ins2 _ _ (by simp [h.zero])]
    --> ⊢ (S2 n fun p_1 q_1 => c p q p_1 q_1 ^ 2 + c p q q_1 p_1 ^ 2) = S2 n fun r s => 2 * c p q r s ^ 2
    exact S2_congr fun r _ s _ => by rw [h.s23 p q r s]; /-> r : ℕ;  x✝¹ : r < n;  s : ℕ;  x✝ : s < r  ⊢ c p q r s ^ 2 + (-c p q r s) ^ 2 = 2 * c p q r s ^ 2 -/ ring
  have b (p) : ∑ q ∈ range n, S2 n (fun r s => 2 * c p q r s ^ 2) = S3 n fun q r s => 6 * c p q r s ^ 2 := by
    rw [ins3 _ _ (by simp [h.zero]) (by simp [h.zero])]
    --> ⊢ (S3 n fun p_1 q r => 2 * c p p_1 q r ^ 2 + 2 * c p q p_1 r ^ 2 + 2 * c p r p_1 q ^ 2) = S3 n fun q r s => 6 * c p q r s ^ 2
    exact S3_congr fun q _ r _ s _ => by rw [h.s12 p q r s, h.s12 p q s r, h.s23 p q r s]; /-> q : ℕ;  x✝² : q < n;  r : ℕ;  x✝¹ : r < q;  s : ℕ;  x✝ : s < r  ⊢ 2 * c p q r s ^ 2 + 2 * (-c p q r s) ^ 2 + 2 * (- -c p q r s) ^ 2 = 6 * c p q r s ^ 2 -/ ring
  simp only [a, b, ← S3_mul, ← S4_mul]
  --> ⊢ (∑ x ∈ range n, S3 n fun p q r => β x * (6 * c x p q r ^ 2)) = S4 n fun p q r s => 6 * ((β p + β q + β r + β s) * c p q r s ^ 2)
  rw [ins4 _ _ (by simp [h.zero]) (by simp [h.zero]) (by simp [h.zero])]
  --> ⊢ (S4 n fun p q r s => β p * (6 * c p q r s ^ 2) + β q * (6 * c q p r s ^ 2) + β r * (6 * c r p q s ^ 2) + β s * (6 * c s p q r ^ 2)) = …
  exact S4_congr fun p _ q _ r _ s _ => by rw [h.s01 p q r s, h.c2 p q r s, h.c3 p q r s]; /-> p : ℕ;  x✝³ : p < n;  q : ℕ;  x✝² : q < p;  r : ℕ;  x✝¹ : r < q;  s : ℕ;  x✝ : s < r  ⊢ β p * (6 * c p q r s ^ 2) + β q * (6 * (-c p q r s) ^ 2) + β r * (6 * c p q r s ^ 2) + β s * (6 * (-c p q r s) ^ 2) = … -/ ring

/-- The zeroth-order form on `n` modes. -/
def HB (β : ℕ → ℝ) (lam : ℝ) (M0 nY : ℕ) (Y : ℕ → ℕ → ℕ → ℝ) (n : ℕ) (c d : ℕ → ℕ → ℕ → ℕ → ℝ) : ℝ :=
  S4 n (fun p q r s => (β p + β q + β r + β s - lam) * (c p q r s * d p q r s)) +
    S2 n fun r s => ∑ y ∈ range nY, S2 M0 (fun p q => Y y p q * c p q r s) * S2 M0 (fun p q => Y y p q * d p q r s)

theorem slot_sum {α : Type*} [DecidableEq α] (A : Finset α) (n : ℕ) (slot : α → ℕ) (xs : ℕ → α) (F : α → V)
    (h : ∀ x ∈ A, F x ≠ 0 → slot x < n ∧ xs (slot x) = x) :
    ∑ x ∈ A, F x = ∑ i ∈ range n, if xs i ∈ A ∧ slot (xs i) = i then F (xs i) else 0 := by
  refine sum_bij_ne_zero (fun x _ _ => slot x) (fun x a b => mem_range.2 (h x a b).1) ?_ ?_ ?_
  --> ⊢ ∀ a₁ ∈ A, F a₁ ≠ 0 → ∀ a₂ ∈ A, F a₂ ≠ 0 → slot a₁ = slot a₂ → a₁ = a₂
  · intro x a b y c d e
    --> x : α;  a : x ∈ A;  b : F x ≠ 0;  y : α;  c : y ∈ A;  d : F y ≠ 0;  e : slot x = slot y  ⊢ x = y
    rw [← (h x a b).2, ← (h y c d).2, e]
  --> ⊢ ∀ b ∈ range n, (if xs b ∈ A ∧ slot (xs b) = b then F (xs b) else 0) ≠ 0 → ∃ a, ∃ (_ : a ∈ A) (_ : F a ≠ 0), slot a = b
  · intro i _ hi
    --> i : ℕ;  a✝ : i ∈ range n;  hi : (if xs i ∈ A ∧ slot (xs i) = i then F (xs i) else 0) ≠ 0
    --> ⊢ ∃ a, ∃ (_ : a ∈ A) (_ : F a ≠ 0), slot a = i
    split_ifs at hi with k
    --> k : xs i ∈ A ∧ slot (xs i) = i;  hi : F (xs i) ≠ 0
    · exact ⟨xs i, k.1, hi, k.2⟩
    --> k : ¬(xs i ∈ A ∧ slot (xs i) = i);  hi : 0 ≠ 0
    · exact absurd rfl hi
  --> ⊢ ∀ a ∈ A, F a ≠ 0 → F a = if xs (slot a) ∈ A ∧ slot (xs (slot a)) = slot a then F (xs (slot a)) else 0
  · intro x a b
    --> x : α;  a : x ∈ A;  b : F x ≠ 0
    --> ⊢ F x = if xs (slot x) ∈ A ∧ slot (xs (slot x)) = slot x then F (xs (slot x)) else 0
    simp [(h x a b).2, a]

end
end BH
end

-- Module Fun
section
namespace BH
open MeasureTheory Finset Real QM Numerics
noncomputable section
section bil
variable {V W : Type*} [AddCommGroup V] [Module ℝ V] [AddCommGroup W] [Module ℝ W]
def lc (n : ℕ) (x : ℕ → ℝ) (g : ℕ → V) : V := ∑ i ∈ range n, x i • g i
theorem map_lc (L : V →ₗ[ℝ] W) (n x g) : L (lc n x g) = lc n x fun i => L (g i) := by simp [lc]
theorem lin_lc (L : V →ₗ[ℝ] ℝ) (n x g) : L (lc n x g) = ∑ i ∈ range n, x i * L (g i) := by simp [lc]
theorem lc_left (B : V →ₗ[ℝ] W →ₗ[ℝ] ℝ) (n x g w) : B (lc n x g) w = ∑ i ∈ range n, x i * B (g i) w := by simp [lc]
theorem bil_lc (B : V →ₗ[ℝ] W →ₗ[ℝ] ℝ) (n x g m y h) :
    B (lc n x g) (lc m y h) = ∑ i ∈ range n, ∑ j ∈ range m, x i * B (g i) (h j) * y j := by
  rw [lc_left]; simp only [lin_lc, mul_sum]
  --> ⊢ ∑ x_1 ∈ range n, ∑ i ∈ range m, x x_1 * (y i * (B (g x_1)) (h i)) = …
  exact sum_congr rfl fun _ _ => sum_congr rfl fun _ _ => by ring
theorem map_S2 (L : V →ₗ[ℝ] W) (n) (F : ℕ → ℕ → V) : L (S2 n F) = S2 n fun p q => L (F p q) := by simp [S2]
theorem S2_left (B : V →ₗ[ℝ] W →ₗ[ℝ] ℝ) (n) (F : ℕ → ℕ → V) (w) : B (S2 n F) w = S2 n fun p q => B (F p q) w := by simp [S2]
structure Pos (B : V →ₗ[ℝ] V →ₗ[ℝ] ℝ) : Prop where
  comm : ∀ a b, B a b = B b a
  pos : ∀ a, 0 ≤ B a a
def Below (B : V →ₗ[ℝ] V →ₗ[ℝ] ℝ) (n : ℕ) (g : ℕ → V) (t : ℝ) : Prop :=
  psd n fun i j => (if i = j then t else 0) - B (g i) (g j)
theorem quad_dsub (n : ℕ) (t x : ℕ → ℝ) (A : ℕ → ℕ → ℝ) :
    ∑ i ∈ range n, ∑ j ∈ range n, x i * ((if i = j then t i else 0) - A i j) * x j =
    ∑ i ∈ range n, t i * x i ^ 2 - ∑ i ∈ range n, ∑ j ∈ range n, x i * A i j * x j := by
  simp only [mul_sub, sub_mul, sum_sub_distrib]
  --> ⊢ ∑ x_1 ∈ range n, ∑ x_2 ∈ range n, (x x_1 * if x_1 = x_2 then t x_1 else 0) * x x_2 - ∑ x_1 ∈ range n, ∑ x_2 ∈ range n, x x_1 * A x_1 x_2 * x x_2 = …
  congr 1
  --> ⊢ … = ∑ i ∈ range n, t i * x i ^ 2
  refine sum_congr rfl fun i hi => ?_
  --> i : ℕ;  hi : i ∈ range n
  --> ⊢ ∑ x_1 ∈ range n, (x i * if i = x_1 then t i else 0) * x x_1 = t i * x i ^ 2
  simp [mem_range.1 hi]; /-> ⊢ x i * t i * x i = t i * x i ^ 2 -/ ring
theorem Below.le {B : V →ₗ[ℝ] V →ₗ[ℝ] ℝ} {n g t} (h : Below B n g t) (x) :
    B (lc n x g) (lc n x g) ≤ t * ∑ i ∈ range n, x i ^ 2 := by
  have := h x
  rw [quad_dsub n (fun _ => t)] at this
  --> this : 0 ≤ ∑ i ∈ range n, t * x i ^ 2 - ∑ i ∈ range n, ∑ j ∈ range n, x i * (B (g i)) (g j) * x j
  rw [bil_lc, mul_sum]; /-> ⊢ ∑ i ∈ range n, ∑ j ∈ range n, x i * (B (g i)) (g j) * x j ≤ ∑ i ∈ range n, t * x i ^ 2 -/ linarith
theorem Below.bessel {B : V →ₗ[ℝ] V →ₗ[ℝ] ℝ} {n g} (h : Below B n g 1) (hB : ∀ a b, B a b = B b a) (f) :
    B (f - lc n (fun i => B (g i) f) g) (f - lc n (fun i => B (g i) f) g) ≤ B f f - ∑ i ∈ range n, B (g i) f ^ 2 := by
  have := h.le fun i => B (g i) f
  --> this : (B (lc n (fun i => (B (g i)) f) g)) (lc n (fun i => (B (g i)) f) g) ≤ 1 * ∑ i ∈ range n, (B (g i)) f ^ 2
  simp only [map_sub, LinearMap.sub_apply]
  --> ⊢ (B f) f - (B (lc n (fun i => (B (g i)) f) g)) f - ((B f) (lc n (fun i => (B (g i)) f) g) - (B (lc n (fun i => (B (g i)) f) g)) (lc n (fun i => (B (g i)) f) g)) ≤ …
  rw [hB f (lc _ _ _), lc_left B _ _ _ f]
  --> ⊢ (B f) f - ∑ i ∈ range n, (B (g i)) f * (B (g i)) f - (∑ i ∈ range n, (B (g i)) f * (B (g i)) f - …) ≤ …
  simp only [← sq]; /-> ⊢ (B f) f - ∑ x ∈ range n, (B (g x)) f ^ 2 - (∑ x ∈ range n, (B (g x)) f ^ 2 - …) ≤ (B f) f - ∑ x ∈ range n, (B (g x)) f ^ 2 -/ linarith
theorem Below.trace {B : V →ₗ[ℝ] V →ₗ[ℝ] ℝ} {C : W →ₗ[ℝ] W →ₗ[ℝ] ℝ} {n g t} (h : Below B n g t) (hC : Pos C) (v : ℕ → W) :
    ∑ i ∈ range n, ∑ j ∈ range n, B (g i) (g j) * C (v i) (v j) ≤ t * ∑ i ∈ range n, C (v i) (v i) := by
  have := psd_trace (B := fun i j => C (v i) (v j)) h (fun x => by rw [← bil_lc]; exact hC.pos _) (fun _ _ _ _ => hC.comm _ _)
  --> this : 0 ≤ ∑ i ∈ range n, ∑ j ∈ range n, ((if i = j then t else 0) - (B (g i)) (g j)) * (C (v i)) (v j)
  simp only [sub_mul, sum_sub_distrib, sub_nonneg] at this
  --> this : ∑ x ∈ range n, ∑ x_1 ∈ range n, (B (g x)) (g x_1) * (C (v x)) (v x_1) ≤ ∑ x ∈ range n, ∑ x_1 ∈ range n, (if x = x_1 then t else 0) * (C (v x)) (v x_1)
  refine this.trans (le_of_eq ?_)
  --> ⊢ ∑ x ∈ range n, ∑ x_1 ∈ range n, (if x = x_1 then t else 0) * (C (v x)) (v x_1) = t * ∑ i ∈ range n, (C (v i)) (v i)
  rw [mul_sum]
  --> ⊢ … = ∑ i ∈ range n, t * (C (v i)) (v i)
  exact sum_congr rfl fun i hi => by simp [mem_range.1 hi]
end bil
section rp
variable {E F : Type} [NormedAddCommGroup E] [NormedSpace ℝ E] [MeasureSpace E] [BorelSpace E]
  [NormedAddCommGroup F] [NormedSpace ℝ F] [MeasureSpace F] [BorelSpace F]
variable (E) in
def RPs : Submodule ℝ (E → ℝ) where
  carrier := {f | Rapid f}
  add_mem' := fun h g => Rapid.add h g
  zero_mem' := Rapid.zero
  smul_mem' := fun c f h => by have h : Rapid f := h; show Rapid fun x => c * f x; fun_prop
variable (E) in
def RP : Type := RPs E
instance : AddCommGroup (RP E) := inferInstanceAs (AddCommGroup (RPs E))
instance : Module ℝ (RP E) := inferInstanceAs (Module ℝ (RPs E))
def RP.f (a : RP E) : E → ℝ := a.1
def RP.of (f : E → ℝ) (h : Rapid f) : RP E := ⟨f, h⟩
@[simp] theorem RP.of_f (f : E → ℝ) (h) : (RP.of f h).f = f := rfl
theorem RP.r (a : RP E) : Rapid a.f := a.2
@[ext] theorem RP.ext {a b : RP E} (h : ∀ x, a.f x = b.f x) : a = b := Subtype.ext (funext h)
@[simp] theorem RP.add_f (a b : RP E) (x) : (a + b).f x = a.f x + b.f x := rfl
@[simp] theorem RP.sub_f (a b : RP E) (x) : (a - b).f x = a.f x - b.f x := rfl
@[simp] theorem RP.neg_f (a : RP E) (x) : (-a).f x = -a.f x := rfl
@[simp] theorem RP.zero_f (x) : (0 : RP E).f x = 0 := rfl
@[simp] theorem RP.smul_f (c : ℝ) (a : RP E) (x) : (c • a).f x = c * a.f x := rfl
@[simp] theorem RP.sum_f {ι} (s : Finset ι) (a : ι → RP E) (x) : (∑ i ∈ s, a i).f x = ∑ i ∈ s, (a i).f x := by
  classical
  induction s using Finset.induction_on with
  --> ⊢ (∑ i ∈ ∅, a i).f x = ∑ i ∈ ∅, (a i).f x
  | empty => simp
  --> i : ι;  h : i ∉ s;  ih : (∑ i ∈ s, a i).f x = ∑ i ∈ s, (a i).f x
  --> ⊢ (∑ i ∈ insert i s, a i).f x = ∑ i ∈ insert i s, (a i).f x
  | insert i s h ih => simp [sum_insert h, ih]
variable [FiniteDimensional ℝ E] [FiniteDimensional ℝ F]
def ten : RP E →ₗ[ℝ] RP F →ₗ[ℝ] RP (E × F) :=
  LinearMap.mk₂ ℝ (fun a b => RP.of (fun x => a.f x.1 * b.f x.2) (a.r.tensor b.r))
    (by intros; ext; simp; ring) (by intros; ext; simp; ring) (by intros; ext; simp; ring) (by intros; ext; simp; /-> c✝ : ℝ;  m✝ : RP E;  n✝ : RP F;  x✝ : E × F  ⊢ m✝.f x✝.1 * (c✝ * n✝.f x✝.2) = c✝ * (m✝.f x✝.1 * n✝.f x✝.2) -/ ring)
@[simp] theorem ten_f (a : RP E) (b : RP F) (x) : (ten a b).f x = a.f x.1 * b.f x.2 := rfl
variable [(volume : Measure E).IsAddHaarMeasure] [(volume : Measure F).IsAddHaarMeasure]
instance haarProd : (volume : Measure (E × F)).IsAddHaarMeasure := Measure.prod.instIsAddHaarMeasure _ _
theorem RP.wint {V : E → ℝ} (hV : Weight V) (a b : RP E) : Integrable fun x => V x * (a.f x * b.f x) :=
  (hV.mul_rapid (a.r.mul_slow b.r.slow)).integrable
theorem RP.int (a b : RP E) : Integrable fun x => a.f x * b.f x := (a.r.mul_slow b.r.slow).integrable
def wp (V : E → ℝ) (hV : Weight V) : RP E →ₗ[ℝ] RP E →ₗ[ℝ] ℝ :=
  LinearMap.mk₂ ℝ (fun a b => ∫ x, V x * (a.f x * b.f x))
    (fun a b c => by rw [← integral_add (RP.wint hV _ _) (RP.wint hV _ _)]; congr 1; ext; simp only [RP.add_f]; /-> x✝ : E  ⊢ V x✝ * ((a.f x✝ + b.f x✝) * c.f x✝) = V x✝ * (a.f x✝ * c.f x✝) + V x✝ * (b.f x✝ * c.f x✝) -/ ring)
    (fun a b c => by rw [smul_eq_mul, ← integral_const_mul]; congr 1; ext; simp only [RP.smul_f]; /-> x✝ : E  ⊢ V x✝ * (a * b.f x✝ * c.f x✝) = a * (V x✝ * (b.f x✝ * c.f x✝)) -/ ring)
    (fun a b c => by rw [← integral_add (RP.wint hV _ _) (RP.wint hV _ _)]; congr 1; ext; simp only [RP.add_f]; /-> x✝ : E  ⊢ V x✝ * (a.f x✝ * (b.f x✝ + c.f x✝)) = V x✝ * (a.f x✝ * b.f x✝) + V x✝ * (a.f x✝ * c.f x✝) -/ ring)
    (fun a b c => by rw [smul_eq_mul, ← integral_const_mul]; congr 1; ext; simp only [RP.smul_f]; /-> x✝ : E  ⊢ V x✝ * (b.f x✝ * (a * c.f x✝)) = a * (V x✝ * (b.f x✝ * c.f x✝)) -/ ring)
theorem wp_eq (V : E → ℝ) (hV a b) : wp V hV a b = ∫ x, V x * (a.f x * b.f x) := rfl
theorem wp_pos {V : E → ℝ} (hV) (h : ∀ x, 0 ≤ V x) : Pos (wp V hV) :=
  ⟨fun a b => by simp only [wp_eq, mul_comm], fun a => integral_nonneg fun x => mul_nonneg (h x) (mul_self_nonneg _)⟩
def ip : RP E →ₗ[ℝ] RP E →ₗ[ℝ] ℝ := wp (fun _ => 1) (by fun_prop)
theorem ip_eq (a b : RP E) : ip a b = ∫ x, a.f x * b.f x := by simp [ip, wp_eq]
theorem ip_pos : Pos (ip (E := E)) := wp_pos _ fun _ => zero_le_one
theorem ip_comm (a b : RP E) : ip a b = ip b a := ip_pos.comm a b
theorem wp_ten (V : E → ℝ) (hV hV') (a c : RP E) (b d : RP F) :
    wp (fun x : E × F => V x.1) hV' (ten a b) (ten c d) = wp V hV a c * ip b d := by
  rw [wp_eq, wp_eq, ip_eq, ← integral_prod_mul]
  --> ⊢ ∫ (x : E × F), V x.1 * (((ten a) b).f x * ((ten c) d).f x) = ∫ (z : E × F), V z.1 * (a.f z.1 * c.f z.1) * (b.f z.2 * d.f z.2) ∂volume.prod volume
  congr 1; ext; simp only [ten_f]; /-> x✝ : E × F  ⊢ V x✝.1 * (a.f x✝.1 * b.f x✝.2 * (c.f x✝.1 * d.f x✝.2)) = V x✝.1 * (a.f x✝.1 * c.f x✝.1) * (b.f x✝.2 * d.f x✝.2) -/ ring
theorem ip_ten (a c : RP E) (b d : RP F) : ip (ten a b) (ten c d) = ip a c * ip b d := wp_ten (fun _ => 1) _ _ a c b d
theorem con_rapid (a : RP E) (P : RP (E × F)) : Rapid fun z => ∫ y, a.f y * P.f (y, z) := by
  refine ⟨(StronglyMeasurable.integral_prod_left' (f := fun p : E × F => a.f p.1 * P.f p)
    ((a.r.measurable.comp measurable_fst).mul P.r.measurable).stronglyMeasurable).measurable, fun n => ?_⟩
  --> n : ℕ  ⊢ ∃ C, ∀ (x : F), (1 + ‖x‖) ^ n * |∫ (y : E), a.f y * P.f (y, x)| ≤ C
  obtain ⟨C, hC⟩ := P.r.decay n
  --> C : ℝ;  hC : ∀ (x : E × F), (1 + ‖x‖) ^ n * |P.f x| ≤ C
  refine ⟨∫ y, |a.f y| * C, fun z => ?_⟩
  --> z : F  ⊢ (1 + ‖z‖) ^ n * |∫ (y : E), a.f y * P.f (y, z)| ≤ ∫ (y : E), |a.f y| * C
  refine (mul_le_mul_of_nonneg_left abs_integral_le_integral_abs (by positivity)).trans ?_
  --> ⊢ (1 + ‖z‖) ^ n * ∫ (a_1 : E), |a.f a_1 * P.f (a_1, z)| ≤ ∫ (y : E), |a.f y| * C
  rw [← integral_const_mul]
  --> ⊢ ∫ (a_1 : E), (1 + ‖z‖) ^ n * |a.f a_1 * P.f (a_1, z)| ≤ ∫ (y : E), |a.f y| * C
  refine integral_mono_of_nonneg (.of_forall fun y => by simp only [Pi.zero_apply]; positivity) (a.r.integrable.abs.mul_const C) (.of_forall fun y => ?_)
  --> y : E  ⊢ (fun a_1 => (1 + ‖z‖) ^ n * |a.f a_1 * P.f (a_1, z)|) y ≤ (fun y => |a.f y| * C) y
  simp only [abs_mul]
  --> ⊢ (1 + ‖z‖) ^ n * (|a.f y| * |P.f (y, z)|) ≤ |a.f y| * C
  rw [mul_left_comm]
  --> ⊢ |a.f y| * ((1 + ‖z‖) ^ n * |P.f (y, z)|) ≤ |a.f y| * C
  refine mul_le_mul_of_nonneg_left (le_trans ?_ (hC (y, z))) (abs_nonneg _)
  --> ⊢ (1 + ‖z‖) ^ n * |P.f (y, z)| ≤ (1 + ‖(y, z)‖) ^ n * |P.f (y, z)|
  gcongr
  --> ⊢ ‖z‖ ≤ ‖(y, z)‖
  exact norm_snd_le (y, z)
def con (a : RP E) (P : RP (E × F)) : RP F := RP.of _ (con_rapid a P)
theorem ip_con (a : RP E) (P : RP (E × F)) (g : RP F) : ip g (con a P) = ip (ten a g) P := by
  rw [ip_eq, ip_eq]
  --> ⊢ ∫ (x : F), g.f x * (con a P).f x = ∫ (x : E × F), ((ten a) g).f x * P.f x
  refine Eq.trans ?_ (integral_prod_symm _ (RP.int (ten a g) P)).symm
  --> ⊢ ∫ (x : F), g.f x * (con a P).f x = ∫ (y : F) (x : E), ((ten a) g).f (x, y) * P.f (x, y)
  congr 1; ext z
  --> z : F  ⊢ g.f z * (con a P).f z = ∫ (x : E), ((ten a) g).f (x, z) * P.f (x, z)
  simp only [con, RP.of_f, ten_f, ← integral_const_mul]
  --> ⊢ ∫ (a_1 : E), g.f z * (a.f a_1 * P.f (a_1, z)) = ∫ (x : E), a.f x * g.f z * P.f (x, z)
  congr 1; ext; /-> x✝ : E  ⊢ g.f z * (a.f x✝ * P.f (x✝, z)) = a.f x✝ * g.f z * P.f (x✝, z) -/ ring
def Frame {ι : Type} (e : ι → RP E) : Prop := Parseval volume fun i => (e i).f
theorem Frame.ten {ι κ : Type} [Countable ι] {e : ι → RP E} {d : κ → RP F} (he : Frame e) (hd : Frame d) :
    Frame fun m : ι × κ => BH.ten (e m.1) (d m.2) := Modes.parseval_prod he hd
theorem Frame.sum {ι : Type} {e : ι → RP E} (he : Frame e) (a : RP E) : HasSum (fun i => ip (e i) a ^ 2) (ip a a) := by
  simpa only [ip_eq, sq] using Parseval.hasSum he a.f a.r.memLp
theorem root_mat {M : ℕ} (G : Matrix (Fin M) (Fin M) ℝ) (h : (1 - G).PosSemidef) :
    ∃ X : Matrix (Fin M) (Fin M) ℝ, ∀ d, X.mulVec d ⬝ᵥ G.mulVec (X.mulVec d) = 2 * (X.mulVec d ⬝ᵥ d) - d ⬝ᵥ d := by
  open scoped MatrixOrder in
  obtain ⟨S, hS, hSS⟩ : ∃ S : Matrix (Fin M) (Fin M) ℝ, S.PosSemidef ∧ S * S = 1 - G :=
    ⟨CFC.sqrt (1 - G), Matrix.nonneg_iff_posSemidef.mp (CFC.sqrt_nonneg (1 - G)), CFC.sqrt_mul_sqrt_self _ h.nonneg⟩
  have hu : IsUnit (1 + S) := (Matrix.PosDef.one.add_posSemidef hS).isUnit
  obtain ⟨X, hX⟩ := hu.exists_right_inv
  --> X : Matrix (Fin M) (Fin M) ℝ;  hX : (1 + S) * X = 1
  refine ⟨X, fun d => ?_⟩
  --> d : Fin M → ℝ
  have hd : d = X.mulVec d + S.mulVec (X.mulVec d) := by
    have := congrArg (·.mulVec d) hX
    --> this : ((1 + S) * X).mulVec d = Matrix.mulVec 1 d
    simpa only [← Matrix.mulVec_mulVec, Matrix.add_mulVec, Matrix.one_mulVec] using this.symm
  generalize X.mulVec d = x at hd ⊢
  --> x : Fin M → ℝ;  hd : d = x + S.mulVec x  ⊢ x ⬝ᵥ G.mulVec x = 2 * x ⬝ᵥ d - d ⬝ᵥ d
  have hG : G = 1 - S * S := by rw [hSS]; /-> ⊢ G = 1 - (1 - G) -/ abel
  have hT : S.transpose = S := by simpa using hS.isHermitian.eq
  have : x ⬝ᵥ S.mulVec (S.mulVec x) = S.mulVec x ⬝ᵥ S.mulVec x := by
    rw [Matrix.dotProduct_mulVec, ← Matrix.mulVec_transpose, hT]
  rw [hd, hG]
  --> ⊢ x ⬝ᵥ (1 - S * S).mulVec x = 2 * x ⬝ᵥ (x + S.mulVec x) - (x + S.mulVec x) ⬝ᵥ (x + S.mulVec x)
  simp only [Matrix.sub_mulVec, Matrix.one_mulVec, ← Matrix.mulVec_mulVec, dotProduct_sub, dotProduct_add, add_dotProduct, this, dotProduct_comm (S.mulVec x) x]
  --> ⊢ x ⬝ᵥ x - S.mulVec x ⬝ᵥ S.mulVec x = 2 * (x ⬝ᵥ x + x ⬝ᵥ S.mulVec x) - (x ⬝ᵥ x + x ⬝ᵥ S.mulVec x + (x ⬝ᵥ S.mulVec x + S.mulVec x ⬝ᵥ S.mulVec x))
  ring
theorem Frame.extend {e : ℕ → RP E} (he : Frame e) {M : ℕ} {φ : ℕ → RP E} (h : Below ip M φ 1) :
    ∃ d : ℕ → RP E, Frame d ∧ ∀ p < M, d p = φ p := by
  classical
  obtain ⟨X, hX⟩ := root_mat (Matrix.of fun i j : Fin M => ip (φ i) (φ j)) (by
    --> ⊢ (1 - Matrix.of fun i j => (ip (φ ↑i)) (φ ↑j)).PosSemidef
    refine .of_dotProduct_mulVec_nonneg ?_ fun x => ?_
    --> ⊢ (1 - Matrix.of fun i j => (ip (φ ↑i)) (φ ↑j)).IsHermitian
    · ext i j; /-> i j : Fin M  ⊢ ….conjTranspose i j = (1 - Matrix.of fun i j => (ip (φ ↑i)) (φ ↑j)) i j -/ simp [Matrix.one_apply, eq_comm, ip_comm]
    --> x : Fin M → ℝ  ⊢ 0 ≤ star x ⬝ᵥ (1 - Matrix.of fun i j => (ip (φ ↑i)) (φ ↑j)).mulVec x
    · have := h fun i => if h : i < M then x ⟨i, h⟩ else 0
      --> this : 0 ≤ ∑ i ∈ range M, ∑ j ∈ range M, (if h : i < M then x ⟨i, h⟩ else 0) * (fun i j => (if i = j then 1 else 0) - (ip (φ i)) (φ j)) i j * if h : j < M then x ⟨j, h⟩ else 0
      simp only [sum_range, Fin.is_lt, dite_true, Fin.val_inj] at this
      --> this : 0 ≤ ∑ x_1, ∑ x_2, x ⟨↑x_1, ⋯⟩ * ((if x_1 = x_2 then 1 else 0) - (ip (φ ↑x_1)) (φ ↑x_2)) * x ⟨↑x_2, ⋯⟩
      simpa only [dotProduct, Matrix.mulVec, mul_sum, star_trivial, Matrix.sub_apply, Matrix.one_apply, Matrix.of_apply, mul_assoc] using this)
  --> X : Matrix (Fin M) (Fin M) ℝ
  --> hX : ∀ (d : Fin M → ℝ), X.mulVec d ⬝ᵥ (Matrix.of fun i j => (ip (φ ↑i)) (φ ↑j)).mulVec (X.mulVec d) = 2 * X.mulVec d ⬝ᵥ d - d ⬝ᵥ d
  let t (i : ℕ) : RP E := e i - ∑ p : Fin M, ∑ q : Fin M, (ip (e i) (φ p) * X p q) • φ q
  refine ⟨fun p => if p < M then φ p else t (p - M), ⟨fun _ => (RP.r _).memLp, fun f hf => ?_⟩, fun p hp => if_pos hp⟩
  --> f : E → ℝ;  hf : MemLp f 2 volume
  --> ⊢ HasSum (fun m => (∫ (x : E), ((fun p => if p < M then φ p else t (p - M)) m).f x * f x) ^ 2) (∫ (x : E), f x ^ 2)
  have hi (a : RP E) : Integrable fun x => a.f x * f x := a.r.memLp.integrable_mul hf
  let L : RP E →ₗ[ℝ] ℝ := ⟨⟨fun a => ∫ x, a.f x * f x, fun a b => by simp only [RP.add_f, add_mul, integral_add (hi _) (hi _)]⟩,
    fun c a => by simp [mul_assoc, integral_const_mul]⟩
  have hL (a : RP E) : ∫ x, a.f x * f x = L a := rfl
  clear_value L
  simp only [hL]
  --> ⊢ HasSum (fun m => L (if m < M then φ m else t (m - M)) ^ 2) (∫ (x : E), f x ^ 2)
  rw [← hasSum_nat_add_iff' M]
  --> ⊢ HasSum (fun n => L (if n + M < M then φ (n + M) else t (n + M - M)) ^ 2) ((∫ (x : E), f x ^ 2) - ∑ i ∈ range M, L (if i < M then φ i else t (i - M)) ^ 2)
  have hx := hX fun q => L (φ q)
  --> hx : (X.mulVec fun q => L (φ ↑q)) ⬝ᵥ (Matrix.of fun i j => (ip (φ ↑i)) (φ ↑j)).mulVec (X.mulVec fun q => L (φ ↑q)) = (2 * (X.mulVec fun q => L (φ ↑q)) ⬝ᵥ fun q => L (φ ↑q)) - (fun q => L (φ ↑q)) ⬝ᵥ fun q => L (φ ↑q)
  set x := X.mulVec fun q => L (φ q) with hxd
  obtain ⟨u, hu⟩ : ∃ u : RP E, u = ∑ p : Fin M, x p • φ p := ⟨_, rfl⟩
  have cv {a b : ℕ → ℝ} {s t : ℝ} (h : HasSum a s) (h1 : b = a) (h2 : t = s) : HasSum b t := h1 ▸ h2 ▸ h
  refine cv (Parseval.hasSum he (fun y => f y - u.f y) (hf.sub u.r.memLp)) ?_ ?_
  --> ⊢ … = fun m => (∫ (x : E), (e m).f x * (f x - u.f x)) ^ 2
  · ext i
    --> i : ℕ
    --> ⊢ L (if i + M < M then φ (i + M) else t (i + M - M)) ^ 2 = (∫ (x : E), (e i).f x * (f x - u.f x)) ^ 2
    simp only [mul_sub, integral_sub (hi _) (RP.int _ _), hL, ← ip_eq]
    --> ⊢ L (if i + M < M then φ (i + M) else t (i + M - M)) ^ 2 = (L (e i) - (ip (e i)) u) ^ 2
    simp only [show ¬ i + M < M by omega, if_false, Nat.add_sub_cancel, t, hu, map_sub, map_sum, map_smul, smul_eq_mul, hxd, Matrix.mulVec, dotProduct, sum_mul]
    --> ⊢ (L (e i) - ∑ x, ∑ x_1, (ip (e i)) (φ ↑x) * X x x_1 * L (φ ↑x_1)) ^ 2 = (L (e i) - ∑ x, ∑ i_1, X x i_1 * L (φ ↑i_1) * (ip (e i)) (φ ↑x)) ^ 2
    congr 2
    --> ⊢ ∑ x, ∑ x_1, (ip (e i)) (φ ↑x) * X x x_1 * L (φ ↑x_1) = ∑ x, ∑ i_1, X x i_1 * L (φ ↑i_1) * (ip (e i)) (φ ↑x)
    exact sum_congr rfl fun _ _ => sum_congr rfl fun _ _ => by ring
  --> ⊢ (∫ (x : E), f x ^ 2) - ∑ i ∈ range M, L (if i < M then φ i else t (i - M)) ^ 2 = ∫ (x : E), (f x - u.f x) ^ 2
  · have e1 : ∫ y, (f y - u.f y) ^ 2 = (∫ y, f y ^ 2) - 2 * L u + ip u u := by
      rw [← hL, ip_eq, ← integral_const_mul, ← integral_sub hf.integrable_sq ((hi _).const_mul _), ← integral_add _ (RP.int _ _)]
      --> ⊢ ∫ (y : E), (f y - u.f y) ^ 2 = ∫ (a : E), f a ^ 2 - 2 * (u.f a * f a) + u.f a * u.f a
      · congr 1; ext; /-> x✝ : E  ⊢ (f x✝ - u.f x✝) ^ 2 = f x✝ ^ 2 - 2 * (u.f x✝ * f x✝) + u.f x✝ * u.f x✝ -/ ring
      --> ⊢ Integrable (fun a => f a ^ 2 - 2 * (u.f a * f a)) volume
      · exact hf.integrable_sq.sub ((hi _).const_mul _)
    have e2 : ip u u = x ⬝ᵥ (Matrix.of fun i j : Fin M => ip (φ i) (φ j)).mulVec x := by
      simp only [hu, map_sum, map_smul, LinearMap.sum_apply, LinearMap.smul_apply, smul_eq_mul, dotProduct, Matrix.mulVec, Matrix.of_apply]
      --> ⊢ ∑ x_1, x x_1 * ∑ x_2, x x_2 * (ip (φ ↑x_2)) (φ ↑x_1) = ∑ i, x i * ∑ i_1, (ip (φ ↑i)) (φ ↑i_1) * x i_1
      exact sum_congr rfl fun _ _ => congrArg _ (sum_congr rfl fun _ _ => by rw [ip_comm, mul_comm])
    rw [e1, e2, hx]
    --> ⊢ … = (∫ (y : E), f y ^ 2) - 2 * L u + ((2 * x ⬝ᵥ fun q => L (φ ↑q)) - (fun q => L (φ ↑q)) ⬝ᵥ fun q => L (φ ↑q))
    simp only [hu, map_sum, map_smul, smul_eq_mul, dotProduct, sum_range, Fin.is_lt, if_true, sq]
    --> ⊢ (∫ (x : E), f x * f x) - ∑ x, L (φ ↑x) * L (φ ↑x) = (∫ (x : E), f x * f x) - 2 * ∑ x_1, x x_1 * L (φ ↑x_1) + (2 * ∑ x_1, x x_1 * L (φ ↑x_1) - ∑ x, L (φ ↑x) * L (φ ↑x))
    ring
end rp
abbrev F1 := RP Space
abbrev X2 := Space × Space
abbrev X3 := Space × X2
abbrev F2 := RP X2
abbrev F3 := RP X3
theorem exists_frame : ∃ e : ℕ → F1, Frame e := by
  have h := Modes.parseval_pi (D := 3) (fun _ => parseval_oscillatorMode one_pos 0)
  --> h : Parseval (Measure.pi fun x => volume) fun m x => ∏ k, oscillatorMode 1 0 (m k) (x k)
  obtain ⟨σ⟩ : Nonempty (ℕ ≃ (Fin 3 → ℕ)) := inferInstance
  have h2 := Modes.parseval_comp (μ := (volume : Measure Space)) h (T := (MeasurableEquiv.toLp 2 (Fin 3 → ℝ)).symm) (PiLp.volume_preserving_ofLp _) σ
  --> h2 : Parseval volume fun m x => ∏ k, oscillatorMode 1 0 (σ m k) ((MeasurableEquiv.toLp 2 (Fin 3 → ℝ)).symm x k)
  refine ⟨fun i => RP.of (fun x => ∏ k, oscillatorMode 1 0 (σ i k) (x k)) ?_, h2⟩
  --> i : ℕ  ⊢ Rapid fun x => ∏ k, oscillatorMode 1 0 (σ i k) (x.ofLp k)
  exact (Rapid.prod (u := fun k => oscillatorMode 1 0 (σ i k)) fun k => (trial_oscillatorMode one_pos _ _).rapid).comp (Proper.equiv (EuclideanSpace.equiv (Fin 3) ℝ))
def wedge : F1 →ₗ[ℝ] F1 →ₗ[ℝ] F2 := ten - ten.flip
theorem wedge_eq (a b : F1) : wedge a b = ten a b - ten b a := rfl
theorem wedge_swap (a b : F1) : wedge a b = -wedge b a := by simp [wedge_eq]
def ip2 : F2 →ₗ[ℝ] F2 →ₗ[ℝ] ℝ := (1 / 2 : ℝ) • ip
theorem ip2_eq (a b : F2) : ip2 a b = 1 / 2 * ip a b := rfl
theorem r12w : Weight fun x : X2 => ‖x.1 - x.2‖ := Slow.weight (by fun_prop)
def RR : F2 →ₗ[ℝ] F2 →ₗ[ℝ] ℝ := (1 / 2 : ℝ) • wp _ r12w
theorem RR_eq (a b : F2) : RR a b = 1 / 2 * wp _ r12w a b := rfl
theorem ip2_pos : Pos ip2 := ⟨fun a b => by rw [ip2_eq, ip2_eq, ip_comm], fun a => mul_nonneg (by norm_num) (ip_pos.pos a)⟩
theorem RR_pos : Pos RR := by
  have h := wp_pos r12w fun _ => norm_nonneg _
  --> h : Pos (wp (fun x => ‖x.1 - x.2‖) r12w)
  exact ⟨fun a b => by rw [RR_eq, RR_eq, h.comm], fun a => mul_nonneg (by norm_num) (h.pos a)⟩
theorem ip2_wedge (a b c d : F1) : ip2 (wedge a b) (wedge c d) = ip a c * ip b d - ip a d * ip b c := by
  simp only [ip2_eq, wedge_eq, map_sub, LinearMap.sub_apply, ip_ten]; /-> ⊢ 1 / 2 * ((ip a) c * (ip b) d) - 1 / 2 * ((ip b) c * (ip a) d) - (1 / 2 * ((ip a) d * (ip b) c) - 1 / 2 * ((ip b) d * (ip a) c)) = … -/ ring
def d3 (a b c : F1) : F3 := ten a (wedge b c) - ten b (wedge a c) + ten c (wedge a b)
theorem ip_d3 (a b c d e f : F1) : ip (d3 a b c) (d3 d e f) = 6 * (ip a d * (ip b e * ip c f - ip b f * ip c e)
    - ip a e * (ip b d * ip c f - ip b f * ip c d) + ip a f * (ip b d * ip c e - ip b e * ip c d)) := by
  simp only [d3, wedge_eq, map_sub, map_add, LinearMap.sub_apply, LinearMap.add_apply, ip_ten]; ring
def pv (n : ℕ) (φ : ℕ → F1) (a : ℕ → ℕ → ℝ) : F2 := S2 n fun p q => a p q • wedge (φ p) (φ q)
theorem lin_pv (L : F2 →ₗ[ℝ] ℝ) (n φ a) : L (pv n φ a) = S2 n fun p q => a p q * L (wedge (φ p) (φ q)) := by
  simp [pv, map_S2]
theorem pv_left (B : F2 →ₗ[ℝ] F2 →ₗ[ℝ] ℝ) (n φ a w) : B (pv n φ a) w = S2 n fun p q => a p q * B (wedge (φ p) (φ q)) w :=
  lin_pv (B.flip w) n φ a
theorem Frame.pv_le {φ : ℕ → F1} (h : Frame φ) (n a) : ip2 (pv n φ a) (pv n φ a) ≤ S2 n fun p q => a p q ^ 2 := by
  have h1 := sum_le_hasSum (range n ×ˢ range n) (fun _ _ => sq_nonneg _) ((h.ten h).sum (pv n φ a))
  --> h1 : ∑ i ∈ range n ×ˢ range n, (ip ((BH.ten (φ i.1)) (φ i.2))) (pv n φ a) ^ 2 ≤ (ip (pv n φ a)) (pv n φ a)
  have h2 := pv_left ip n φ a (pv n φ a)
  --> h2 : (ip (pv n φ a)) (pv n φ a) = S2 n fun p q => a p q * (ip ((wedge (φ p)) (φ q))) (pv n φ a)
  generalize pv n φ a = w at *
  --> w : F2;  h1 : ∑ i ∈ range n ×ˢ range n, (ip ((BH.ten (φ i.1)) (φ i.2))) w ^ 2 ≤ (ip w) w
  --> h2 : (ip w) w = S2 n fun p q => a p q * (ip ((wedge (φ p)) (φ q))) w
  --> ⊢ (ip2 w) w ≤ S2 n fun p q => a p q ^ 2
  simp only [sum_product, wedge_eq, map_sub, LinearMap.sub_apply] at h1 h2
  --> h1 : ∑ x ∈ range n, ∑ x_1 ∈ range n, (ip ((BH.ten (φ x)) (φ x_1))) w ^ 2 ≤ (ip w) w
  --> h2 : (ip w) w = S2 n fun p q => a p q * ((ip ((BH.ten (φ p)) (φ q))) w - (ip ((BH.ten (φ q)) (φ p))) w)
  have h3 := ins2 n (fun p q => if p = q then 0 else ip (BH.ten (φ p) (φ q)) w ^ 2) (by simp)
  --> h3 : (∑ p ∈ range n, ∑ q ∈ range n, if p = q then 0 else (ip ((BH.ten (φ p)) (φ q))) w ^ 2) = S2 n fun p q => (if p = q then 0 else (ip ((BH.ten (φ p)) (φ q))) w ^ 2) + if q = p then 0 else (ip ((BH.ten (φ q)) (φ p))) w ^ 2
  have h4 := h3.ge.trans (le_trans (sum_le_sum fun p _ => sum_le_sum fun q _ => by split_ifs; exacts [sq_nonneg _, le_rfl]) h1)
  --> h4 : (S2 n fun p q => (if p = q then 0 else (ip ((BH.ten (φ p)) (φ q))) w ^ 2) + if q = p then 0 else (ip ((BH.ten (φ q)) (φ p))) w ^ 2) ≤ (ip w) w
  have h5 : 2 * ip w w ≤ 2 * (S2 n fun p q => a p q ^ 2) + ip w w := by
    refine le_trans ?_ (add_le_add le_rfl h4)
    --> ⊢ 2 * (ip w) w ≤ (2 * S2 n fun p q => a p q ^ 2) + S2 n fun p q => (if p = q then 0 else (ip ((BH.ten (φ p)) (φ q))) w ^ 2) + if q = p then 0 else (ip ((BH.ten (φ q)) (φ p))) w ^ 2
    rw [h2, ← S2_mul, ← S2_mul, ← S2_add]
    --> ⊢ (S2 n fun p q => 2 * (a p q * ((ip ((BH.ten (φ p)) (φ q))) w - (ip ((BH.ten (φ q)) (φ p))) w))) ≤ S2 n fun p q => 2 * a p q ^ 2 + (… + …)
    refine S2_le fun p _ q hq => ?_
    --> p : ℕ;  x✝ : p < n;  q : ℕ;  hq : q < p
    --> ⊢ 2 * (a p q * ((ip ((BH.ten (φ p)) (φ q))) w - (ip ((BH.ten (φ q)) (φ p))) w)) ≤ 2 * a p q ^ 2 + ((if p = q then 0 else (ip ((BH.ten (φ p)) (φ q))) w ^ 2) + if q = p then 0 else (ip ((BH.ten (φ q)) (φ p))) w ^ 2)
    simp only [hq.ne, hq.ne', if_false]
    --> ⊢ … ≤ 2 * a p q ^ 2 + ((ip ((BH.ten (φ p)) (φ q))) w ^ 2 + (ip ((BH.ten (φ q)) (φ p))) w ^ 2)
    nlinarith [sq_nonneg (a p q - ip (BH.ten (φ p) (φ q)) w), sq_nonneg (a p q + ip (BH.ten (φ q) (φ p)) w)]
  rw [ip2_eq]; /-> ⊢ 1 / 2 * (ip w) w ≤ S2 n fun p q => a p q ^ 2 -/ linarith
theorem pv_congr {n} {φ d : ℕ → F1} (h : ∀ p < n, d p = φ p) (a) : pv n d a = pv n φ a :=
  S2_congr fun p hp q hq => by rw [h p hp, h q (by omega)]
theorem Below.pv_le {φ : ℕ → F1} {n} (h : Below ip n φ 1) (a) : ip2 (pv n φ a) (pv n φ a) ≤ S2 n fun p q => a p q ^ 2 := by
  obtain ⟨e, he⟩ := exists_frame
  --> e : ℕ → F1;  he : Frame e
  obtain ⟨d, hd, h⟩ := he.extend h
  --> d : ℕ → RP Space;  hd : Frame d;  h : ∀ p < n, d p = φ p
  rw [← pv_congr h]; /-> ⊢ (ip2 (pv n d a)) (pv n d a) ≤ S2 n fun p q => a p q ^ 2 -/ exact hd.pv_le n a
end
end BH
end

-- Module Many
section
namespace BH
open MeasureTheory Finset Real QM Numerics Filter Topology
noncomputable section
structure St where
  ψ : Config 4 → ℝ
  test : Test ψ
  pauli : Pauli 4 ψ
def k13 : Config 4 ≃L[ℝ] Space × X3 := LinearEquiv.toContinuousLinearEquiv
  { toFun := fun x => (x 0, x 1, x 2, x 3), invFun := fun x => ![x.1, x.2.1, x.2.2.1, x.2.2.2]
    map_add' := fun _ _ => rfl, map_smul' := fun _ _ => rfl, right_inv := fun _ => rfl
    left_inv := fun x => by funext i; fin_cases i <;> rfl }
def k22 : Config 4 ≃L[ℝ] X2 × X2 := LinearEquiv.toContinuousLinearEquiv
  { toFun := fun x => ((x 0, x 1), x 2, x 3), invFun := fun x => ![x.1.1, x.1.2, x.2.1, x.2.2]
    map_add' := fun _ _ => rfl, map_smul' := fun _ _ => rfl, right_inv := fun _ => rfl
    left_inv := fun x => by funext i; fin_cases i <;> rfl }
theorem mp13 : MeasurePreserving k13 := by
  have h1 := volume_preserving_piFinSuccAbove (fun _ : Fin 4 => Space) 0
  --> h1 : MeasurePreserving (⇑(MeasurableEquiv.piFinSuccAbove (fun x => Space) 0)) volume volume
  have h2 := volume_preserving_piFinSuccAbove (fun _ : Fin 3 => Space) 0
  --> h2 : MeasurePreserving (⇑(MeasurableEquiv.piFinSuccAbove (fun x => Space) 0)) volume volume
  have h3 := volume_preserving_finTwoArrow Space
  --> h3 : MeasurePreserving (⇑MeasurableEquiv.finTwoArrow) volume volume
  exact ((MeasurePreserving.id (volume : Measure Space)).prod (((MeasurePreserving.id (volume : Measure Space)).prod h3).comp h2)).comp h1
theorem mp22 : MeasurePreserving k22 :=
  (volume_preserving_prodAssoc (α₁ := Space) (β₁ := Space) (γ₁ := X2)).symm.comp mp13
theorem int13 (G : Space × X3 → ℝ) : ∫ x, G x = ∫ x, G (k13 x) := (mp13.integral_comp k13.toHomeomorph.measurableEmbedding G).symm
theorem int22 (G : X2 × X2 → ℝ) : ∫ x, G x = ∫ x, G (k22 x) := (mp22.integral_comp k22.toHomeomorph.measurableEmbedding G).symm
def vext (y : Space) : ℝ := -∑ a ∈ range 3, nZ a / ‖y - nuc a‖
theorem vext_w : Weight vext := by unfold vext; /-> ⊢ Weight fun y => -∑ a ∈ range 3, nZ a / ‖y - nuc a‖ -/ fun_prop
def OneBody (M : ℕ) (φ : ℕ → F1) (β : ℕ → ℝ) (ε : ℝ) {ι : Type} (s : Finset ι) (ω : ι → F1) (K : ι → ι → ℝ) : Prop :=
  ∀ f, Test f → ∀ α : ι → ℝ, ∑ p ∈ range M, β p * (∫ y, (φ p).f y * f y) ^ 2 + 2 * ∑ n ∈ s, α n * (∫ y, (ω n).f y * f y)
    - ∑ n ∈ s, ∑ m ∈ s, K n m * (α n * α m) ≤ ∫ y, gradSq f y / 2 + (vext y + ε) * f y ^ 2
namespace St
variable (Ψ : St)
def P13 : RP (Space × X3) := RP.of (fun x => Ψ.ψ (k13.symm x)) (Ψ.test.rapid.comp (Proper.equiv k13.symm))
def P22 : RP (X2 × X2) := RP.of (fun x => Ψ.ψ (k22.symm x)) (Ψ.test.rapid.comp (Proper.equiv k22.symm))
def A (a b c d : F1) : ℝ := ip (ten a (ten b (ten c d))) Ψ.P13
theorem A13 (a b c d : F1) : ip (ten a (ten b (ten c d))) Ψ.P13 = Ψ.A a b c d := rfl
theorem A_eq (a b c d : F1) : Ψ.A a b c d = ∫ x, a.f (x 0) * (b.f (x 1) * (c.f (x 2) * d.f (x 3))) * Ψ.ψ x := by
  rw [A, ip_eq, int13]; simp only [P13, RP.of_f, k13.symm_apply_apply]; /-> ⊢ ∫ (x : Config 4), ((ten a) ((ten b) ((ten c) d))).f (k13 x) * Ψ.ψ x = … -/ rfl
theorem A22 (a b c d : F1) : ip (ten (ten a b) (ten c d)) Ψ.P22 = Ψ.A a b c d := by
  rw [A_eq, ip_eq, int22]; simp only [P22, RP.of_f, k22.symm_apply_apply, ten_f, mul_assoc]; /-> ⊢ ∫ (x : Config 4), RP.f a (k22 x).1.1 * (RP.f b (k22 x).1.2 * (RP.f c (k22 x).2.1 * (RP.f d (k22 x).2.2 * Ψ.ψ x))) = ∫ (x : Config 4), RP.f a (x 0) * (RP.f b (x 1) * (RP.f c (x 2) * (RP.f d (x 3) * Ψ.ψ x))) -/ rfl
theorem sw {i j : Fin 4} (h : i ≠ j) (x) : Ψ.ψ (x ∘ Equiv.swap i j) = -Ψ.ψ x := Ψ.pauli i j h (by simp) x
theorem A01 (a b c d : F1) : Ψ.A b a c d = -Ψ.A a b c d := by
  rw [A_eq, A_eq, ← integral_relabel (.swap 0 1), ← integral_neg]; congr 1; ext x
  --> x : Config 4
  --> ⊢ RP.f b ((x ∘ ⇑(Equiv.swap 0 1)) 0) * (RP.f a ((x ∘ ⇑(Equiv.swap 0 1)) 1) * (RP.f c ((x ∘ ⇑(Equiv.swap 0 1)) 2) * RP.f d ((x ∘ ⇑(Equiv.swap 0 1)) 3))) * Ψ.ψ (x ∘ ⇑(Equiv.swap 0 1)) = -(RP.f a (x 0) * (RP.f b (x 1) * (RP.f c (x 2) * RP.f d (x 3))) * Ψ.ψ x)
  rw [Ψ.sw (by decide)]; simp [Equiv.swap_apply_def, -mul_eq_mul_right_iff]; /-> ⊢ RP.f b (x 1) * (RP.f a (x 0) * (RP.f c (x 2) * RP.f d (x 3))) * Ψ.ψ x = … * Ψ.ψ x -/ ring
theorem A12 (a b c d : F1) : Ψ.A a c b d = -Ψ.A a b c d := by
  rw [A_eq, A_eq, ← integral_relabel (.swap 1 2), ← integral_neg]; congr 1; ext x
  --> x : Config 4
  --> ⊢ RP.f a ((x ∘ ⇑(Equiv.swap 1 2)) 0) * (RP.f c ((x ∘ ⇑(Equiv.swap 1 2)) 1) * (RP.f b ((x ∘ ⇑(Equiv.swap 1 2)) 2) * RP.f d ((x ∘ ⇑(Equiv.swap 1 2)) 3))) * Ψ.ψ (x ∘ ⇑(Equiv.swap 1 2)) = -(RP.f a (x 0) * (RP.f b (x 1) * (RP.f c (x 2) * RP.f d (x 3))) * Ψ.ψ x)
  rw [Ψ.sw (by decide)]; simp [Equiv.swap_apply_def, -mul_eq_mul_right_iff]; /-> ⊢ RP.f a (x 0) * (RP.f c (x 2) * (RP.f b (x 1) * RP.f d (x 3))) * Ψ.ψ x = … * Ψ.ψ x -/ ring
theorem A23 (a b c d : F1) : Ψ.A a b d c = -Ψ.A a b c d := …  -- left out, as it's much like another proof
def co (φ : ℕ → F1) (p q r s : ℕ) : ℝ := Ψ.A (φ p) (φ q) (φ r) (φ s)
theorem anti (φ : ℕ → F1) : Anti (Ψ.co φ) := ⟨fun _ _ _ _ => Ψ.A01 .., fun _ _ _ _ => Ψ.A12 .., fun _ _ _ _ => Ψ.A23 ..⟩
def B22 : F2 →ₗ[ℝ] F2 →ₗ[ℝ] ℝ := (ten (E := X2) (F := X2)).compr₂ ((1 / 4 : ℝ) • ip.flip Ψ.P22)
theorem B22_eq (v g : F2) : Ψ.B22 v g = 1 / 4 * ip (ten v g) Ψ.P22 := rfl
theorem B22_wedge (a b c d : F1) : Ψ.B22 (wedge a b) (wedge c d) = Ψ.A a b c d := by
  simp only [B22_eq, wedge_eq, map_sub, LinearMap.sub_apply, A22]
  --> ⊢ 1 / 4 * Ψ.A a b c d - 1 / 4 * Ψ.A b a c d - (1 / 4 * Ψ.A a b d c - 1 / 4 * Ψ.A b a d c) = Ψ.A a b c d
  linarith [Ψ.A01 a b c d, Ψ.A23 a b c d, Ψ.A01 a b d c]
def B13 : F1 →ₗ[ℝ] F3 →ₗ[ℝ] ℝ := (ten (E := Space) (F := X3)).compr₂ ((1 / 6 : ℝ) • ip.flip Ψ.P13)
theorem B13_eq (v g) : Ψ.B13 v g = 1 / 6 * ip (ten v g) Ψ.P13 := rfl
theorem B13_d3 (a b c d : F1) : Ψ.B13 a (d3 b c d) = Ψ.A a b c d := by
  simp only [B13_eq, d3, wedge_eq, map_sub, map_add, LinearMap.sub_apply, LinearMap.add_apply, A13]
  --> ⊢ 1 / 6 * Ψ.A a b c d - 1 / 6 * Ψ.A a b d c - (1 / 6 * Ψ.A a c b d - 1 / 6 * Ψ.A a c d b) + (1 / 6 * Ψ.A a d b c - 1 / 6 * Ψ.A a d c b) = Ψ.A a b c d
  linarith [Ψ.A23 a b c d, Ψ.A12 a b c d, Ψ.A23 a c b d, Ψ.A12 a b d c, Ψ.A23 a d b c]
def h0 (ε : ℝ) : ℝ := ∫ x, gradSqOf 0 Ψ.ψ x / 2 + (vext (x 0) + ε) * Ψ.ψ x ^ 2
def W01 : ℝ := ∫ x : Config 4, 1 / ‖x 0 - x 1‖ * Ψ.ψ x ^ 2
theorem exch (σ : Equiv.Perm (Fin 4)) : Exchanges σ Ψ.ψ := by
  induction σ using Equiv.Perm.swap_induction_on with
  --> ⊢ Exchanges 1 Ψ.ψ
  | one => simpa using (Exchanges.of_pauli (i := 0) (j := 1) Ψ.pauli (by simp)).mul (Exchanges.of_pauli (i := 0) (j := 1) Ψ.pauli (by simp))
  --> f : Equiv.Perm (Fin 4);  x y : Fin 4;  a✝ : x ≠ y;  ih : Exchanges f Ψ.ψ
  --> ⊢ Exchanges (Equiv.swap x y * f) Ψ.ψ
  | swap_mul f x y _ ih => exact (Exchanges.of_pauli Ψ.pauli (by simp)).mul ih
theorem energy (ε : ℝ) : SS.energy Ψ.ψ = 4 * Ψ.h0 ε + 6 * Ψ.W01 + (enuc - 4 * ε) * ∫ x, Ψ.ψ x ^ 2 := by
  have ht := Ψ.test
  --> ht : Test Ψ.ψ
  have h1 (i : Fin 4) : ∫ x, gradSqOf i Ψ.ψ x = ∫ x, gradSqOf 0 Ψ.ψ x := by
    simpa using (Ψ.exch (.swap 0 i)).gradSqOf_eq 0
  have h2 (i : Fin 4) : ∫ x : Config 4, vext (x i) * Ψ.ψ x ^ 2 = ∫ x : Config 4, vext (x 0) * Ψ.ψ x ^ 2 := by
    simpa using (Ψ.exch (.swap 0 i)).mean_eq fun x => vext (x 0)
  have h3 (i j : Fin 4) (h : i ≠ j) : ∫ x : Config 4, 1 / ‖x i - x j‖ * Ψ.ψ x ^ 2 = Ψ.W01 := by
    obtain ⟨σ, rfl, rfl⟩ : ∃ σ : Equiv.Perm (Fin 4), σ 0 = i ∧ σ 1 = j :=
      ⟨Equiv.swap 0 i * Equiv.swap 1 (Equiv.swap 0 i j), by revert i j; /-> ⊢ ∀ (i j : Fin 4), i ≠ j → (Equiv.swap 0 i * Equiv.swap 1 ((Equiv.swap 0 i) j)) 0 = i ∧ (Equiv.swap 0 i * Equiv.swap 1 ((Equiv.swap 0 i) j)) 1 = j -/ decide⟩
    --> ⊢ ∫ (x : Config 4), 1 / ‖x (σ 0) - x (σ 1)‖ * Ψ.ψ x ^ 2 = Ψ.W01
    exact (Ψ.exch σ).mean_eq fun x => 1 / ‖x 0 - x 1‖
  have h4 (x) : SS.potential x * Ψ.ψ x ^ 2 = ∑ i, (∑ j ∈ Iio i, 1 / ‖x i - x j‖ * Ψ.ψ x ^ 2 + vext (x i) * Ψ.ψ x ^ 2) + enuc * Ψ.ψ x ^ 2 := by
    simp only [← sum_mul, ← add_mul, SS, molecule, enuc_eq, coulomb]
    --> ⊢ (∑ i, (∑ j < i, 1 / ‖x i - x j‖ - (List.map (fun n => n.1 / ‖x i - n.2‖) nuclei).sum) + enuc) * Ψ.ψ x ^ 2 = (∑ i, (∑ i_1 < i, 1 / ‖x i - x i_1‖ + vext (x i)) + enuc) * Ψ.ψ x ^ 2
    simp [nuclei_eq, vext, sum_range_succ, sub_eq_add_neg, add_assoc]
  have h5 (i : Fin 4) : Integrable fun x : Config 4 => vext (x i) * Ψ.ψ x ^ 2 := by unfold vext; /-> ⊢ Integrable (fun x => (-∑ a ∈ range 3, nZ a / ‖x i - nuc a‖) * Ψ.ψ x ^ 2) volume -/ fun_prop
  have h6 (i : Fin 4) : ∑ j ∈ Iio i, ∫ x : Config 4, 1 / ‖x i - x j‖ * Ψ.ψ x ^ 2 = i.val * Ψ.W01 := by
    rw [sum_congr rfl fun j hj => h3 i j (mem_Iio.1 hj).ne']; /-> ⊢ ∑ j < i, Ψ.W01 = ↑↑i * Ψ.W01 -/ simp
  rw [energy_eq SSw ht.trial, h0]
  --> ⊢ ∑ i, (∫ (x : Config 4), gradSqOf i Ψ.ψ x) / (2 * SS.mass i) + ∫ (x : Fin 4 → Space), SS.potential x * Ψ.ψ x ^ 2 = (4 * ∫ (x : Config 4), gradSqOf 0 Ψ.ψ x / 2 + (vext (x 0) + ε) * Ψ.ψ x ^ 2) + 6 * Ψ.W01 + …
  simp only [h4, add_mul]
  --> ⊢ … + ∫ (x : Fin 4 → Space), ∑ i, (∑ j < i, 1 / ‖x i - x j‖ * Ψ.ψ x ^ 2 + vext (x i) * Ψ.ψ x ^ 2) + enuc * Ψ.ψ x ^ 2 = (4 * ∫ (x : Config 4), gradSqOf 0 Ψ.ψ x / 2 + (vext (x 0) * Ψ.ψ x ^ 2 + ε * Ψ.ψ x ^ 2)) + 6 * Ψ.W01 + …
  simp (disch := fun_prop) only [integral_add, integral_finsetSum, integral_const_mul, integral_div]
  --> ⊢ … + (∑ x, ((∑ i < x, ∫ (a : Fin 4 → Space), 1 / ‖a x - a i‖ * Ψ.ψ a ^ 2) + ∫ (a : Fin 4 → Space), vext (a x) * Ψ.ψ a ^ 2) + enuc * ∫ (a : Fin 4 → Space), Ψ.ψ a ^ 2) = 4 * ((∫ (a : Config 4), gradSqOf 0 Ψ.ψ a) / 2 + ((∫ (a : Config 4), vext (a 0) * Ψ.ψ a ^ 2) + ε * ∫ (a : Config 4), Ψ.ψ a ^ 2)) + 6 * Ψ.W01 + (enuc - 4 * ε) * ∫ (a : Config 4), Ψ.ψ a ^ 2
  simp only [h6, Fin.sum_univ_four, h1 1, h1 2, h1 3, h2 1, h2 2, h2 3, SS, molecule]
  norm_num; /-> ⊢ (∫ (x : Config 4), gradSqOf 0 Ψ.ψ x) + (∫ (x : Config 4), gradSqOf 0 Ψ.ψ x) / 2 + (∫ (x : Config 4), gradSqOf 0 Ψ.ψ x) / 2 + ((∫ (a : Fin 4 → Space), vext (a 0) * Ψ.ψ a ^ 2) + (Ψ.W01 + ∫ (x : Config 4), vext (x 0) * Ψ.ψ x ^ 2) + (2 * Ψ.W01 + ∫ (x : Config 4), vext (x 0) * Ψ.ψ x ^ 2) + (3 * Ψ.W01 + ∫ (x : Config 4), vext (x 0) * Ψ.ψ x ^ 2) + …) = … -/ ring
theorem mb1 {M φ β ε} {ι : Type} {s : Finset ι} {ω K} (h : OneBody M φ β ε s ω K) (F : ι → F3) :
    ∑ p ∈ range M, β p * ip (con (φ p) Ψ.P13) (con (φ p) Ψ.P13) + 2 * ∑ n ∈ s, ip (F n) (con (ω n) Ψ.P13)
      - ∑ n ∈ s, ∑ m ∈ s, K n m * ip (F n) (F m) ≤ Ψ.h0 ε := by
  have ht := Ψ.test
  --> ht : Test Ψ.ψ
  let G (x : Config 4) := gradSqOf 0 Ψ.ψ x / 2 + (vext (x 0) + ε) * Ψ.ψ x ^ 2
  have i0 : Integrable G := by unfold G vext; /-> ⊢ Integrable (fun x => gradSqOf 0 Ψ.ψ x / 2 + (-∑ a ∈ range 3, nZ a / ‖x 0 - nuc a‖ + ε) * Ψ.ψ x ^ 2) volume -/ fun_prop
  have i1 : Integrable fun x => G (k13.symm x) := by
    refine (mp13.integrable_comp_emb k13.toHomeomorph.measurableEmbedding).1 ?_
    --> ⊢ Integrable ((fun x => G (k13.symm x)) ∘ ⇑k13) volume
    exact i0.congr (.of_forall fun x => congrArg G (k13.symm_apply_apply x).symm)
  have e1 : Ψ.h0 ε = ∫ z, ∫ y, G (k13.symm (y, z)) := by
    refine Eq.trans ?_ (integral_prod_symm _ i1)
    --> ⊢ Ψ.h0 ε = ∫ (z : Space × X3), G (k13.symm z) ∂volume.prod volume
    refine Eq.trans ?_ (int13 _).symm
    --> ⊢ Ψ.h0 ε = ∫ (x : Config 4), G (k13.symm (k13 x))
    exact integral_congr_ae (.of_forall fun x => congrArg G (k13.symm_apply_apply x).symm)
  have i2 (a b : F3) : Integrable fun x => a.f x * b.f x := RP.int a b
  have j1 : Integrable fun z => ∑ p ∈ range M, β p * ((con (φ p) Ψ.P13).f z * (con (φ p) Ψ.P13).f z) :=
    integrable_finsetSum _ fun _ _ => (i2 _ _).const_mul _
  have j2 : Integrable fun z => 2 * ∑ n ∈ s, (F n).f z * (con (ω n) Ψ.P13).f z :=
    (integrable_finsetSum _ fun _ _ => i2 _ _).const_mul _
  have j4 (n) : Integrable fun z => ∑ m ∈ s, K n m * ((F n).f z * (F m).f z) := integrable_finsetSum _ fun _ _ => (i2 _ _).const_mul _
  have j3 := integrable_finsetSum s fun n _ => j4 n
  --> j3 : Integrable (fun a => ∑ i ∈ s, ∑ m ∈ s, K i m * (RP.f (F i) a * RP.f (F m) a)) volume
  rw [e1]
  --> ⊢ … ≤ ∫ (z : X3) (y : Space), G (k13.symm (y, z))
  refine le_trans (le_of_eq ?_) (integral_mono ((j1.add j2).sub j3) i1.integral_prod_right fun z => ?_)
  --> ⊢ … = ∫ (x : X3), (((fun z => ∑ p ∈ range M, β p * ((con (φ p) Ψ.P13).f z * (con (φ p) Ψ.P13).f z)) + fun z => 2 * ∑ n ∈ s, RP.f (F n) z * (con (ω n) Ψ.P13).f z) - fun a => ∑ i ∈ s, ∑ m ∈ s, K i m * (RP.f (F i) a * RP.f (F m) a)) x
  · rw [integral_sub' (j1.add j2) j3, integral_add' j1 j2, integral_const_mul, integral_finsetSum _ fun _ _ => (i2 _ _).const_mul _,
      integral_finsetSum _ fun _ _ => i2 _ _, integral_finsetSum _ fun n _ => j4 n]
    --> ⊢ … = ((∑ i ∈ range M, ∫ (a : X3), β i * ((con (φ i) Ψ.P13).f a * (con (φ i) Ψ.P13).f a)) + 2 * ∑ i ∈ s, ∫ (a : X3), RP.f (F i) a * (con (ω i) Ψ.P13).f a) - ∑ i ∈ s, ∫ (a : X3), …
    simp only [fun n => integral_finsetSum s fun m _ => (i2 (F n) (F m)).const_mul (K n m), integral_const_mul, ip_eq]
  --> z : X3
  --> ⊢ (((fun z => ∑ p ∈ range M, β p * ((con (φ p) Ψ.P13).f z * (con (φ p) Ψ.P13).f z)) + fun z => 2 * ∑ n ∈ s, RP.f (F n) z * (con (ω n) Ψ.P13).f z) - fun a => ∑ i ∈ s, ∑ m ∈ s, K i m * (RP.f (F i) a * RP.f (F m) a)) z ≤ ∫ (y : Space), G (k13.symm (y, z))
  · have e (y) : k13.symm (y, z) = Function.update (k13.symm (0, z)) 0 y := by funext i; /-> i : Fin 4  ⊢ k13.symm (y, z) i = Function.update (k13.symm (0, z)) 0 y i -/ fin_cases i <;> rfl
    have t : Test fun y => Ψ.ψ (k13.symm (y, z)) := by
      have := (Slice.one 0).test ht (k13.symm (0, z))
      --> this : Test fun y => Ψ.ψ ((Slice.one 0).put (k13.symm (0, z)) y)
      convert this using 3 with y
      --> y : Space  ⊢ k13.symm (y, z) = (Slice.one 0).put (k13.symm (0, z)) y
      rw [e y]; /-> ⊢ Function.update (k13.symm (0, z)) 0 y = (Slice.one 0).put (k13.symm (0, z)) y -/ simp
    refine le_trans (le_of_eq ?_) ((h _ t fun n => (F n).f z).trans (le_of_eq ?_))
    --> ⊢ … = (∑ p ∈ range M, β p * (∫ (y : Space), RP.f (φ p) y * Ψ.ψ (k13.symm (y, z))) ^ 2 + 2 * ∑ n ∈ s, RP.f (F n) z * ∫ (y : Space), RP.f (ω n) y * Ψ.ψ (k13.symm (y, z))) - ∑ n ∈ s, ∑ m ∈ s, K n m * (RP.f (F n) z * RP.f (F m) z)
    · simp only [sq]; /-> ⊢ … = (∑ x ∈ range M, β x * ((∫ (y : Space), RP.f (φ x) y * Ψ.ψ (k13.symm (y, z))) * ∫ (y : Space), RP.f (φ x) y * Ψ.ψ (k13.symm (y, z))) + …) - … -/ rfl
    --> ⊢ ∫ (y : Space), gradSq (fun y => Ψ.ψ (k13.symm (y, z))) y / 2 + (vext y + ε) * Ψ.ψ (k13.symm (y, z)) ^ 2 = ∫ (y : Space), G (k13.symm (y, z))
    · refine congrArg _ (funext fun y => ?_)
      --> y : Space
      --> ⊢ gradSq (fun y => Ψ.ψ (k13.symm (y, z))) y / 2 + (vext y + ε) * Ψ.ψ (k13.symm (y, z)) ^ 2 = G (k13.symm (y, z))
      have d := ((ht.smooth.differentiable (by simp)) (k13.symm (y, z))).hasFDerivAt.comp y
        ((k13.symm.hasFDerivAt).comp y (hasFDerivAt_prodMk_left (𝕜 := ℝ) y z))
      --> d : HasFDerivAt (Ψ.ψ ∘ ⇑k13.symm ∘ fun e => (e, z)) (fderiv ℝ Ψ.ψ (k13.symm (y, z)) ∘SL ↑k13.symm ∘SL ContinuousLinearMap.inl ℝ Space X3) y
      have : gradSq (fun y => Ψ.ψ (k13.symm (y, z))) y = gradSqOf 0 Ψ.ψ (k13.symm (y, z)) := by
        refine sum_congr rfl fun k _ => congrArg (· ^ 2) ?_
        --> k : Fin 3;  x✝ : k ∈ univ
        --> ⊢ pd (unit k) (fun y => Ψ.ψ (k13.symm (y, z))) y = pd (unitOf 0 k) Ψ.ψ (k13.symm (y, z))
        refine (DFunLike.congr_fun d.fderiv (unit k)).trans (congrArg (fderiv ℝ Ψ.ψ (k13.symm (y, z))) ?_)
        --> ⊢ ↑(↑k13.symm ∘SL ContinuousLinearMap.inl ℝ Space X3) (unit k) = unitOf 0 k
        funext i; /-> i : Fin 4  ⊢ ↑(↑k13.symm ∘SL ContinuousLinearMap.inl ℝ Space X3) (unit k) i = unitOf 0 k i -/ fin_cases i <;> rfl
      rw [this]; /-> ⊢ gradSqOf 0 Ψ.ψ (k13.symm (y, z)) / 2 + (vext y + ε) * Ψ.ψ (k13.symm (y, z)) ^ 2 = G (k13.symm (y, z)) -/ rfl
theorem rw22 : Weight fun x : X2 × X2 => ‖x.1.1 - x.1.2‖ := Slow.weight (by fun_prop)
theorem mb2a (V : RP (X2 × X2)) : 2 * ip V Ψ.P22 - wp _ rw22 V V ≤ Ψ.W01 := by
  have ht := Ψ.test
  --> ht : Test Ψ.ψ
  have i1 := ((RP.int V Ψ.P22).const_mul 2).sub (RP.wint rw22 V V)
  --> i1 : Integrable ((fun x => 2 * (V.f x * Ψ.P22.f x)) - fun x => ‖x.1.1 - x.1.2‖ * (V.f x * V.f x)) volume
  rw [ip_eq, wp_eq, ← integral_const_mul, ← integral_sub ((RP.int _ _).const_mul _) (RP.wint rw22 _ _), int22]
  --> ⊢ ∫ (x : Config 4), 2 * (V.f (k22 x) * Ψ.P22.f (k22 x)) - ‖(k22 x).1.1 - (k22 x).1.2‖ * (V.f (k22 x) * V.f (k22 x)) ≤ Ψ.W01
  refine integral_mono (mp22.integrable_comp_of_integrable i1) (by fun_prop) fun x => ?_
  --> x : Config 4  ⊢ … ≤ 1 / ‖x 0 - x 1‖ * Ψ.ψ x ^ 2
  simp only [P22, RP.of_f, k22.symm_apply_apply]
  --> ⊢ 2 * (V.f (k22 x) * Ψ.ψ x) - … ≤ 1 / ‖x 0 - x 1‖ * Ψ.ψ x ^ 2
  change _ - ‖x 0 - x 1‖ * _ ≤ _
  --> ⊢ 2 * (V.f (k22 x) * Ψ.ψ x) - ‖x 0 - x 1‖ * (V.f (k22 x) * V.f (k22 x)) ≤ 1 / ‖x 0 - x 1‖ * Ψ.ψ x ^ 2
  generalize V.f (k22 x) = v
  --> v : ℝ  ⊢ 2 * (v * Ψ.ψ x) - ‖x 0 - x 1‖ * (v * v) ≤ 1 / ‖x 0 - x 1‖ * Ψ.ψ x ^ 2
  by_cases h : x 0 = x 1
  --> h : x 0 = x 1
  · have h1 := Ψ.sw (i := 0) (j := 1) (by decide) x
    --> h1 : Ψ.ψ (x ∘ ⇑(Equiv.swap 0 1)) = -Ψ.ψ x
    rw [show x ∘ Equiv.swap 0 1 = x by funext i; fin_cases i <;> simp [Equiv.swap_apply_def, h]] at h1
    --> h1 : Ψ.ψ x = -Ψ.ψ x
    simp [h, show Ψ.ψ x = 0 by linarith]
  --> h : ¬x 0 = x 1
  · have : 0 < ‖x 0 - x 1‖ := norm_pos_iff.2 (sub_ne_zero.2 h)
    rw [one_div, ← div_eq_inv_mul, le_div_iff₀ this]
    --> ⊢ (2 * (v * Ψ.ψ x) - ‖x 0 - x 1‖ * (v * v)) * ‖x 0 - x 1‖ ≤ Ψ.ψ x ^ 2
    nlinarith [sq_nonneg (‖x 0 - x 1‖ * v - Ψ.ψ x)]
theorem mb2 {nY nK : ℕ} {YY g : ℕ → F2} {δ : ℝ} (hδ : 0 < δ) (hY : Below RR nY YY (1 - δ)) (hg : Below ip2 nK g 1) (α v : ℕ → F2) :
    ∑ y ∈ range nY, (2 * Ψ.B22 (YY y) (α y) - ip2 (α y) (α y)) + 2 * ∑ k ∈ range nK, Ψ.B22 (v k) (g k)
      - ∑ k ∈ range nK, (RR (v k) (v k) + (∑ y ∈ range nY, RR (YY y) (v k) ^ 2) / δ) ≤ Ψ.W01 / 4 := by
  have h := Ψ.mb2a (∑ y ∈ range nY, ten (YY y) (α y) + ∑ k ∈ range nK, ten (v k) (g k))
  --> h : 2 * (ip (∑ y ∈ range nY, (ten (YY y)) (α y) + ∑ k ∈ range nK, (ten (v k)) (g k))) Ψ.P22 - ((wp (fun x => ‖x.1.1 - x.1.2‖) rw22) (∑ y ∈ range nY, (ten (YY y)) (α y) + ∑ k ∈ range nK, (ten (v k)) (g k))) (∑ y ∈ range nY, (ten (YY y)) (α y) + ∑ k ∈ range nK, (ten (v k)) (g k)) ≤ Ψ.W01
  have e1 (n) (a b : ℕ → F2) : ip (∑ y ∈ range n, ten (a y) (b y)) Ψ.P22 = 4 * ∑ y ∈ range n, Ψ.B22 (a y) (b y) := by
    simp only [B22_eq, map_sum, LinearMap.sum_apply, ← mul_sum]; /-> ⊢ ∑ d ∈ range n, (ip ((ten (a d)) (b d))) Ψ.P22 = 4 * (1 / 4 * ∑ d ∈ range n, (ip ((ten (a d)) (b d))) Ψ.P22) -/ ring
  have e2 (n m) (a b c d : ℕ → F2) : wp _ rw22 (∑ y ∈ range n, ten (a y) (b y)) (∑ y ∈ range m, ten (c y) (d y)) =
      4 * ∑ i ∈ range n, ∑ j ∈ range m, RR (a i) (c j) * ip2 (b i) (d j) := by
    rw [map_sum (wp _ rw22), LinearMap.sum_apply]
    --> ⊢ ∑ d_1 ∈ range n, (… ((ten (a d_1)) (b d_1))) (∑ y ∈ range m, (ten (c y)) (d y)) = …
    simp only [map_sum, mul_sum]
    --> ⊢ ∑ x ∈ range n, ∑ x_1 ∈ range m, (… ((ten (a x)) (b x))) ((ten (c x_1)) (d x_1)) = ∑ x ∈ range n, ∑ i ∈ range m, 4 * ((RR (a x)) (c i) * (ip2 (b x)) (d i))
    refine sum_congr rfl fun _ _ => sum_congr rfl fun _ _ => (wp_ten _ r12w _ _ _ _ _).trans ?_
    --> x✝² : x✝³ ∈ range n;  x✝ : x✝¹ ∈ range m
    --> ⊢ ((wp (fun x => ‖x.1 - x.2‖) r12w) (a x✝³)) (c x✝¹) * (ip (b x✝³)) (d x✝¹) = 4 * ((RR (a x✝³)) (c x✝¹) * (ip2 (b x✝³)) (d x✝¹))
    rw [RR_eq, ip2_eq]; /-> ⊢ … = 4 * (1 / 2 * ((wp (fun x => ‖x.1 - x.2‖) r12w) (a x✝³)) (c x✝¹) * (1 / 2 * (ip (b x✝³)) (d x✝¹))) -/ ring
  --> e2 : ∀ (n m : ℕ) (a b c d : ℕ → F2), ((wp (fun x => ‖x.1.1 - x.1.2‖) rw22) (∑ y ∈ range n, (ten (a y)) (b y))) (∑ y ∈ range m, (ten (c y)) (d y)) = 4 * ∑ i ∈ range n, ∑ j ∈ range m, (RR (a i)) (c j) * (ip2 (b i)) (d j)
  simp only [map_add, LinearMap.add_apply] at h
  rw [(wp_pos rw22 fun _ => norm_nonneg _).comm (∑ k ∈ range nK, ten (v k) (g k)) (∑ y ∈ range nY, ten (YY y) (α y))] at h
  simp only [e1, e2] at h
  --> h : 2 * (4 * ∑ y ∈ range nY, (Ψ.B22 (YY y)) (α y) + 4 * ∑ y ∈ range nK, (Ψ.B22 (v y)) (g y)) - (4 * ∑ i ∈ range nY, ∑ j ∈ range nY, (RR (YY i)) (YY j) * (ip2 (α i)) (α j) + 4 * ∑ i ∈ range nY, ∑ j ∈ range nK, (RR (YY i)) (v j) * (ip2 (α i)) (g j) + (4 * ∑ i ∈ range nY, ∑ j ∈ range nK, (RR (YY i)) (v j) * (ip2 (α i)) (g j) + 4 * ∑ i ∈ range nK, ∑ j ∈ range nK, (RR (v i)) (v j) * (ip2 (g i)) (g j))) ≤ Ψ.W01
  have h1 := hY.trace ip2_pos α
  --> h1 : ∑ i ∈ range nY, ∑ j ∈ range nY, (RR (YY i)) (YY j) * (ip2 (α i)) (α j) ≤ (1 - δ) * ∑ i ∈ range nY, (ip2 (α i)) (α i)
  have h2 := hg.trace RR_pos v
  --> h2 : ∑ i ∈ range nK, ∑ j ∈ range nK, (ip2 (g i)) (g j) * (RR (v i)) (v j) ≤ 1 * ∑ i ∈ range nK, (RR (v i)) (v i)
  simp only [mul_comm (ip2 _ _) (RR _ _)] at h2
  --> h2 : ∑ x ∈ range nK, ∑ x_1 ∈ range nK, (RR (v x)) (v x_1) * (ip2 (g x)) (g x_1) ≤ …
  have h3 : ∑ y ∈ range nY, 2 * ∑ k ∈ range nK, RR (YY y) (v k) * ip2 (α y) (g k) ≤
      ∑ y ∈ range nY, (δ * ip2 (α y) (α y) + (∑ k ∈ range nK, RR (YY y) (v k) ^ 2) / δ) := sum_le_sum fun y _ => by
    --> y : ℕ;  x✝ : y ∈ range nY
    --> ⊢ 2 * ∑ k ∈ range nK, (RR (YY y)) (v k) * (ip2 (α y)) (g k) ≤ δ * (ip2 (α y)) (α y) + (∑ k ∈ range nK, (RR (YY y)) (v k) ^ 2) / δ
    have a1 := hg.le fun k => RR (YY y) (v k)
    --> a1 : (ip2 (lc nK (fun k => (RR (YY y)) (v k)) g)) (lc nK (fun k => (RR (YY y)) (v k)) g) ≤ 1 * ∑ i ∈ range nK, (RR (YY y)) (v i) ^ 2
    rw [← lin_lc (ip2 (α y))]
    --> ⊢ 2 * (ip2 (α y)) (lc nK (fun k => (RR (YY y)) (v k)) g) ≤ …
    generalize lc nK (fun k => RR (YY y) (v k)) g = w at *
    --> w : F2;  a1 : (ip2 w) w ≤ 1 * ∑ i ∈ range nK, (RR (YY y)) (v i) ^ 2
    --> ⊢ 2 * (ip2 (α y)) w ≤ δ * (ip2 (α y)) (α y) + (∑ k ∈ range nK, (RR (YY y)) (v k) ^ 2) / δ
    have a2 := ip2_pos.pos (δ • α y - w)
    --> a2 : 0 ≤ (ip2 (δ • α y - w)) (δ • α y - w)
    simp only [map_sub, map_smul, LinearMap.sub_apply, LinearMap.smul_apply, smul_eq_mul, ip2_pos.comm w (α y)] at a2
    --> a2 : 0 ≤ δ * (δ * (ip2 (α y)) (α y) - (ip2 (α y)) w) - (δ * (ip2 (α y)) w - (ip2 w) w)
    rw [← sub_le_iff_le_add', le_div_iff₀ hδ]; /-> ⊢ (2 * (ip2 (α y)) w - δ * (ip2 (α y)) (α y)) * δ ≤ ∑ k ∈ range nK, (RR (YY y)) (v k) ^ 2 -/ linarith
  simp only [sum_add_distrib, sum_sub_distrib, ← mul_sum, ← sum_div] at h3 ⊢
  --> h3 : 2 * ∑ i ∈ range nY, ∑ k ∈ range nK, (RR (YY i)) (v k) * (ip2 (α i)) (g k) ≤ δ * ∑ i ∈ range nY, (ip2 (α i)) (α i) + (∑ i ∈ range nY, ∑ k ∈ range nK, (RR (YY i)) (v k) ^ 2) / δ
  --> ⊢ 2 * ∑ i ∈ range nY, (Ψ.B22 (YY i)) (α i) - ∑ x ∈ range nY, (ip2 (α x)) (α x) + … - (∑ x ∈ range nK, (RR (v x)) (v x) + (∑ i ∈ range nK, ∑ y ∈ range nY, (RR (YY y)) (v i) ^ 2) / δ) ≤ Ψ.W01 / 4
  rw [sum_comm (s := range nK)]
  --> ⊢ … - (∑ x ∈ range nK, (RR (v x)) (v x) + (∑ y ∈ range nY, ∑ x ∈ range nK, (RR (YY y)) (v x) ^ 2) / δ) ≤ Ψ.W01 / 4
  linarith
theorem norm13 : ip Ψ.P13 Ψ.P13 = ∫ x, Ψ.ψ x ^ 2 := by
  rw [ip_eq, int13]; /-> ⊢ ∫ (x : Config 4), Ψ.P13.f (k13 x) * Ψ.P13.f (k13 x) = ∫ (x : Config 4), Ψ.ψ x ^ 2 -/ simp only [P13, RP.of_f, k13.symm_apply_apply, sq]
theorem reduce {M M0 nY nK : ℕ} {φ β ε} {ι : Type} {s : Finset ι} {ω K} {Y : ℕ → ℕ → ℕ → ℝ} {g : ℕ → F2} {δ lam X : ℝ}
    (h1 : OneBody M φ β ε s ω K) (hφ : Below ip M φ 1) (hM : M0 ≤ M) (hβ : ∀ p, M ≤ p → β p = 0)
    (hδ : 0 < δ) (hY : Below RR nY (fun y => pv M0 φ (Y y)) (1 - δ)) (hg : Below ip2 nK g 1) (v : ℕ → F2) (F : ι → F3) (a : ℝ)
    (hX : ∀ n, M ≤ n → ∀ c, Anti c → (∀ p < M, ∀ q < M, ∀ r < M, ∀ s < M, c p q r s = Ψ.co φ p q r s) → X ≤ HB β lam M0 nY Y n c c) :
    24 * (X + 2 * a * (∑ k ∈ range nK, Ψ.B22 (v k) (g k) + ∑ n ∈ s, Ψ.B13 (ω n) (F n))
      - a ^ 2 * (∑ k ∈ range nK, (RR (v k) (v k) + (∑ y ∈ range nY, RR (pv M0 φ (Y y)) (v k) ^ 2) / δ)
        + (∑ n ∈ s, ∑ m ∈ s, K n m * ip (F n) (F m)) / 6)) ≤ SS.energy Ψ.ψ - (lam - 4 * ε + enuc) * ∫ x, Ψ.ψ x ^ 2 := by
  obtain ⟨e, he⟩ := exists_frame
  --> e : ℕ → F1;  he : Frame e
  obtain ⟨d, hd, hdφ⟩ := he.extend hφ
  --> d : ℕ → RP Space;  hd : Frame d;  hdφ : ∀ p < M, d p = φ p
  have m1 := Ψ.mb1 h1 fun n => a • F n
  --> m1 : ∑ p ∈ range M, β p * (ip (con (φ p) Ψ.P13)) (con (φ p) Ψ.P13) + 2 * ∑ n ∈ s, (ip (a • F n)) (con (ω n) Ψ.P13) - ∑ n ∈ s, ∑ m ∈ s, K n m * (ip (a • F n)) (a • F m) ≤ Ψ.h0 ε
  have q1 : ∑ n ∈ s, ip (a • F n) (con (ω n) Ψ.P13) = 6 * a * ∑ n ∈ s, Ψ.B13 (ω n) (F n) := by
    simp only [map_smul, LinearMap.smul_apply, smul_eq_mul, ip_con, B13_eq, ← mul_sum]; /-> ⊢ a * ∑ i ∈ s, (ip ((ten (ω i)) (F i))) Ψ.P13 = 6 * a * (1 / 6 * ∑ i ∈ s, (ip ((ten (ω i)) (F i))) Ψ.P13) -/ ring
  have q2 : ∑ n ∈ s, ∑ m ∈ s, K n m * ip (a • F n) (a • F m) = a ^ 2 * ∑ n ∈ s, ∑ m ∈ s, K n m * ip (F n) (F m) := by
    simp only [map_smul, LinearMap.smul_apply, smul_eq_mul, mul_sum]
    --> ⊢ ∑ x ∈ s, ∑ x_1 ∈ s, K x x_1 * (a * (a * (ip (F x)) (F x_1))) = ∑ x ∈ s, ∑ i ∈ s, a ^ 2 * (K x i * (ip (F x)) (F i))
    exact sum_congr rfl fun _ _ => sum_congr rfl fun _ _ => by ring
  rw [q1, q2] at m1
  --> m1 : … + 2 * (6 * a * ∑ n ∈ s, (Ψ.B13 (ω n)) (F n)) - a ^ 2 * ∑ n ∈ s, ∑ m ∈ s, K n m * (ip (F n)) (F m) ≤ Ψ.h0 ε
  obtain ⟨κ, hκ⟩ : ∃ κ, κ = ∑ k ∈ range nK, (RR (v k) (v k) + (∑ y ∈ range nY, RR (pv M0 φ (Y y)) (v k) ^ 2) / δ) := ⟨_, rfl⟩
  have q3 : ∑ k ∈ range nK, (RR (a • v k) (a • v k) + (∑ y ∈ range nY, RR (pv M0 φ (Y y)) (a • v k) ^ 2) / δ) = a ^ 2 * κ := by
    rw [hκ, mul_sum]
    --> ⊢ … = ∑ i ∈ range nK, a ^ 2 * ((RR (v i)) (v i) + (∑ y ∈ range nY, (RR (pv M0 φ (Y y))) (v i) ^ 2) / δ)
    refine sum_congr rfl fun _ _ => ?_
    --> x✝ : x✝¹ ∈ range nK
    --> ⊢ (RR (a • v x✝¹)) (a • v x✝¹) + (∑ y ∈ range nY, (RR (pv M0 φ (Y y))) (a • v x✝¹) ^ 2) / δ = a ^ 2 * ((RR (v x✝¹)) (v x✝¹) + (∑ y ∈ range nY, (RR (pv M0 φ (Y y))) (v x✝¹) ^ 2) / δ)
    simp only [map_smul, LinearMap.smul_apply, smul_eq_mul, mul_pow, ← mul_sum]; /-> ⊢ a * (a * (RR (v x✝¹)) (v x✝¹)) + (a ^ 2 * ∑ i ∈ range nY, (RR (pv M0 φ (Y i))) (v x✝¹) ^ 2) / δ = … -/ ring
  have q4 : ∑ k ∈ range nK, Ψ.B22 (a • v k) (g k) = a * ∑ k ∈ range nK, Ψ.B22 (v k) (g k) := by
    simp only [map_smul, LinearMap.smul_apply, smul_eq_mul, mul_sum]
  have tp {ι κ : Type} {f : ℕ → Finset ι} {g : ℕ → Finset κ} (hf : Tendsto f atTop atTop) (hg : Tendsto g atTop atTop) :
      Tendsto (fun n => f n ×ˢ g n) atTop atTop := tendsto_finsetProd_atTop.comp (show Tendsto (fun n => (f n, g n)) atTop atTop by rw [← prod_atTop_atTop_eq]; /-> ⊢ Tendsto (fun n => (f n, g n)) atTop (atTop ×ˢ atTop) -/ exact hf.prodMk hg)
  have t0 := tendsto_finset_range
  --> t0 : Tendsto range atTop atTop
  have t3 (p) : Tendsto (fun n => ∑ q ∈ range n, ∑ r ∈ range n, ∑ s ∈ range n, Ψ.co d p q r s ^ 2) atTop (𝓝 (ip (con (d p) Ψ.P13) (con (d p) Ψ.P13))) := by
    have := Tendsto.comp ((hd.ten (hd.ten hd)).sum (con (d p) Ψ.P13)) (tp t0 (tp t0 t0))
    --> this : Tendsto ((fun s => ∑ b ∈ s, (fun i => (ip ((ten (d i.1)) ((ten (d i.2.1)) (d i.2.2)))) (con (d p) Ψ.P13) ^ 2) b) ∘ fun n => range n ×ˢ range n ×ˢ range n) atTop (𝓝 ((ip (con (d p) Ψ.P13)) (con (d p) Ψ.P13)))
    refine this.congr fun n => ?_
    --> n : ℕ
    --> ⊢ ((fun s => ∑ b ∈ s, (fun i => (ip ((ten (d i.1)) ((ten (d i.2.1)) (d i.2.2)))) (con (d p) Ψ.P13) ^ 2) b) ∘ fun n => range n ×ˢ range n ×ˢ range n) n = …
    simp only [Function.comp_def, sum_product, ip_con]; /-> ⊢ ∑ x ∈ range n, ∑ x_1 ∈ range n, ∑ x_2 ∈ range n, (ip ((ten (d p)) ((ten (d x)) ((ten (d x_1)) (d x_2))))) Ψ.P13 ^ 2 = … -/ rfl
  have t4 : Tendsto (fun n => ∑ p ∈ range n, ∑ q ∈ range n, ∑ r ∈ range n, ∑ s ∈ range n, Ψ.co d p q r s ^ 2) atTop (𝓝 (ip Ψ.P13 Ψ.P13)) := by
    have := Tendsto.comp ((hd.ten (hd.ten (hd.ten hd))).sum Ψ.P13) (tp t0 (tp t0 (tp t0 t0)))
    --> this : Tendsto ((fun s => ∑ b ∈ s, (fun i => (ip ((ten (d i.1)) ((ten (d i.2.1)) ((ten (d i.2.2.1)) (d i.2.2.2))))) Ψ.P13 ^ 2) b) ∘ fun n => range n ×ˢ range n ×ˢ range n ×ˢ range n) atTop (𝓝 ((ip Ψ.P13) Ψ.P13))
    refine this.congr fun n => ?_
    --> n : ℕ
    --> ⊢ ((fun s => ∑ b ∈ s, (fun i => (ip ((ten (d i.1)) ((ten (d i.2.1)) ((ten (d i.2.2.1)) (d i.2.2.2))))) Ψ.P13 ^ 2) b) ∘ fun n => range n ×ˢ range n ×ˢ range n ×ˢ range n) n = …
    simp only [Function.comp_def, sum_product]; /-> ⊢ ∑ x ∈ range n, ∑ x_1 ∈ range n, ∑ x_2 ∈ range n, ∑ x_3 ∈ range n, (ip ((ten (d x)) ((ten (d x_1)) ((ten (d x_2)) (d x_3))))) Ψ.P13 ^ 2 = … -/ rfl
  have t5 := ((tendsto_finsetSum (range M) fun p _ => (t3 p).const_mul (β p)).const_mul 4).sub (t4.const_mul lam)
  --> t5 : Tendsto (fun x => 4 * ∑ c ∈ range M, β c * ∑ q ∈ range x, ∑ r ∈ range x, ∑ s ∈ range x, Ψ.co d c q r s ^ 2 - lam * ∑ p ∈ range x, ∑ q ∈ range x, ∑ r ∈ range x, ∑ s ∈ range x, Ψ.co d p q r s ^ 2) atTop (𝓝 (4 * ∑ c ∈ range M, β c * (ip (con (d c) Ψ.P13)) (con (d c) Ψ.P13) - lam * (ip Ψ.P13) Ψ.P13))
  have t6 := ge_of_tendsto t5 (b := 24 * (X + 2 * a * ∑ k ∈ range nK, Ψ.B22 (v k) (g k) - a ^ 2 * κ) - 6 * Ψ.W01) (eventually_atTop.2 ⟨M, fun n hn => by
    --> n : ℕ;  hn : M ≤ n
    --> ⊢ 24 * (X + 2 * a * ∑ k ∈ range nK, (Ψ.B22 (v k)) (g k) - a ^ 2 * κ) - 6 * Ψ.W01 ≤ 4 * ∑ c ∈ range M, β c * ∑ q ∈ range n, ∑ r ∈ range n, ∑ s ∈ range n, Ψ.co d c q r s ^ 2 - lam * ∑ p ∈ range n, ∑ q ∈ range n, ∑ r ∈ range n, ∑ s ∈ range n, Ψ.co d p q r s ^ 2
    have x1 := hX n hn _ (Ψ.anti d) fun p hp q hq r hr s hs => by simp only [co, hdφ _ hp, hdφ _ hq, hdφ _ hr, hdφ _ hs]
    --> x1 : X ≤ HB β lam M0 nY Y n (Ψ.co d) (Ψ.co d)
    have x2 := (Ψ.anti d).sq n fun p => 4 * β p - lam
    --> x2 : ∑ p ∈ range n, (4 * β p - lam) * ∑ q ∈ range n, ∑ r ∈ range n, ∑ s ∈ range n, Ψ.co d p q r s ^ 2 = 6 * S4 n fun p q r s => (4 * β p - lam + (4 * β q - lam) + (4 * β r - lam) + (4 * β s - lam)) * Ψ.co d p q r s ^ 2
    have x3 := Ψ.mb2 hδ hY hg (fun y => pv n d fun r s => S2 M0 fun p q => Y y p q * Ψ.co d p q r s) fun k => a • v k
    --> x3 : ∑ y ∈ range nY, (2 * (Ψ.B22 (pv M0 φ (Y y))) (pv n d fun r s => S2 M0 fun p q => Y y p q * Ψ.co d p q r s) - (ip2 (pv n d fun r s => S2 M0 fun p q => Y y p q * Ψ.co d p q r s)) (pv n d fun r s => S2 M0 fun p q => Y y p q * Ψ.co d p q r s)) + 2 * ∑ k ∈ range nK, (Ψ.B22 (a • v k)) (g k) - ∑ k ∈ range nK, ((RR (a • v k)) (a • v k) + (∑ y ∈ range nY, (RR (pv M0 φ (Y y))) (a • v k) ^ 2) / δ) ≤ Ψ.W01 / 4
    rw [q3, q4] at x3
    --> x3 : … + 2 * (a * ∑ k ∈ range nK, (Ψ.B22 (v k)) (g k)) - a ^ 2 * κ ≤ Ψ.W01 / 4
    have x4 : (S2 n fun r s => ∑ y ∈ range nY, (S2 M0 fun p q => Y y p q * Ψ.co d p q r s) * S2 M0 fun p q => Y y p q * Ψ.co d p q r s)
        ≤ Ψ.W01 / 4 + a ^ 2 * κ - 2 * (a * ∑ k ∈ range nK, Ψ.B22 (v k) (g k)) := by
      refine le_trans ?_ (le_sub_iff_add_le.2 (sub_le_iff_le_add.1 x3))
      --> ⊢ … ≤ ∑ y ∈ range nY, (2 * (Ψ.B22 (pv M0 φ (Y y))) (pv n d fun r s => S2 M0 fun p q => Y y p q * Ψ.co d p q r s) - (ip2 (pv n d fun r s => S2 M0 fun p q => Y y p q * Ψ.co d p q r s)) (pv n d fun r s => S2 M0 fun p q => Y y p q * Ψ.co d p q r s))
      rw [S2_sum]
      --> ⊢ (∑ i ∈ range nY, S2 n fun r s => (S2 M0 fun p q => Y i p q * Ψ.co d p q r s) * S2 M0 fun p q => Y i p q * Ψ.co d p q r s) ≤ …
      refine sum_le_sum fun y _ => ?_
      --> y : ℕ;  x✝ : y ∈ range nY
      --> ⊢ (S2 n fun r s => (S2 M0 fun p q => Y y p q * Ψ.co d p q r s) * …) ≤ 2 * (Ψ.B22 (pv M0 φ (Y y))) … - (ip2 …) (pv n d fun r s => S2 M0 fun p q => Y y p q * Ψ.co d p q r s)
      have b1 := hd.pv_le n fun r s => S2 M0 fun p q => Y y p q * Ψ.co d p q r s
      --> b1 : (ip2 (pv n d fun r s => S2 M0 fun p q => Y y p q * Ψ.co d p q r s)) (pv n d fun r s => S2 M0 fun p q => Y y p q * Ψ.co d p q r s) ≤ S2 n fun p q => (S2 M0 fun p_1 q_1 => Y y p_1 q_1 * Ψ.co d p_1 q_1 p q) ^ 2
      rw [lin_pv (Ψ.B22 _), ← pv_congr (φ := φ) (d := d) fun p hp => hdφ p (by omega)]
      --> ⊢ … ≤ (2 * S2 n fun p q => (S2 M0 fun p_1 q_1 => Y y p_1 q_1 * Ψ.co d p_1 q_1 p q) * (Ψ.B22 (pv M0 d (Y y))) ((wedge (d p)) (d q))) - …
      simp only [pv_left Ψ.B22, B22_wedge, sq, co] at b1 ⊢
      --> b1 : (ip2 (pv n d fun r s => S2 M0 fun p q => Y y p q * Ψ.A (d p) (d q) (d r) (d s))) (pv n d fun r s => S2 M0 fun p q => Y y p q * Ψ.A (d p) (d q) (d r) (d s)) ≤ S2 n fun p q => (S2 M0 fun p_1 q_1 => Y y p_1 q_1 * Ψ.A (d p_1) (d q_1) (d p) (d q)) * S2 M0 fun p_1 q_1 => Y y p_1 q_1 * Ψ.A (d p_1) (d q_1) (d p) (d q)
      --> ⊢ (long)
      linarith
    have x5 : ∑ p ∈ range n, β p * ∑ q ∈ range n, ∑ r ∈ range n, ∑ s ∈ range n, Ψ.co d p q r s ^ 2 = ∑ p ∈ range M, β p * ∑ q ∈ range n, ∑ r ∈ range n, ∑ s ∈ range n, Ψ.co d p q r s ^ 2 :=
      (sum_subset (range_mono hn) fun p _ hp => by rw [hβ p (by simpa using hp), zero_mul]).symm
    have x6 : (S4 n fun p q r s => (4 * β p - lam + (4 * β q - lam) + (4 * β r - lam) + (4 * β s - lam)) * Ψ.co d p q r s ^ 2) =
        4 * S4 n fun p q r s => (β p + β q + β r + β s - lam) * (Ψ.co d p q r s * Ψ.co d p q r s) := by
      rw [← S4_mul]; /-> ⊢ … = S4 n fun p q r s => 4 * ((β p + β q + β r + β s - lam) * (Ψ.co d p q r s * Ψ.co d p q r s)) -/ exact S4_congr (by intros; /-> a✝³ : p✝ < n;  a✝² : q✝ < p✝;  a✝¹ : r✝ < q✝;  a✝ : s✝ < r✝  ⊢ (4 * β p✝ - lam + (4 * β q✝ - lam) + (4 * β r✝ - lam) + (4 * β s✝ - lam)) * Ψ.co d p✝ q✝ r✝ s✝ ^ 2 = 4 * ((β p✝ + β q✝ + β r✝ + β s✝ - lam) * (Ψ.co d p✝ q✝ r✝ s✝ * Ψ.co d p✝ q✝ r✝ s✝)) -/ ring)
    rw [x6] at x2
    --> x2 : … = 6 * (4 * S4 n fun p q r s => (β p + β q + β r + β s - lam) * (Ψ.co d p q r s * Ψ.co d p q r s))
    conv_lhs at x2 => simp only [sub_mul, sum_sub_distrib, mul_assoc, ← mul_sum]
    --> x2 : 4 * ∑ i ∈ range n, β i * ∑ q ∈ range n, ∑ r ∈ range n, ∑ s ∈ range n, Ψ.co d i q r s ^ 2 - lam * ∑ i ∈ range n, ∑ q ∈ range n, ∑ r ∈ range n, ∑ s ∈ range n, Ψ.co d i q r s ^ 2 = …
    unfold HB at x1
    --> x1 : X ≤ (S4 n fun p q r s => (β p + β q + β r + β s - lam) * (Ψ.co d p q r s * Ψ.co d p q r s)) + S2 n fun r s => ∑ y ∈ range nY, (S2 M0 fun p q => Y y p q * Ψ.co d p q r s) * S2 M0 fun p q => Y y p q * Ψ.co d p q r s
    linarith⟩)
  --> t6 : 24 * (X + 2 * a * ∑ k ∈ range nK, (Ψ.B22 (v k)) (g k) - a ^ 2 * κ) - 6 * Ψ.W01 ≤ 4 * ∑ c ∈ range M, β c * (ip (con (d c) Ψ.P13)) (con (d c) Ψ.P13) - lam * (ip Ψ.P13) Ψ.P13
  rw [sum_congr rfl (s₁ := range M) (g := fun p => β p * ip (con (φ p) Ψ.P13) (con (φ p) Ψ.P13)) fun p hp => by rw [hdφ p (mem_range.1 hp)], norm13] at t6
  --> t6 : … ≤ 4 * ∑ p ∈ range M, β p * (ip (con (φ p) Ψ.P13)) (con (φ p) Ψ.P13) - lam * ∫ (x : Config 4), Ψ.ψ x ^ 2
  rw [← hκ, Ψ.energy ε]
  --> ⊢ 24 * (… - a ^ 2 * (κ + …)) ≤ (4 * Ψ.h0 ε + 6 * Ψ.W01 + (enuc - 4 * ε) * ∫ (x : Config 4), Ψ.ψ x ^ 2) - …
  linarith
end St
end
end BH
end

-- Module Parity
section
namespace BH
open MeasureTheory Finset Real QM Numerics
noncomputable section
theorem sg_eq (s : ℕ) : sg s = (-1) ^ s := by
  unfold sg; rw [neg_one_pow_eq_pow_mod_two]
  rcases Nat.mod_two_eq_zero_or_one s with h | h <;> simp [h]
theorem sg_add (s t : ℕ) : sg (s + t) = sg s * sg t := by simp [sg_eq, pow_add]
theorem sg_congr {s t : ℕ} (h : s % 2 = t % 2) : sg s = sg t := by simp only [sg, h]
@[simp] theorem sg_zero : sg 0 = 1 := by simp [sg_eq]
@[simp] theorem sg_one : sg 1 = -1 := by simp [sg_eq]
theorem sg_cases (s : ℕ) : (s % 2 = 0 ∧ sg s = 1) ∨ (s % 2 = 1 ∧ sg s = -1) := by
  rcases Nat.mod_two_eq_zero_or_one s with h | h <;> simp [sg, h]
theorem sg_sq (s : ℕ) : sg s * sg s = 1 := by rcases sg_cases s with h | h <;> simp [h.2]
def mir : Space ≃ₗᵢ[ℝ] Space where
  toFun x := !₂[x 0, x 1, -x 2]
  invFun x := !₂[x 0, x 1, -x 2]
  map_add' x y := by ext i; fin_cases i <;> simp [add_comm]
  map_smul' x y := by ext i; fin_cases i <;> simp
  left_inv x := by ext i; fin_cases i <;> simp
  right_inv x := by ext i; fin_cases i <;> simp
  norm_map' x := by
    change ‖(!₂[x 0, x 1, -x 2] : Space)‖ = _
    simp [EuclideanSpace.norm_eq, Fin.sum_univ_three]
theorem mir_eq (x : Space) : mir x = !₂[x 0, x 1, -x 2] := rfl
theorem mir_mir (x : Space) : mir (mir x) = x := mir.left_inv x
theorem mir_pot (x : Config 4) : SS.potential (fun i => mir (x i)) = SS.potential x := by
  have h (y : Space) (a b : ℝ) : ‖mir y - !₂[a, b, 0]‖ = ‖y - !₂[a, b, 0]‖ := by
    rw [← mir.norm_map (y - _), map_sub]; /-> ⊢ ‖mir y - !₂[a, b, 0]‖ = ‖mir y - mir !₂[a, b, 0]‖ -/ simp [mir_eq]
  simp only [SS, molecule, coulomb, ← map_sub, mir.norm_map, nuclei, List.map, h]
def St.Par (Ψ : St) (s : ℕ) : Prop := ∀ x, Ψ.ψ (fun i => mir (x i)) = sg s * Ψ.ψ x
theorem mir_sim (ψ : Config 4 → ℝ) : ∫ x : Config 4, (ψ fun i => mir (x i)) = (∫ x, ψ x) ∧
      (Test ψ → Test fun x : Config 4 => ψ fun i => mir (x i)) ∧
      ∀ j x, gradSqOf j (fun x => ψ fun i => mir (x i)) x = gradSqOf j ψ fun i => mir (x i) := by
  simpa only [one_smul, add_zero, one_pow, div_one, one_mul] using similarity mir 0 one_pos ψ
def HasPar (a : F1) (s : ℕ) : Prop := ∀ y, a.f (mir y) = sg s * a.f y
theorem St.Par.zero {Ψ : St} {s i j k l : ℕ} (h : Ψ.Par s) {a b c d : F1} (ha : HasPar a i) (hb : HasPar b j) (hc : HasPar c k) (hd : HasPar d l)
    (hs : (i + j + k + l + s) % 2 ≠ 0) : Ψ.A a b c d = 0 := by
  have : Ψ.A a b c d = sg (i + j + k + l + s) * Ψ.A a b c d := by
    rw [St.A_eq, ← integral_const_mul, ← (mir_sim _).1]
    --> ⊢ (∫ (x : Config 4), RP.f a ((fun i => mir (x i)) 0) * (RP.f b ((fun i => mir (x i)) 1) * (RP.f c ((fun i => mir (x i)) 2) * RP.f d ((fun i => mir (x i)) 3))) * Ψ.ψ fun i => mir (x i)) = ∫ (a_1 : Config 4), sg (i + j + k + l + s) * (RP.f a (a_1 0) * (RP.f b (a_1 1) * (RP.f c (a_1 2) * RP.f d (a_1 3))) * Ψ.ψ a_1)
    congr 1; ext x; simp only [h _, ha _, hb _, hc _, hd _, sg_add]; /-> x : Config 4  ⊢ sg i * RP.f a (x 0) * (sg j * RP.f b (x 1) * (sg k * RP.f c (x 2) * (sg l * RP.f d (x 3)))) * (sg s * Ψ.ψ x) = sg i * sg j * sg k * sg l * sg s * (RP.f a (x 0) * (RP.f b (x 1) * (RP.f c (x 2) * RP.f d (x 3))) * Ψ.ψ x) -/ ring
  rw [sg_congr (t := 1) (by omega), sg_one] at this; /-> this : Ψ.A a b c d = -1 * Ψ.A a b c d -/ linarith
theorem split {E : ℝ} (h : ∀ s < 2, ∀ Ψ : St, Ψ.Par s → E * ∫ x, Ψ.ψ x ^ 2 ≤ SS.energy Ψ.ψ) : E ≤ quantity := by
  refine (regular_molecule 4 4 nuclei).le_groundEnergy_iff.2 fun ψ ht hp => ?_
  --> ψ : (Fin 4 → Space) → ℝ;  ht : Test ψ;  hp : (molecule 4 4 nuclei).Allowed ψ
  --> ⊢ E * ∫ (x : Fin 4 → Space), ψ x ^ 2 ≤ (molecule 4 4 nuclei).energy ψ
  obtain ⟨χ, hχ⟩ : ∃ χ : Config 4 → ℝ, χ = fun x => ψ fun i => mir (x i) := ⟨_, rfl⟩
  have tχ : Test χ := hχ ▸ (mir_sim ψ).2.1 ht
  have pχ : Pauli 4 χ := hχ ▸ fun i j a b x => hp i j a b fun i => mir (x i)
  have n1 : ∫ x, χ x ^ 2 = ∫ x, ψ x ^ 2 := hχ ▸ (mir_sim fun x => ψ x ^ 2).1
  have e1 : SS.energy χ = SS.energy ψ := by
    rw [energy_eq SSw ht.trial, energy_eq SSw tχ.trial, ← (mir_sim fun x => SS.potential x * ψ x ^ 2).1, hχ]
    --> ⊢ ∑ i, (∫ (x : Config 4), gradSqOf i (fun x => ψ fun i => mir (x i)) x) / (2 * SS.mass i) + ∫ (x : Fin 4 → Space), SS.potential x * (fun x => ψ fun i => mir (x i)) x ^ 2 = ∑ i, (∫ (x : Config 4), gradSqOf i ψ x) / (2 * SS.mass i) + ∫ (x : Config 4), (SS.potential fun i => mir (x i)) * (ψ fun i => mir (x i)) ^ 2
    simp only [(mir_sim ψ).2.2, mir_pot, fun i => (mir_sim (gradSqOf i ψ)).1]
  have key (s : ℕ) (hs : s < 2) : E * ((∫ x, ψ x ^ 2) + (∫ x, χ x ^ 2) + 2 * sg s * ∫ x, ψ x * χ x) ≤
      SS.energy ψ + SS.energy χ + sg s * (form SS ψ χ + form SS χ ψ) := by
    have a1 := h s hs ⟨fun x => ψ x + sg s * χ x, by fun_prop, fun i j a b x => by simp only [hp i j a b x, pχ i j a b x]; /-> i j : Fin 4;  a : i ≠ j;  b : ↑i < 4 ↔ ↑j < 4;  x : Fin 4 → Space  ⊢ -ψ x + sg s * -χ x = -(ψ x + sg s * χ x) -/ ring⟩
      (fun x => by simp only [hχ, mir_mir]; /-> x : Config 4  ⊢ ((ψ fun i => mir (x i)) + sg s * ψ fun i => x i) = sg s * (ψ x + sg s * ψ fun i => mir (x i)) -/ linear_combination (-ψ fun i => mir (x i)) * sg_sq s)
    --> a1 : E * ∫ (x : Config 4), { ψ := fun x => ψ x + sg s * χ x, test := ⋯, pauli := ⋯ }.ψ x ^ 2 ≤ SS.energy { ψ := fun x => ψ x + sg s * χ x, test := ⋯, pauli := ⋯ }.ψ
    have a2 := form_sum_sum SSw univ univ ![1, sg s] ![1, sg s] (u := ![ψ, χ]) (w := ![ψ, χ])
      (by simp [Fin.forall_fin_two, ht.trial, tχ.trial]) (by simp [Fin.forall_fin_two, ht.trial, tχ.trial])
    --> a2 : (form SS (fun x => ∑ i, ![1, sg s] i * ![ψ, χ] i x) fun x => ∑ j, ![1, sg s] j * ![ψ, χ] j x) = ∑ i, ∑ j, ![1, sg s] i * form SS (![ψ, χ] i) (![ψ, χ] j) * ![1, sg s] j
    simp only [Fin.sum_univ_two, Matrix.cons_val_zero, Matrix.cons_val_one, one_mul, form_self] at a2
    --> a2 : (SS.energy fun x => ψ x + sg s * χ x) = SS.energy ψ * 1 + form SS ψ χ * sg s + (sg s * form SS χ ψ * 1 + sg s * SS.energy χ * sg s)
    have a3 (x) : (ψ x + sg s * χ x) ^ 2 = ψ x ^ 2 + χ x ^ 2 + 2 * sg s * (ψ x * χ x) := by linear_combination χ x ^ 2 * sg_sq s
    simp only [a2, a3] at a1
    --> a1 : E * ∫ (x : Config 4), ψ x ^ 2 + χ x ^ 2 + 2 * sg s * (ψ x * χ x) ≤ SS.energy ψ * 1 + form SS ψ χ * sg s + (sg s * form SS χ ψ * 1 + sg s * SS.energy χ * sg s)
    simp (disch := fun_prop) only [integral_add, integral_const_mul] at a1
    --> a1 : E * (((∫ (a : Config 4), ψ a ^ 2) + ∫ (a : Config 4), χ a ^ 2) + 2 * sg s * ∫ (a : Config 4), ψ a * χ a) ≤ …
    refine a1.trans (le_of_eq ?_)
    --> ⊢ SS.energy ψ * 1 + form SS ψ χ * sg s + (sg s * form SS χ ψ * 1 + sg s * SS.energy χ * sg s) = …
    linear_combination SS.energy χ * sg_sq s
  have k0 := key 0 (by norm_num)
  --> k0 : E * (((∫ (x : Fin 4 → Space), ψ x ^ 2) + ∫ (x : Config 4), χ x ^ 2) + 2 * sg 0 * ∫ (x : Fin 4 → Space), ψ x * χ x) ≤ SS.energy ψ + SS.energy χ + sg 0 * (form SS ψ χ + form SS χ ψ)
  have k1 := key 1 (by norm_num)
  --> k1 : E * (((∫ (x : Fin 4 → Space), ψ x ^ 2) + ∫ (x : Config 4), χ x ^ 2) + 2 * sg 1 * ∫ (x : Fin 4 → Space), ψ x * χ x) ≤ SS.energy ψ + SS.energy χ + sg 1 * (form SS ψ χ + form SS χ ψ)
  simp only [sg_zero, sg_one, n1, e1] at k0 k1
  --> k0 : E * (((∫ (x : Fin 4 → Space), ψ x ^ 2) + ∫ (x : Fin 4 → Space), ψ x ^ 2) + 2 * 1 * ∫ (x : Fin 4 → Space), ψ x * χ x) ≤ SS.energy ψ + SS.energy ψ + 1 * (form SS ψ χ + form SS χ ψ)
  --> k1 : E * (((∫ (x : Fin 4 → Space), ψ x ^ 2) + ∫ (x : Fin 4 → Space), ψ x ^ 2) + 2 * -1 * ∫ (x : Fin 4 → Space), ψ x * χ x) ≤ SS.energy ψ + SS.energy ψ + -1 * (form SS ψ χ + form SS χ ψ)
  change _ ≤ SS.energy ψ
  --> ⊢ E * ∫ (x : Fin 4 → Space), ψ x ^ 2 ≤ SS.energy ψ
  linarith
end
end BH
end

-- Module Gau
section
namespace BH
open MeasureTheory Finset Real QM Numerics Filter Topology
noncomputable section
def gs (u : ℝ) (P : Space) (x : Space) : ℝ := gv u (‖x - P‖ ^ 2)
variable {u v : ℝ}
theorem gs_eq (u P) : gs u P = fun x => (√(π * u) ^ 3)⁻¹ * exp (-u⁻¹ * ‖x - P‖ ^ 2) := by
  ext x; simp only [gs, gv]; /-> x : Space  ⊢ rexp (-(‖x - P‖ ^ 2 / u)) / √(π * u) ^ 3 = (√(π * u) ^ 3)⁻¹ * rexp (-u⁻¹ * ‖x - P‖ ^ 2) -/ ring_nf
theorem gs_gto (u P) : gs u P = fun x => (√(π * u) ^ 3)⁻¹ * gto u⁻¹ P 0 x := by
  simp [gs_eq, gto]
theorem gs_trial (hu : 0 < u) (P) : Trial (gs u P) := by
  have : 0 < u⁻¹ := by positivity
  rw [gs_gto]; fun_prop (disch := assumption)
theorem gs_avg (hu : 0 < u) (P) : (∫ x, gs u P x = 1) ∧ (∀ C, ∫ x, 1 / ‖x - C‖ * gs u P x = ai u (‖P - C‖ ^ 2)) ∧
    ∀ C, ∫ x, ‖x - C‖ * gs u P x = ar u (‖P - C‖ ^ 2) := by
  let K : Matrix (Fin 1) (Fin 1) ℝ := Matrix.diagonal fun _ => u
  have hK : K.PosDef := Matrix.PosDef.diagonal fun _ => hu
  let w : Fin 1 → ℝ := fun _ => 1
  have hw : w ≠ 0 := fun h => by simpa [w] using congrFun h 0
  have hc : ECG.cov K w w = u := by simp [ECG.cov, K, w]
  have hm : ECG.combo w (fun _ => P) = P := by simp [ECG.combo, w]
  --> hm : (ECG.combo w fun x => P) = P
  have h (f : Space → ℝ) : ∫ x, f x * gs u P x = ECG.avg K (fun _ => P) fun x => f (ECG.combo w x) := by
    rw [ECG.avg_comp_combo hK hw, hc, hm, ← integral_div, gs_eq]; congr 1; ext; /-> ⊢ f x✝ * (fun x => (√(π * u) ^ 3)⁻¹ * rexp (-u⁻¹ * ‖x - P‖ ^ 2)) x✝ = f x✝ * rexp (-u⁻¹ * ‖x✝ - P‖ ^ 2) / √(π * u) ^ 3 -/ ring
  --> h : ∀ (f : Space → ℝ), ∫ (x : Space), f x * gs u P x = ECG.avg K (fun x => P) fun x => f (ECG.combo w x)
  refine ⟨?_, fun C => ?_, fun C => ?_⟩
  --> ⊢ ∫ (x : Space), gs u P x = 1
  · have := h fun _ => 1
    --> this : ∫ (x : Space), 1 * gs u P x = ECG.avg K (fun x => P) fun x => 1
    rw [ECG.avg_const hK] at this; /-> this : ∫ (x : Space), 1 * gs u P x = 1 -/ simpa using this
  --> C : Space  ⊢ ∫ (x : Space), 1 / ‖x - C‖ * gs u P x = ai u (‖P - C‖ ^ 2)
  · rw [h, ECG.avg_inv hK hw, hc, hm, ai_eq]
  --> C : Space
  · have h2 := ECG.avg_sq_div_norm hK hw (fun _ => P) w C C
    --> h2 : (ECG.avg K (fun x => P) fun x => ‖ECG.combo w x - C‖ ^ 2 / ‖ECG.combo w x - C‖) = qm_avg_sq_div (ECG.cov K w w) (ECG.cov K w w) (ECG.cov K w w) (‖(ECG.combo w fun x => P) - C‖ ^ 2) (inner ℝ ((ECG.combo w fun x => P) - C) ((ECG.combo w fun x => P) - C)) (‖(ECG.combo w fun x => P) - C‖ ^ 2)
    have e (r : ℝ) : r ^ 2 / r = r := by rw [sq, mul_self_div_self]
    simp only [e, hc, hm, real_inner_self_eq_norm_sq] at h2
    --> h2 : (ECG.avg K (fun x => P) fun x => ‖ECG.combo w x - C‖) = qm_avg_sq_div u u u (‖P - C‖ ^ 2) (‖P - C‖ ^ 2) (‖P - C‖ ^ 2)
    rw [h, h2]
    --> ⊢ qm_avg_sq_div u u u (‖P - C‖ ^ 2) (‖P - C‖ ^ 2) (‖P - C‖ ^ 2) = ar u (‖P - C‖ ^ 2)
    generalize ‖P - C‖ ^ 2 = p
    --> p : ℝ  ⊢ qm_avg_sq_div u u u p p p = ar u p
    obtain ⟨x, rfl⟩ : ∃ x, p = x * u := ⟨p / u, by field_simp⟩
    --> ⊢ qm_avg_sq_div u u u (x * u) (x * u) (x * u) = ar u (x * u)
    have b0 := boys_succ 0 x
    --> b0 : (2 * ↑0 + 1) * boys 0 x = 2 * x * boys (0 + 1) x + rexp (-x)
    have b1 := boys_succ 1 x
    --> b1 : (2 * ↑1 + 1) * boys 1 x = 2 * x * boys (1 + 1) x + rexp (-x)
    simp only [ar, ai_eq, qm_avg_inv, qm_avg_sq_div, div_self hu.ne', mul_div_cancel_right₀ _ hu.ne']
    --> ⊢ 2 / √(π * u) * ((x * u + 3 / 2 * u) * boys 0 x - 1 * (2 * (x * u) + 3 / 2 * u) * boys 1 x + 1 ^ 2 * (x * u) * boys 2 x) = (x * u + u / 2) * (2 / √(π * u) * boys 0 x) + u / √(π * u) * rexp (-x)
    norm_num at b0 b1
    --> b0 : boys 0 x = 2 * x * boys 1 x + rexp (-x);  b1 : 3 * boys 1 x = 2 * x * boys 2 x + rexp (-x)
    linear_combination (2 / √(π * u) * u) * b0 - (u / √(π * u)) * b1
theorem gs_mul (hu : 0 < u) (hv : 0 < v) (P Q x) : gs u P x * gs v Q x =
    gv (u + v) (‖P - Q‖ ^ 2) * gs (u * v / (u + v)) ((u + v)⁻¹ • (v • P + u • Q)) x := by
  simp only [gs, gv, div_mul_div_comm, ← exp_add, ← mul_pow]
  --> ⊢ rexp (-(‖x - P‖ ^ 2 / u) + -(‖x - Q‖ ^ 2 / v)) / (√(π * u) * √(π * v)) ^ 3 = rexp (-(‖P - Q‖ ^ 2 / (u + v)) + -(‖x - (u + v)⁻¹ • (v • P + u • Q)‖ ^ 2 / (u * v / (u + v)))) / (√(π * (u + v)) * √(π * (u * v / (u + v)))) ^ 3
  rw [← sqrt_mul (by positivity), ← sqrt_mul (by positivity)]
  --> ⊢ … / √(π * u * (π * v)) ^ 3 = … / √(π * (u + v) * (π * (u * v / (u + v)))) ^ 3
  congr 2
  --> ⊢ -(‖x - P‖ ^ 2 / u) + -(‖x - Q‖ ^ 2 / v) = -(‖P - Q‖ ^ 2 / (u + v)) + …
  · simp only [nsq, PiLp.sub_apply, PiLp.smul_apply, PiLp.add_apply, smul_eq_mul]; field_simp; ring
  --> ⊢ √(π * u * (π * v)) = √(π * (u + v) * (π * (u * v / (u + v))))
  · congr 1; /-> ⊢ π * u * (π * v) = π * (u + v) * (π * (u * v / (u + v))) -/ field_simp
theorem gs_over (hu : 0 < u) (hv : 0 < v) (P Q) : ∫ x, gs u P x * gs v Q x = gv (u + v) (‖P - Q‖ ^ 2) := by
  simp only [gs_mul hu hv, integral_const_mul]; rw [(gs_avg (by positivity) _).1, mul_one]
theorem norm_w (C : Space) : Weight fun x : Space => ‖x - C‖ := Slow.weight (by fun_prop)
theorem inv_w (C : Space) : Weight fun x : Space => 1 / ‖x - C‖ := by simpa using Weight.inv_norm (Onto.id.sub_const C)
theorem gs_r12 (hu : 0 < u) (hv : 0 < v) (P Q) : ∫ x, ∫ y, ‖x - y‖ * (gs u P x * gs v Q y) = ar (u + v) (‖P - Q‖ ^ 2) := by
  have h := hermiteGauss_interaction (l := 0) (m := 0) (P := P) (Q := Q) (inv_pos.2 hu) (inv_pos.2 hv) (norm_w 0)
  --> h : ∫ (x : Space) (y : Space), hermiteGauss u⁻¹ 0 (P - x) * hermiteGauss v⁻¹ 0 (Q - y) * ‖x - y - 0‖ = (-1) ^ (0 0 + 0 1 + 0 2) * √(π / (u⁻¹ + v⁻¹)) ^ 3 * ∫ (x : Space), ‖x - Q - 0‖ * hermiteGauss (u⁻¹ * v⁻¹ / (u⁻¹ + v⁻¹)) (0 + 0) (P - x)
  have e (u P x) : gs u P x = (√(π * u) ^ 3)⁻¹ * hermiteGauss u⁻¹ 0 (P - x) := by
    have z (p x : ℝ) : qm_gauss_derivative 0 p x = 1 := by rw [qm_gauss_derivative]; /-> ⊢ (if 0 = 0 then 1 else -2 * p * if 0 = 1 then x else x * qm_gauss_derivative (0 - 1) p x + ↑(0 - 1) * qm_gauss_derivative (0 - 2) p x) = 1 -/ simp
    simp [gs_eq, hermiteGauss, z, norm_sub_rev]
  have e2 : u⁻¹ * v⁻¹ / (u⁻¹ + v⁻¹) = (u + v)⁻¹ := by field_simp; /-> ⊢ u + v = v + u -/ ring
  simp only [e2, sub_zero, Pi.zero_apply, add_zero, pow_zero, one_mul] at h
  --> h : ∫ (x : Space) (y : Space), … * ‖x - y‖ = √(π / (u⁻¹ + v⁻¹)) ^ 3 * ∫ (x : Space), ‖x - Q‖ * hermiteGauss (u + v)⁻¹ 0 (P - x)
  rw [← (gs_avg (add_pos hu hv) P).2.2]
  --> ⊢ ∫ (x : Space) (y : Space), ‖x - y‖ * (gs u P x * gs v Q y) = ∫ (x : Space), ‖x - Q‖ * gs (u + v) P x
  have e3 : (√(π * (u + v)))⁻¹ = (√(π * u))⁻¹ * (√(π * v))⁻¹ * √(π / (u⁻¹ + v⁻¹)) := by
    simp only [← sqrt_inv]
    --> ⊢ √(π * (u + v))⁻¹ = √(π * u)⁻¹ * √(π * v)⁻¹ * √(π / (u⁻¹ + v⁻¹))
    rw [← sqrt_mul (by positivity), ← sqrt_mul (by positivity)]; congr 1; field_simp; /-> ⊢ v + u = u + v -/ ring
  have h' := congrArg ((√(π * u) ^ 3)⁻¹ * (√(π * v) ^ 3)⁻¹ * ·) h
  --> h' : (√(π * u) ^ 3)⁻¹ * (√(π * v) ^ 3)⁻¹ * ∫ (x : Space) (y : Space), hermiteGauss u⁻¹ 0 (P - x) * hermiteGauss v⁻¹ 0 (Q - y) * ‖x - y‖ = (√(π * u) ^ 3)⁻¹ * (√(π * v) ^ 3)⁻¹ * (√(π / (u⁻¹ + v⁻¹)) ^ 3 * ∫ (x : Space), ‖x - Q‖ * hermiteGauss (u + v)⁻¹ 0 (P - x))
  simp only [← integral_const_mul] at h'
  --> h' : ∫ (a : Space) (a_1 : Space), (√(π * u) ^ 3)⁻¹ * (√(π * v) ^ 3)⁻¹ * (hermiteGauss u⁻¹ 0 (P - a) * hermiteGauss v⁻¹ 0 (Q - a_1) * ‖a - a_1‖) = ∫ (a : Space), (√(π * u) ^ 3)⁻¹ * (√(π * v) ^ 3)⁻¹ * (√(π / (u⁻¹ + v⁻¹)) ^ 3 * (‖a - Q‖ * hermiteGauss (u + v)⁻¹ 0 (P - a)))
  refine Eq.trans ?_ (h'.trans ?_)
  --> ⊢ … = ∫ (a : Space) (a_1 : Space), (√(π * u) ^ 3)⁻¹ * (√(π * v) ^ 3)⁻¹ * (hermiteGauss u⁻¹ 0 (P - a) * hermiteGauss v⁻¹ 0 (Q - a_1) * ‖a - a_1‖)
  · congr 1; ext x; congr 1; ext y; simp only [e]; /-> x y : Space  ⊢ ‖x - y‖ * ((√(π * u) ^ 3)⁻¹ * hermiteGauss u⁻¹ 0 (P - x) * ((√(π * v) ^ 3)⁻¹ * hermiteGauss v⁻¹ 0 (Q - y))) = (√(π * u) ^ 3)⁻¹ * (√(π * v) ^ 3)⁻¹ * (hermiteGauss u⁻¹ 0 (P - x) * hermiteGauss v⁻¹ 0 (Q - y) * ‖x - y‖) -/ ring
  --> ⊢ ∫ (a : Space), (√(π * u) ^ 3)⁻¹ * (√(π * v) ^ 3)⁻¹ * (√(π / (u⁻¹ + v⁻¹)) ^ 3 * (‖a - Q‖ * hermiteGauss (u + v)⁻¹ 0 (P - a))) = …
  · congr 1; ext x; simp only [e, ← inv_pow, e3]; /-> x : Space  ⊢ (√(π * u))⁻¹ ^ 3 * (√(π * v))⁻¹ ^ 3 * (√(π / (u⁻¹ + v⁻¹)) ^ 3 * (‖x - Q‖ * hermiteGauss (u + v)⁻¹ 0 (P - x))) = ‖x - Q‖ * (((√(π * u))⁻¹ * (√(π * v))⁻¹ * √(π / (u⁻¹ + v⁻¹))) ^ 3 * hermiteGauss (u + v)⁻¹ 0 (P - x)) -/ ring
def gt (u p : ℝ) := gv u p * (3 / u - 2 * p / u ^ 2)
theorem gv_der (hu : 0 < u) (p) : HasDerivAt (gv · p) (-gt u p / 2) u := …  -- left out, as it's proved elsewhere
theorem ai_soft (hu : 0 < u) (r : ℝ) : ai u (r ^ 2) = softCoulomb (√u)⁻¹ r := by
  rw [ai_eq, softCoulomb_eq_boys, qm_avg_inv, inv_pow, sq_sqrt hu.le, sqrt_mul pi_pos.le]; /-> ⊢ 2 / (√π * √u) * boys 0 (r ^ 2 / u) = 2 * (√u)⁻¹ / √π * boys 0 (u⁻¹ * r ^ 2) -/ ring_nf
theorem ai_der (hu : 0 < u) (r : ℝ) : HasDerivAt (fun u => ai u (r ^ 2) / (2 * π)) (-gv u (r ^ 2) / 2) u := by
  have hs : 0 < √u := by positivity
  have hp : 0 < √π := by positivity
  have h := ((Kernel.hasDerivAt_soft (√u)⁻¹ r).comp u ((hasDerivAt_sqrt hu.ne').fun_inv hs.ne')).div_const (2 * π)
  --> h : HasDerivAt (fun x => ((fun x => softCoulomb x r) ∘ fun i => (√i)⁻¹) x / (2 * π)) (2 / √π * rexp (-(√u)⁻¹ ^ 2 * r ^ 2) * (-(1 / (2 * √u)) / √u ^ 2) / (2 * π)) u
  refine (h.congr_deriv ?_).congr_of_eventuallyEq ?_
  --> ⊢ 2 / √π * rexp (-(√u)⁻¹ ^ 2 * r ^ 2) * (-(1 / (2 * √u)) / √u ^ 2) / (2 * π) = -gv u (r ^ 2) / 2
  · have e : -(√u)⁻¹ ^ 2 * r ^ 2 = -(r ^ 2 / u) := by rw [inv_pow, sq_sqrt hu.le]; /-> ⊢ -u⁻¹ * r ^ 2 = -(r ^ 2 / u) -/ ring
    rw [e, gv, sqrt_mul pi_pos.le]
    --> ⊢ 2 / √π * rexp (-(r ^ 2 / u)) * (-(1 / (2 * √u)) / √u ^ 2) / (2 * π) = -(rexp (-(r ^ 2 / u)) / (√π * √u) ^ 3) / 2
    have e := (sq_sqrt pi_pos.le).symm
    --> e : π = √π ^ 2
    generalize √π = s at *
    --> s : ℝ;  hp : 0 < s
    --> h : HasDerivAt … (2 / s * rexp (-(√u)⁻¹ ^ 2 * r ^ 2) * (-(1 / (2 * √u)) / √u ^ 2) / (2 * π)) u
    --> e : π = s ^ 2
    --> ⊢ 2 / s * rexp (-(r ^ 2 / u)) * (-(1 / (2 * √u)) / √u ^ 2) / (2 * π) = -(rexp (-(r ^ 2 / u)) / (s * √u) ^ 3) / 2
    rw [e]; /-> ⊢ … / (2 * s ^ 2) = … -/ field_simp
  --> ⊢ (fun u => ai u (r ^ 2) / (2 * π)) =ᶠ[𝓝 u] fun x => ((fun x => softCoulomb x r) ∘ fun i => (√i)⁻¹) x / (2 * π)
  · filter_upwards [lt_mem_nhds hu] with v hv; /-> v : ℝ;  hv : 0 < v  ⊢ ai v (r ^ 2) / (2 * π) = ((fun x => softCoulomb x r) ∘ fun i => (√i)⁻¹) v / (2 * π) -/ simp [ai_soft hv]
theorem ai_lim (r : ℝ) : Tendsto (fun u => ai u (r ^ 2) / (2 * π)) atTop (𝓝 0) := by
  have h := (((Kernel.hasDerivAt_soft 0 r).continuousAt.tendsto).comp tendsto_sqrt_atTop.inv_tendsto_atTop).div_const (2 * π)
  --> h : Tendsto (fun a => ((fun x => softCoulomb x r) ∘ (fun x => √x)⁻¹) a / (2 * π)) atTop (𝓝 (softCoulomb 0 r / (2 * π)))
  rw [show softCoulomb 0 r = 0 by simp [softCoulomb], zero_div] at h
  --> h : Tendsto (fun a => ((fun x => softCoulomb x r) ∘ (fun x => √x)⁻¹) a / (2 * π)) atTop (𝓝 0)
  refine h.congr' ?_
  --> ⊢ (fun a => ((fun x => softCoulomb x r) ∘ (fun x => √x)⁻¹) a / (2 * π)) =ᶠ[atTop] fun u => ai u (r ^ 2) / (2 * π)
  filter_upwards [eventually_gt_atTop 0] with v hv; /-> v : ℝ;  hv : 0 < v  ⊢ ((fun x => softCoulomb x r) ∘ (fun x => √x)⁻¹) v / (2 * π) = ai v (r ^ 2) / (2 * π) -/ simp [ai_soft hv]
theorem gs_lim (P) {g : Space → ℝ} (hg : Trial g) : Tendsto (fun u => ∫ x, gs u P x * g x) atTop (𝓝 0) := by
  have h := (((tendsto_sqrt_atTop.comp (tendsto_id.const_mul_atTop pi_pos)).inv_tendsto_atTop).pow 3).mul_const (∫ x, ‖g x‖)
  --> h : Tendsto (fun x => ((fun x => √x) ∘ fun x => π * id x)⁻¹ x ^ 3 * ∫ (x : Space), ‖g x‖) atTop (𝓝 (0 ^ 3 * ∫ (x : Space), ‖g x‖))
  rw [zero_pow (by norm_num), zero_mul] at h
  --> h : Tendsto (fun x => ((fun x => √x) ∘ fun x => π * id x)⁻¹ x ^ 3 * ∫ (x : Space), ‖g x‖) atTop (𝓝 0)
  refine squeeze_zero_norm' ?_ h
  --> ⊢ ∀ᶠ (n : ℝ) in atTop, ‖∫ (x : Space), gs n P x * g x‖ ≤ ((fun x => √x) ∘ fun x => π * id x)⁻¹ n ^ 3 * ∫ (x : Space), ‖g x‖
  filter_upwards [eventually_gt_atTop 0] with u hu
  --> u : ℝ;  hu : 0 < u
  --> ⊢ ‖∫ (x : Space), gs u P x * g x‖ ≤ ((fun x => √x) ∘ fun x => π * id x)⁻¹ u ^ 3 * ∫ (x : Space), ‖g x‖
  rw [← integral_const_mul]
  --> ⊢ ‖∫ (x : Space), gs u P x * g x‖ ≤ ∫ (a : Space), ((fun x => √x) ∘ fun x => π * id x)⁻¹ u ^ 3 * ‖g a‖
  refine norm_integral_le_of_norm_le (hg.rapid.integrable.norm.const_mul _) (.of_forall fun x => ?_)
  --> x : Space  ⊢ ‖gs u P x * g x‖ ≤ ((fun x => √x) ∘ fun x => π * id x)⁻¹ u ^ 3 * ‖g x‖
  rw [norm_mul]; gcongr
  --> ⊢ ‖gs u P x‖ ≤ ((fun x => √x) ∘ fun x => π * id x)⁻¹ u ^ 3
  simp only [gs, gv, Pi.inv_apply, Function.comp, id]
  --> ⊢ ‖rexp (-(‖x - P‖ ^ 2 / u)) / √(π * u) ^ 3‖ ≤ (√(π * u))⁻¹ ^ 3
  rw [norm_of_nonneg (by positivity), inv_pow, ← one_div]; gcongr
  --> ⊢ rexp (-(‖x - P‖ ^ 2 / u)) ≤ 1
  exact exp_le_one_iff.2 (neg_nonpos.2 (by positivity))
theorem gs_der (hu : 0 < u) (P) {g : Space → ℝ} (hg : Trial g) :
    HasDerivAt (fun u => ∫ x, gs u P x * g x) (-form₁ (fun _ => 0) (gs u P) g / 2) u := by
  have ht := gs_trial hu P
  --> ht : Trial (gs u P)
  have h := hasDerivAt_integral_of_dominated_loc_of_deriv_le (μ := volume) (F := fun u x => gs u P x * g x) (x₀ := u)
    (F' := fun u x => -gt u (‖x - P‖ ^ 2) / 2 * g x) (s := Set.Ioi (u / 2)) (bound := fun x => 3 / (√(π * (u / 2)) ^ 3 * (u / 2)) * ‖g x‖)
    (Ioi_mem_nhds (by linarith)) (by
      --> ⊢ ∀ᶠ (x : ℝ) in 𝓝 u, AEStronglyMeasurable (fun x_1 => gs x P x_1 * g x_1) volume
      filter_upwards [lt_mem_nhds hu] with v hv
      --> v : ℝ;  hv : 0 < v  ⊢ AEStronglyMeasurable (fun x => gs v P x * g x) volume
      have := gs_trial hv P
      --> this : Trial (gs v P)
      exact Integrable.aestronglyMeasurable (by fun_prop)) (by fun_prop)
    ((Continuous.aestronglyMeasurable (by simp only [gt, gv]; fun_prop)).mul hg.rapid.integrable.1)
    (.of_forall fun x v (hv : u / 2 < v) => by
      --> x : Space;  v : ℝ;  hv : u / 2 < v
      --> ⊢ ‖-gt v (‖x - P‖ ^ 2) / 2 * g x‖ ≤ 3 / (√(π * (u / 2)) ^ 3 * (u / 2)) * ‖g x‖
      have v0 : 0 < v := by linarith
      rw [norm_mul]; gcongr
      --> ⊢ ‖-gt v (‖x - P‖ ^ 2) / 2‖ ≤ 3 / (√(π * (u / 2)) ^ 3 * (u / 2))
      obtain ⟨t, t0, e⟩ : ∃ t, 0 ≤ t ∧ ‖x - P‖ ^ 2 = t * v := ⟨‖x - P‖ ^ 2 / v, by positivity, by field_simp⟩
      have : -gt v (t * v) / 2 = exp (-t) * (t - 3 / 2) / (√(π * v) ^ 3 * v) := by
        simp only [gt, gv, mul_div_cancel_right₀ _ v0.ne']; field_simp; /-> ⊢ -(3 - t * 2) = t * 2 - 3 -/ ring
      rw [e, this, norm_div, norm_of_nonneg (show 0 ≤ √(π * v) ^ 3 * v by positivity)]; gcongr
      --> ⊢ ‖rexp (-t) * (t - 3 / 2)‖ ≤ 3
      rw [norm_mul, norm_of_nonneg (exp_pos _).le, exp_neg, inv_mul_le_iff₀ (exp_pos _), norm_eq_abs, abs_le]
      --> ⊢ -(rexp t * 3) ≤ t - 3 / 2 ∧ t - 3 / 2 ≤ rexp t * 3
      constructor <;> linarith [add_one_le_exp t])
    (hg.rapid.integrable.norm.const_mul _)
    (.of_forall fun x v (hv : u / 2 < v) => (gv_der (by linarith) _).mul_const _)
  --> h : Integrable (fun x => -gt u (‖x - P‖ ^ 2) / 2 * g x) volume ∧ HasDerivAt (fun n => ∫ (a : Space), gs n P a * g a) (∫ (a : Space), -gt u (‖a - P‖ ^ 2) / 2 * g a) u
  refine h.2.congr_deriv ?_
  --> ⊢ ∫ (a : Space), -gt u (‖a - P‖ ^ 2) / 2 * g a = -form₁ (fun x => 0) (gs u P) g / 2
  have hi : 0 < u⁻¹ := by positivity
  have t0 : Trial (gto u⁻¹ P 0) := by fun_prop (disch := assumption)
  have t1 (k) : Trial (pd (unit k) (gto u⁻¹ P 0)) := by fun_prop (disch := assumption)
  have e : form₁ (fun _ => 0) (gto u⁻¹ P 0) g = -(∫ x, lap (gto u⁻¹ P 0) x * g x) / 2 := by
    rw [form₁_eq (Weight.const 0) t0 hg]
    --> ⊢ ∑ k, (∫ (x : Space), pd (unit k) (gto u⁻¹ P 0) x * pd (unit k) g x) / 2 + ∫ (x : Space), 0 * (gto u⁻¹ P 0 x * g x) = …
    simp only [by_parts (t1 _).tempered hg, lap, sum_mul]
    --> ⊢ ∑ x, (-∫ (x_1 : Space), pd (unit x) (pd (unit x) (gto u⁻¹ P 0)) x_1 * g x_1) / 2 + … = (-∫ (x : Space), ∑ i, pd (unit i) (pd (unit i) (gto u⁻¹ P 0)) x * g x) / 2
    rw [integral_finsetSum _ fun k _ => ((Rapid.pd (t1 k) _).mul_slow hg.rapid.slow).integrable]
    --> ⊢ … = (-∑ i, ∫ (a : Space), pd (unit i) (pd (unit i) (gto u⁻¹ P 0)) a * g a) / 2
    simp [← sum_div]
  --> e : form₁ (fun x => 0) (gto u⁻¹ P 0) g = (-∫ (x : Space), lap (gto u⁻¹ P 0) x * g x) / 2
  rw [gs_gto, form₁_const_mul, e, lap_gto]
  --> ⊢ … = -((√(π * u) ^ 3)⁻¹ * ((-∫ (x : Space), (fun x => ∑ k, (↑(0 k) * (↑(0 k) - 1) * gto u⁻¹ P (Function.update 0 k (0 k - 2)) x - 2 * u⁻¹ * (2 * ↑(0 k) + 1) * gto u⁻¹ P 0 x + 4 * u⁻¹ ^ 2 * gto u⁻¹ P (Function.update 0 k (0 k + 2)) x)) x * g x) / 2)) / 2
  simp only [← integral_neg, ← integral_div, ← integral_const_mul]
  --> ⊢ … = ∫ (a : Space), -((√(π * u) ^ 3)⁻¹ * (-((∑ k, (↑(0 k) * (↑(0 k) - 1) * gto u⁻¹ P (Function.update 0 k (0 k - 2)) a - 2 * u⁻¹ * (2 * ↑(0 k) + 1) * gto u⁻¹ P 0 a + 4 * u⁻¹ ^ 2 * gto u⁻¹ P (Function.update 0 k (0 k + 2)) a)) * g a) / 2)) / 2
  congr 1; ext x
  --> x : Space
  --> ⊢ -gt u (‖x - P‖ ^ 2) / 2 * g x = -((√(π * u) ^ 3)⁻¹ * (-((∑ k, (↑(0 k) * (↑(0 k) - 1) * gto u⁻¹ P (Function.update 0 k (0 k - 2)) x - 2 * u⁻¹ * (2 * ↑(0 k) + 1) * gto u⁻¹ P 0 x + 4 * u⁻¹ ^ 2 * gto u⁻¹ P (Function.update 0 k (0 k + 2)) x)) * g x) / 2)) / 2
  have e : -(‖x - P‖ ^ 2 / u) = -u⁻¹ * ‖x - P‖ ^ 2 := by ring
  simp only [gt, gv, gto, e]
  generalize exp _ = w
  --> w : ℝ
  --> ⊢ -(w / √(π * u) ^ 3 * (3 / u - 2 * ‖x - P‖ ^ 2 / u ^ 2)) / 2 * g x = -((√(π * u) ^ 3)⁻¹ * (-((∑ x_1, (↑(0 x_1) * (↑(0 x_1) - 1) * ((∏ x_2, (x.ofLp x_2 - P.ofLp x_2) ^ Function.update 0 x_1 (0 x_1 - 2) x_2) * w) - 2 * u⁻¹ * (2 * ↑(0 x_1) + 1) * ((∏ x_2, (x.ofLp x_2 - P.ofLp x_2) ^ 0 x_2) * w) + 4 * u⁻¹ ^ 2 * ((∏ x_2, (x.ofLp x_2 - P.ofLp x_2) ^ Function.update 0 x_1 (0 x_1 + 2) x_2) * w))) * g x) / 2)) / 2
  generalize √(π * u) = s
  --> s : ℝ  ⊢ -(w / s ^ 3 * (3 / u - 2 * ‖x - P‖ ^ 2 / u ^ 2)) / 2 * g x = -((s ^ 3)⁻¹ * …) / 2
  simp [Fin.sum_univ_three, Fin.prod_univ_three, nsq]; /-> ⊢ -(w / s ^ 3 * (3 / u - 2 * ((x.ofLp 0 - P.ofLp 0) ^ 2 + (x.ofLp 1 - P.ofLp 1) ^ 2 + (x.ofLp 2 - P.ofLp 2) ^ 2) / u ^ 2)) / 2 * g x = -((s ^ 3)⁻¹ * (-((-(2 * u⁻¹ * w) + 4 * (u ^ 2)⁻¹ * ((x.ofLp 0 - P.ofLp 0) ^ 2 * w) + (-(2 * u⁻¹ * w) + 4 * (u ^ 2)⁻¹ * ((x.ofLp 1 - P.ofLp 1) ^ 2 * w)) + (-(2 * u⁻¹ * w) + 4 * (u ^ 2)⁻¹ * ((x.ofLp 2 - P.ofLp 2) ^ 2 * w))) * g x) / 2)) / 2 -/ ring
theorem gs_kin (hu : 0 < u) (hv : 0 < v) (P Q) : form₁ (fun _ => 0) (gs u P) (gs v Q) = gt (u + v) (‖P - Q‖ ^ 2) := by
  have h := (gs_der hu P (gs_trial hv Q)).unique (((gv_der (add_pos hu hv) (‖P - Q‖ ^ 2)).comp_add_const u v).congr_of_eventuallyEq
    (by filter_upwards [lt_mem_nhds hu] with w hw; /-> w : ℝ;  hw : 0 < w  ⊢ ∫ (x : Space), gs w P x * gs v Q x = gv (w + v) (‖P - Q‖ ^ 2) -/ exact gs_over hw hv P Q))
  --> h : -form₁ (fun x => 0) (gs u P) (gs v Q) / 2 = -gt (u + v) (‖P - Q‖ ^ 2) / 2
  linarith
theorem heatH {H : Type} [NormedAddCommGroup H] [InnerProductSpace ℝ H] [CompleteSpace H] (v : ℝ → H) (g : H) (f k0 k1 k2 : ℝ → ℝ)
    (hf : ∀ s ≥ 0, HasDerivAt f (-inner ℝ g (v s) / 2) s) (hv : ∀ s ≥ 0, ∀ t ≥ 0, inner ℝ (v s) (v t) = k2 (s + t))
    (h2 : ∀ s ≥ 0, ContinuousAt k2 s) (h1 : ∀ s ≥ 0, HasDerivAt k1 (-k2 s / 2) s) (h0 : ∀ s ≥ 0, HasDerivAt k0 (-k1 s / 2) s)
    (lf : Tendsto f atTop (𝓝 0)) (l0 : Tendsto k0 atTop (𝓝 0)) : 0 ≤ inner ℝ g g + 2 * f 0 + k0 0 := by
  have hc : ContinuousOn v (Set.Ici 0) := fun s (hs : 0 ≤ s) => by
    --> s : ℝ;  hs : 0 ≤ s  ⊢ ContinuousWithinAt v (Set.Ici 0) s
    rw [ContinuousWithinAt, tendsto_iff_norm_sub_tendsto_zero]
    --> ⊢ Tendsto (fun e => ‖v e - v s‖) (𝓝[Set.Ici 0] s) (𝓝 0)
    have c := h2 (s + s) (by linarith)
    --> c : ContinuousAt k2 (s + s)
    have a := ((((c.tendsto.comp ((continuous_id.add continuous_id).tendsto s)).sub
      ((c.tendsto.comp ((continuous_id.add continuous_const).tendsto s)).const_mul 2)).add_const (k2 (s + s))).sqrt).mono_left
      (nhdsWithin_le_nhds (s := Set.Ici 0))
    --> a : Tendsto (fun x => √((k2 ∘ (id + id)) x - 2 * (k2 ∘ (id + fun x => s)) x + k2 (s + s))) (𝓝[Set.Ici 0] s) (𝓝 √(k2 (s + s) - 2 * k2 (s + s) + k2 (s + s)))
    rw [show k2 (s + s) - 2 * k2 (s + s) + k2 (s + s) = 0 by ring, sqrt_zero] at a
    --> a : Tendsto (fun x => √((k2 ∘ (id + id)) x - 2 * (k2 ∘ (id + fun x => s)) x + k2 (s + s))) (𝓝[Set.Ici 0] s) (𝓝 0)
    refine a.congr' ?_
    --> ⊢ (fun x => √((k2 ∘ (id + id)) x - 2 * (k2 ∘ (id + fun x => s)) x + k2 (s + s))) =ᶠ[𝓝[Set.Ici 0] s] fun e => ‖v e - v s‖
    filter_upwards [self_mem_nhdsWithin] with t (ht : 0 ≤ t)
    --> t : ℝ;  ht : 0 ≤ t
    --> ⊢ √((k2 ∘ (id + id)) t - 2 * (k2 ∘ (id + fun x => s)) t + k2 (s + s)) = ‖v t - v s‖
    rw [norm_eq_sqrt_real_inner, real_inner_sub_sub_self, hv t ht t ht, hv t ht s hs, hv s hs s hs]; /-> ⊢ … = √(k2 (t + t) - 2 * k2 (t + s) + k2 (s + s)) -/ rfl
  have key (t : ℝ) (ht : 0 ≤ t) : 0 ≤ inner ℝ g g + 2 * (f 0 - f t) + (k0 0 - 2 * k0 t + k0 (t + t)) := by
    have sub : Set.uIcc 0 t ⊆ Set.Ici 0 := by rw [Set.uIcc_of_le ht]; /-> ⊢ Set.Icc 0 t ⊆ Set.Ici 0 -/ exact fun s h => h.1
    let Φ := (1 / 2 : ℝ) • ∫ s in (0 : ℝ)..t, v s
    have I (w : H) (F : ℝ → ℝ) (hF : ∀ s ≥ 0, HasDerivAt F (-inner ℝ w (v s) / 2) s) : inner ℝ w Φ = F 0 - F t := by
      have a := (innerSL ℝ w).intervalIntegral_comp_comm ((hc.mono sub).intervalIntegrable (μ := volume))
      --> a : ∫ (x : ℝ) in 0..t, ((innerSL ℝ) w) (v x) = ((innerSL ℝ) w) (∫ (x : ℝ) in 0..t, v x)
      have b := intervalIntegral.integral_eq_sub_of_hasDerivAt (fun s hs => hF s (sub hs))
        ((continuousOn_const.inner (hc.mono sub)).neg.div_const 2).intervalIntegrable
      --> b : ∫ (y : ℝ) in 0..t, -inner ℝ w (v y) / 2 = F t - F 0
      simp only [innerSL_apply_apply] at a
      --> a : ∫ (x : ℝ) in 0..t, inner ℝ w (v x) = inner ℝ w (∫ (x : ℝ) in 0..t, v x)
      rw [intervalIntegral.integral_div, intervalIntegral.integral_neg, a] at b
      --> b : -inner ℝ w (∫ (x : ℝ) in 0..t, v x) / 2 = F t - F 0
      rw [real_inner_smul_right]; /-> ⊢ 1 / 2 * inner ℝ w (∫ (s : ℝ) in 0..t, v s) = F 0 - F t -/ linarith
    have a (s) (hs : s ≥ 0) := I (v s) (fun r => k1 (s + r)) fun r hr => by
      --> s : ℝ;  hs : s ≥ 0;  r : ℝ;  hr : r ≥ 0
      --> ⊢ HasDerivAt (fun r => k1 (s + r)) (-inner ℝ (v s) (v r) / 2) r
      rw [hv s hs r hr]; /-> ⊢ HasDerivAt (fun r => k1 (s + r)) (-k2 (s + r) / 2) r -/ exact (h1 _ (by linarith)).comp_const_add s r
    --> a : ∀ s ≥ 0, inner ℝ (v s) Φ = k1 (s + 0) - k1 (s + t)
    have b := I Φ (fun s => k0 s - k0 (s + t)) fun s hs =>
      ((h0 s hs).sub ((h0 _ (by linarith)).comp_add_const s t)).congr_deriv (by rw [real_inner_comm, a s hs, add_zero]; /-> s : ℝ;  hs : s ≥ 0  ⊢ -k1 s / 2 - -k1 (s + t) / 2 = -(k1 s - k1 (s + t)) / 2 -/ ring)
    --> b : inner ℝ Φ Φ = k0 0 - k0 (0 + t) - (k0 t - k0 (t + t))
    have c := real_inner_self_nonneg (x := g + Φ)
    --> c : 0 ≤ inner ℝ (g + Φ) (g + Φ)
    rw [real_inner_add_add_self, I g f hf, b, zero_add] at c; /-> c : 0 ≤ inner ℝ g g + 2 * (f 0 - f t) + (k0 0 - k0 t - (k0 t - k0 (t + t))) -/ linarith
  have := ge_of_tendsto ((((lf.const_sub (f 0)).const_mul 2).const_add (inner ℝ g g)).add
    (((l0.const_mul 2).const_sub (k0 0)).add (l0.comp (tendsto_id.atTop_add_atTop tendsto_id)))) ((eventually_ge_atTop 0).mono key)
  --> this : 0 ≤ inner ℝ g g + 2 * (f 0 - 0) + (k0 0 - 2 * 0 + 0)
  simpa using this
theorem Pos.hilbert {V : Type} [AddCommGroup V] [Module ℝ V] {B : V →ₗ[ℝ] V →ₗ[ℝ] ℝ} (h : Pos B) :
    ∃ (H : Type) (_ : NormedAddCommGroup H) (_ : InnerProductSpace ℝ H) (_ : CompleteSpace H) (j : V → H), ∀ a b, inner ℝ (j a) (j b) = B a b := by
  letI c : PreInnerProductSpace.Core ℝ V :=
    { inner := fun a b => B a b, conj_inner_symm := fun a b => h.comm b a, re_inner_nonneg := h.pos,
      add_left := by simp, smul_left := by simp }
  letI : SeminormedAddCommGroup V := InnerProductSpace.Core.toSeminormedAddCommGroup (𝕜 := ℝ)
  letI : InnerProductSpace ℝ V := InnerProductSpace.ofCore c
  exact ⟨UniformSpace.Completion V, inferInstance, inferInstance, inferInstance, (↑), fun a b => UniformSpace.Completion.inner_coe a b⟩
def TFs : Submodule ℝ F1 where
  carrier := {a | Trial a.f}
  add_mem' := fun h g => Trial.add h g
  zero_mem' := Trial.zero
  smul_mem' := fun c _ h => Trial.const_mul h c
def TF : Type := TFs
instance : AddCommGroup TF := inferInstanceAs (AddCommGroup TFs)
instance : Module ℝ TF := inferInstanceAs (Module ℝ TFs)
def tv : TF →ₗ[ℝ] F1 := TFs.subtype
theorem TF.t (a : TF) : Trial (tv a).f := a.2
def TF.of (f : Space → ℝ) (h : Trial f) : TF := ⟨RP.of f h.rapid, h⟩
@[simp] theorem TF.of_f (f h) : (tv (TF.of f h)).f = f := rfl
theorem kin_add (a b c : TF) : form₁ (fun _ => 0) (tv (a + b)).f (tv c).f = form₁ (fun _ => 0) (tv a).f (tv c).f + form₁ (fun _ => 0) (tv b).f (tv c).f := by
  have := form₁_sum_sum (u := fun i : Bool => (tv (cond i a b)).f) (w := fun _ : Unit => (tv c).f) (Weight.const 0) univ univ (fun _ => 1) (fun _ => 1)
    (fun _ _ => TF.t _) (fun _ _ => TF.t _)
  --> this : (form₁ (fun x => 0) (fun x => ∑ i, 1 * RP.f (tv (bif i then a else b)) x) fun x => ∑ j, 1 * RP.f (tv c) x) = ∑ i, ∑ j, 1 * form₁ (fun x => 0) (RP.f (tv (bif i then a else b))) (RP.f (tv c)) * 1
  simp at this; /-> this : (form₁ (fun x => 0) (fun x => RP.f (tv a) x + RP.f (tv b) x) fun x => RP.f (tv c) x) = form₁ (fun x => 0) (RP.f (tv a)) (RP.f (tv c)) + form₁ (fun x => 0) (RP.f (tv b)) (RP.f (tv c)) -/ exact this
theorem kin_smul (r : ℝ) (a c : TF) : form₁ (fun _ => 0) (tv (r • a)).f (tv c).f = r * form₁ (fun _ => 0) (tv a).f (tv c).f :=
  form₁_const_mul (φ := (tv a).f) r
def tT : TF →ₗ[ℝ] TF →ₗ[ℝ] ℝ := LinearMap.mk₂ ℝ (fun a b => form₁ (fun _ => 0) (tv a).f (tv b).f) kin_add kin_smul
  (fun a b c => by simp only [form₁_comm (φ := (tv a).f)]; /-> ⊢ form₁ (fun x => 0) (RP.f (tv (b + c))) (RP.f (tv a)) = form₁ (fun x => 0) (RP.f (tv b)) (RP.f (tv a)) + form₁ (fun x => 0) (RP.f (tv c)) (RP.f (tv a)) -/ exact kin_add b c a)
  (fun r a c => by simp only [form₁_comm (φ := (tv a).f)]; /-> ⊢ form₁ (fun x => 0) (RP.f (tv (r • c))) (RP.f (tv a)) = r • form₁ (fun x => 0) (RP.f (tv c)) (RP.f (tv a)) -/ exact kin_smul r c a)
theorem tT_eq (a b) : tT a b = form₁ (fun _ => 0) (tv a).f (tv b).f := rfl
theorem tT_pos : Pos tT := ⟨fun _ _ => form₁_comm, fun a => integral_nonneg fun x => by simp only [← sq, Pi.zero_apply]; /-> ⊢ 0 ≤ ∑ x_1, pd (unit x_1) (RP.f (tv a)) x ^ 2 / 2 + 0 * RP.f (tv a) x ^ 2 -/ positivity⟩
def tS : TF →ₗ[ℝ] TF →ₗ[ℝ] ℝ := ip.compl₁₂ tv tv
def tV (A : ℕ) : TF →ₗ[ℝ] TF →ₗ[ℝ] ℝ := (wp _ (inv_w (nuc A))).compl₁₂ tv tv
def tR (A : ℕ) : TF →ₗ[ℝ] TF →ₗ[ℝ] ℝ := (wp _ (norm_w (nuc A))).compl₁₂ tv tv
theorem tS_eq (a b) : tS a b = ∫ x, (tv a).f x * (tv b).f x := ip_eq _ _
theorem tV_eq (A a b) : tV A a b = ∫ x, 1 / ‖x - nuc A‖ * ((tv a).f x * (tv b).f x) := rfl
theorem tR_eq (A a b) : tR A a b = ∫ x, ‖x - nuc A‖ * ((tv a).f x * (tv b).f x) := rfl
theorem tS_pos : Pos tS := ⟨fun _ _ => ip_comm _ _, fun _ => ip_pos.pos _⟩
theorem tV_comm (A a b) : tV A a b = tV A b a := by simp only [tV_eq, mul_comm]
theorem keyV (A a u) : 0 ≤ tV A a a + 2 * tS u a + tR A u u := by
  have i1 := RP.wint (inv_w (nuc A)) (tv a) (tv a)
  --> i1 : Integrable (fun x => 1 / ‖x - nuc A‖ * (RP.f (tv a) x * RP.f (tv a) x)) volume
  have i2 := (RP.int (tv u) (tv a)).const_mul 2
  --> i2 : Integrable (fun x => 2 * (RP.f (tv u) x * RP.f (tv a) x)) volume
  rw [tV_eq, tS_eq, tR_eq, ← integral_const_mul, ← integral_add i1 i2, ← integral_add (by exact i1.add i2) (RP.wint (norm_w _) _ _)]
  --> ⊢ 0 ≤ ∫ (a_1 : Space), 1 / ‖a_1 - nuc A‖ * (RP.f (tv a) a_1 * RP.f (tv a) a_1) + 2 * (RP.f (tv u) a_1 * RP.f (tv a) a_1) + ‖a_1 - nuc A‖ * (RP.f (tv u) a_1 * RP.f (tv u) a_1)
  refine integral_nonneg_of_ae ?_
  --> ⊢ 0 ≤ᵐ[volume] fun a_1 => …
  filter_upwards [Measure.ae_ne volume (nuc A)] with x hx
  --> x : Space;  hx : x ≠ nuc A
  --> ⊢ 0 x ≤ 1 / ‖x - nuc A‖ * (RP.f (tv a) x * RP.f (tv a) x) + 2 * (RP.f (tv u) x * RP.f (tv a) x) + ‖x - nuc A‖ * (RP.f (tv u) x * RP.f (tv u) x)
  have : 0 < ‖x - nuc A‖ := norm_pos_iff.2 (sub_ne_zero.2 hx)
  refine le_of_le_of_eq (show 0 ≤ ((tv a).f x + ‖x - nuc A‖ * (tv u).f x) ^ 2 / ‖x - nuc A‖ by positivity) ?_
  --> ⊢ (RP.f (tv a) x + ‖x - nuc A‖ * RP.f (tv u) x) ^ 2 / ‖x - nuc A‖ = …
  field_simp; /-> ⊢ … = RP.f (tv a) x * (RP.f (tv a) x + ‖x - nuc A‖ * RP.f (tv u) x * 2) + ‖x - nuc A‖ ^ 2 * RP.f (tv u) x ^ 2 -/ ring
def gT (u : ℝ) (P : Space) : TF := if h : 0 < u then TF.of _ (gs_trial h P) else 0
theorem gT_f (hu : 0 < u) (P) : (tv (gT u P)).f = gs u P := by simp [gT, hu]
theorem keyT (s : Finset ℕ) (c u : ℕ → ℝ) (P : ℕ → Space) (hu : ∀ i, 0 < u i) (g : TF) :
    0 ≤ tT g g + 2 * tS (∑ i ∈ s, c i • gT (u i) (P i)) g + ∑ i ∈ s, ∑ j ∈ s, c i * c j * (ai (u i + u j) (‖P i - P j‖ ^ 2) / (2 * π)) := by
  obtain ⟨H, _, _, _, J, hJ⟩ := tT_pos.hilbert
  --> H : Type;  w✝² : NormedAddCommGroup H;  w✝¹ : InnerProductSpace ℝ H;  w✝ : CompleteSpace H
  --> J : TF → H;  hJ : ∀ (a b : TF), inner ℝ (J a) (J b) = (tT a) b
  have p1 {t : ℝ} (ht : t ≥ 0) (i) : 0 < u i + t := by linarith [hu i]
  have p2 {t : ℝ} (ht : t ≥ 0) (i j) : 0 < u i + u j + t := by linarith [hu i, hu j]
  have := heatH (fun t => J (∑ i ∈ s, c i • gT (u i + t) (P i))) (J g) (fun t => ∑ i ∈ s, c i * ∫ x, gs (u i + t) (P i) x * (tv g).f x)
    (fun t => ∑ i ∈ s, ∑ j ∈ s, c i * c j * (ai (u i + u j + t) (‖P i - P j‖ ^ 2) / (2 * π)))
    (fun t => ∑ i ∈ s, ∑ j ∈ s, c i * c j * gv (u i + u j + t) (‖P i - P j‖ ^ 2))
    (fun t => ∑ i ∈ s, ∑ j ∈ s, c i * c j * gt (u i + u j + t) (‖P i - P j‖ ^ 2))
    (fun t ht => (HasDerivAt.fun_sum fun i _ => ((gs_der (p1 ht i) (P i) g.t).comp_const_add (u i) t).const_mul (c i)).congr_deriv (by
      --> t : ℝ;  ht : t ≥ 0
      --> ⊢ ∑ i ∈ s, c i * (-form₁ (fun x => 0) (gs (u i + t) (P i)) (RP.f (tv g)) / 2) = -inner ℝ (J g) (J (∑ i ∈ s, c i • gT (u i + t) (P i))) / 2
      simp only [hJ, map_sum, map_smul, ← sum_neg_distrib, sum_div]
      --> ⊢ … = ∑ i ∈ s, -(c i • (tT g) (gT (u i + t) (P i))) / 2
      refine sum_congr rfl fun i _ => ?_
      --> i : ℕ;  x✝ : i ∈ s
      --> ⊢ c i * (-form₁ (fun x => 0) (gs (u i + t) (P i)) (RP.f (tv g)) / 2) = -(c i • (tT g) (gT (u i + t) (P i))) / 2
      rw [tT_pos.comm, tT_eq, gT_f (p1 ht i), smul_eq_mul]; /-> ⊢ … = -(c i * form₁ (fun x => 0) (gs (u i + t) (P i)) (RP.f (tv g))) / 2 -/ ring))
    (fun t ht r hr => by
      --> t : ℝ;  ht : t ≥ 0;  r : ℝ;  hr : r ≥ 0
      --> ⊢ inner ℝ (J (∑ i ∈ s, c i • gT (u i + t) (P i))) (J (∑ i ∈ s, c i • gT (u i + r) (P i))) = ∑ i ∈ s, ∑ j ∈ s, c i * c j * gt (u i + u j + (t + r)) (‖P i - P j‖ ^ 2)
      rw [hJ, map_sum tT, LinearMap.sum_apply]
      --> ⊢ ∑ d ∈ s, (tT (c d • gT (u d + t) (P d))) (∑ i ∈ s, c i • gT (u i + r) (P i)) = …
      refine sum_congr rfl fun i _ => ?_
      --> i : ℕ;  x✝ : i ∈ s  ⊢ (tT (c i • gT (u i + t) (P i))) (∑ i ∈ s, c i • gT (u i + r) (P i)) = …
      rw [map_sum]
      --> ⊢ ∑ x ∈ s, (tT (c i • gT (u i + t) (P i))) (c x • gT (u x + r) (P x)) = …
      refine sum_congr rfl fun j _ => ?_
      --> j : ℕ;  x✝ : j ∈ s  ⊢ (tT (c i • gT (u i + t) (P i))) (c j • gT (u j + r) (P j)) = …
      simp only [map_smul, LinearMap.smul_apply, smul_eq_mul]
      --> ⊢ c j * (c i * (tT (gT (u i + t) (P i))) (gT (u j + r) (P j))) = …
      rw [tT_eq, gT_f (p1 ht i), gT_f (p1 hr j), gs_kin (p1 ht i) (p1 hr j)]; /-> ⊢ c j * (c i * gt (u i + t + (u j + r)) (‖P i - P j‖ ^ 2)) = … -/ ring_nf)
    (fun t ht => tendsto_finsetSum _ fun i _ => tendsto_finsetSum _ fun j _ => by
      --> t : ℝ;  ht : t ≥ 0;  i : ℕ;  x✝¹ : i ∈ s;  j : ℕ;  x✝ : j ∈ s
      --> ⊢ Tendsto (fun t => c i * c j * gt (u i + u j + t) (‖P i - P j‖ ^ 2)) (𝓝 t) (𝓝 (c i * c j * gt (u i + u j + t) (‖P i - P j‖ ^ 2)))
      have := p2 ht i j
      --> this : 0 < u i + u j + t
      refine ContinuousAt.tendsto (f := fun t => c i * c j * gt (u i + u j + t) (‖P i - P j‖ ^ 2)) ?_
      --> ⊢ ContinuousAt (fun t => c i * c j * gt (u i + u j + t) (‖P i - P j‖ ^ 2)) t
      simp only [gt, gv]; /-> ⊢ ContinuousAt (fun t => c i * c j * (rexp (-(‖P i - P j‖ ^ 2 / (u i + u j + t))) / √(π * (u i + u j + t)) ^ 3 * (3 / (u i + u j + t) - 2 * ‖P i - P j‖ ^ 2 / (u i + u j + t) ^ 2))) t -/ fun_prop (disch := positivity))
    (fun t ht => (HasDerivAt.fun_sum fun i _ => HasDerivAt.fun_sum fun j _ => ((gv_der (p2 ht i j) _).comp_const_add _ t).const_mul _).congr_deriv (by
      --> t : ℝ;  ht : t ≥ 0
      --> ⊢ ∑ i ∈ s, ∑ i_1 ∈ s, c i * c i_1 * (-gt (u i + u i_1 + t) (‖P i - P i_1‖ ^ 2) / 2) = (-∑ i ∈ s, ∑ j ∈ s, c i * c j * gt (u i + u j + t) (‖P i - P j‖ ^ 2)) / 2
      simp only [← sum_neg_distrib, sum_div]; /-> ⊢ … = ∑ x ∈ s, ∑ i ∈ s, -(c x * c i * gt (u x + u i + t) (‖P x - P i‖ ^ 2)) / 2 -/ exact sum_congr rfl fun i _ => sum_congr rfl fun j _ => by ring))
    (fun t ht => (HasDerivAt.fun_sum fun i _ => HasDerivAt.fun_sum fun j _ => ((ai_der (p2 ht i j) _).comp_const_add _ t).const_mul _).congr_deriv (by
      --> t : ℝ;  ht : t ≥ 0
      --> ⊢ ∑ i ∈ s, ∑ i_1 ∈ s, c i * c i_1 * (-gv (u i + u i_1 + t) (‖P i - P i_1‖ ^ 2) / 2) = (-∑ i ∈ s, ∑ j ∈ s, c i * c j * gv (u i + u j + t) (‖P i - P j‖ ^ 2)) / 2
      simp only [← sum_neg_distrib, sum_div]; /-> ⊢ … = ∑ x ∈ s, ∑ i ∈ s, -(c x * c i * gv (u x + u i + t) (‖P x - P i‖ ^ 2)) / 2 -/ exact sum_congr rfl fun i _ => sum_congr rfl fun j _ => by ring))
    (by simpa using tendsto_finsetSum s fun i _ => ((gs_lim (P i) g.t).comp (tendsto_atTop_add_const_left _ (u i) tendsto_id)).const_mul (c i))
    (by simpa using tendsto_finsetSum s fun i _ => tendsto_finsetSum s fun j _ =>
      ((ai_lim ‖P i - P j‖).comp (tendsto_atTop_add_const_left _ (u i + u j) tendsto_id)).const_mul (c i * c j))
  --> this : 0 ≤ (inner ℝ (J g) (J g) + 2 * ∑ i ∈ s, c i * ∫ (x : Space), gs (u i + 0) (P i) x * RP.f (tv g) x) + ∑ i ∈ s, ∑ j ∈ s, c i * c j * (ai (u i + u j + 0) (‖P i - P j‖ ^ 2) / (2 * π))
  simp only [map_sum, map_smul, LinearMap.sum_apply, LinearMap.smul_apply, smul_eq_mul]
  --> ⊢ 0 ≤ (tT g) g + 2 * ∑ x ∈ s, c x * (tS (gT (u x) (P x))) g + …
  simpa only [hJ, add_zero, tS_eq, gT_f (hu _)] using this
theorem form_split {V : Space → ℝ} (hV : Weight V) (g : TF) : form₁ V (tv g).f (tv g).f = tT g g + ∫ x, V x * ((tv g).f x * (tv g).f x) := by
  rw [tT_eq, form₁_eq hV g.t g.t, form₁_eq (Weight.const 0) g.t g.t]; /-> ⊢ ∑ k, (∫ (x : Space), pd (unit k) (RP.f (tv g)) x * pd (unit k) (RP.f (tv g)) x) / 2 + … = (∑ k, (∫ (x : Space), pd (unit k) (RP.f (tv g)) x * pd (unit k) (RP.f (tv g)) x) / 2 + ∫ (x : Space), 0 * (RP.f (tv g) x * RP.f (tv g) x)) + ∫ (x : Space), V x * (RP.f (tv g) x * RP.f (tv g) x) -/ simp
theorem hyd {Z : ℝ} (hZ : 0 < Z) (A n : ℕ) : ∃ L : TF →ₗ[ℝ] (hydrogenShells n → ℝ),
    ∀ g, L g = 0 → 0 ≤ tT g g - Z * tV A g g + (Z / (n + 1)) ^ 2 / 2 * tS g g := by
  have ht (q : hydrogenShells n) : Trial fun x => hydrogenState Z q.1 (x - nuc A) := by
    have := trial_hydrogenState hZ q.2
    --> this : Trial (hydrogenState Z ↑q)
    fun_prop
  refine ⟨LinearMap.pi fun q => tS (TF.of _ (ht q)), fun g hg => ?_⟩
  --> g : TF;  hg : (LinearMap.pi fun q => tS (TF.of (fun x => hydrogenState Z (↑q) (x - nuc A)) ⋯)) g = 0
  obtain ⟨F, hF⟩ := g.t.exists_approximates
  --> F : ℕ → Space → ℝ;  hF : Approximates F (RP.f (tv g))
  have hw : Weight fun x : Space => -Z / ‖x - nuc A‖ := by
    have h1 := inv_w (nuc A)
    --> h1 : Weight fun x => 1 / ‖x - nuc A‖
    have : Weight fun x : Space => -Z * (1 / ‖x - nuc A‖) := h1.const_mul _
    simpa only [mul_one_div] using this
  have h := le_of_tendsto_of_tendsto' (((hF.value.mul hF.value).integral.const_mul (bohrLevel Z n)).sub
    (tendsto_finsetSum (hydrogenShells n) fun q hq => ((((show Trial fun x => hydrogenState Z q (x - nuc A) from ht ⟨q, hq⟩).rapid.converges.mul hF.value).integral).pow 2).const_mul
      (bohrLevel Z n - bohrLevel Z (q.2.2 + q.1)))) (hF.tendsto_form₁ hF hw) fun k => by
      --> k : ℕ
      --> ⊢ (bohrLevel Z n * ∫ (x : Space), F k x * F k x) - ∑ c ∈ hydrogenShells n, (bohrLevel Z n - bohrLevel Z (c.2.2 + c.1)) * (∫ (x : Space), hydrogenState Z c (x - nuc A) * F k x) ^ 2 ≤ form₁ (fun x => -Z / ‖x - nuc A‖) (F k) (F k)
      simpa only [← sq] using hydrogen_shells hZ (nuc A) n (hF.test k)
  --> h : (bohrLevel Z n * ∫ (x : Space), RP.f (tv g) x * RP.f (tv g) x) - ∑ c ∈ hydrogenShells n, (bohrLevel Z n - bohrLevel Z (c.2.2 + c.1)) * (∫ (x : Space), hydrogenState Z c (x - nuc A) * RP.f (tv g) x) ^ 2 ≤ form₁ (fun x => -Z / ‖x - nuc A‖) (RP.f (tv g)) (RP.f (tv g))
  rw [sum_eq_zero fun q hq => by
    --> q : ℕ × ℤ × ℕ;  hq : q ∈ hydrogenShells n
    --> ⊢ (bohrLevel Z n - bohrLevel Z (q.2.2 + q.1)) * (∫ (x : Space), hydrogenState Z q (x - nuc A) * RP.f (tv g) x) ^ 2 = 0
    have := congrFun hg ⟨q, hq⟩
    --> this : (LinearMap.pi fun q => tS (TF.of (fun x => hydrogenState Z (↑q) (x - nuc A)) ⋯)) g ⟨q, hq⟩ = 0 ⟨q, hq⟩
    simp only [LinearMap.pi_apply, tS_eq, TF.of_f] at this
    --> this : ∫ (x : Space), hydrogenState Z q (x - nuc A) * RP.f (tv g) x = 0 ⟨q, hq⟩
    simp [this], form_split hw, ← tS_eq] at h
  --> h : bohrLevel Z n * (tS g) g - 0 ≤ (tT g) g + ∫ (x : Space), -Z / ‖x - nuc A‖ * (RP.f (tv g) x * RP.f (tv g) x)
  have e : ∫ x, -Z / ‖x - nuc A‖ * ((tv g).f x * (tv g).f x) = -Z * tV A g g := by
    rw [tV_eq, ← integral_const_mul]; congr 1; ext; /-> x✝ : Space  ⊢ -Z / ‖x✝ - nuc A‖ * (RP.f (tv g) x✝ * RP.f (tv g) x✝) = -Z * (1 / ‖x✝ - nuc A‖ * (RP.f (tv g) x✝ * RP.f (tv g) x✝)) -/ ring
  rw [e, bohrLevel] at h; /-> h : -(Z / (↑n + 1)) ^ 2 / 2 * (tS g) g - 0 ≤ (tT g) g + -Z * ((tV A) g) g -/ linarith
theorem hyd_count {ι : Type} {Z : ℝ} (hZ : 0 < Z) (A n : ℕ) (q : TF → ℝ) (hq : ∀ g, q g = tT g g - Z * tV A g g + (Z / (n + 1)) ^ 2 / 2 * tS g g)
    (s : Finset ι) (hs : s.card = ∑ l ∈ range n, (2 * l + 1) * (n - l)) (χ : ι → TF)
    (h : ∀ x : ι → ℝ, 0 ≤ q (∑ i ∈ s, x i • χ i) → ∀ i ∈ s, x i = 0) (g : TF) : ∃ x : ι → ℝ, 0 ≤ q (g - ∑ i ∈ s, x i • χ i) := by
  obtain ⟨L, hL⟩ := hyd hZ A n
  --> L : TF →ₗ[ℝ] ↥(hydrogenShells n) → ℝ
  --> hL : ∀ (g : TF), L g = 0 → 0 ≤ (tT g) g - Z * ((tV A) g) g + (Z / (↑n + 1)) ^ 2 / 2 * (tS g) g
  simp only [← hq] at hL
  --> hL : ∀ (g : TF), L g = 0 → 0 ≤ q g
  have li : LinearIndepOn ℝ (fun i => L (χ i)) (s : Set ι) := linearIndepOn_finset_iff.2 fun x hx => h x (hL _ (by simpa using hx))
  have hc : (hydrogenShells n).card = s.card := by
    have := sum_hydrogenShells n fun _ => 1
    --> this : ∑ q ∈ hydrogenShells n, 1 = ∑ l ∈ range n, ∑ k ∈ range (2 * l + 1), ∑ j ∈ range (n - l), 1
    simp only [sum_const, card_range, nsmul_eq_mul, mul_one] at this
    --> this : ↑(#(hydrogenShells n)) = ∑ x ∈ range n, ↑(2 * x + 1) * ↑(n - x)
    rw [hs]; /-> ⊢ #(hydrogenShells n) = ∑ l ∈ range n, (2 * l + 1) * (n - l) -/ exact_mod_cast this
  have sp := LinearIndependent.span_eq_top_of_card_eq_finrank' li (by simp [hc])
  --> sp : Submodule.span ℝ (Set.range fun x => (fun i => L (χ i)) ↑x) = ⊤
  have : L g ∈ Submodule.span ℝ ((fun i => L (χ i)) '' (s : Set ι)) := by rw [Set.image_eq_range, sp]; /-> ⊢ L g ∈ ⊤ -/ trivial
  obtain ⟨x, hx⟩ := (Submodule.mem_span_image_finset_iff_exists_fun' ℝ).1 this
  --> x : ι → ℝ;  hx : ∑ i ∈ s, x i • L (χ i) = L g
  exact ⟨x, hL _ (by simp [hx])⟩
end
end BH
end

-- Module Prim
section
namespace BH
open MeasureTheory Finset Real QM Numerics
noncomputable section
abbrev GC := ℕ →₀ ℝ
def ee (u : ℕ) : GC := Finsupp.single u 1
def bf (A : ℕ → ℕ → ℝ) : GC →ₗ[ℝ] GC →ₗ[ℝ] ℝ := Finsupp.linearCombination ℝ fun i => Finsupp.linearCombination ℝ (A i)
@[simp] theorem bf_ee (A i j) : bf A (ee i) (ee j) = A i j := by simp [bf, ee]
theorem bext {B C : GC →ₗ[ℝ] GC →ₗ[ℝ] ℝ} (h : ∀ i j, B (ee i) (ee j) = C (ee i) (ee j)) (a b) : B a b = C a b := by
  have : B = C := by ext i j; /-> i j : ℕ  ⊢ ((B ∘ₗ Finsupp.lsingle i) 1 ∘ₗ Finsupp.lsingle j) 1 = ((C ∘ₗ Finsupp.lsingle i) 1 ∘ₗ Finsupp.lsingle j) 1 -/ exact h i j
  rw [this]
def qP (a : ℕ) : Space := !₂[qx a 0, qx a 1, qx a 2]
def dP (a b : ℕ) : Space := !₂[dx a b 0, dx a b 1, dx a b 2]
theorem qu_pos (a) : 0 < qu a := exp_pos _
theorem du_pos (a b) : 0 < du a b := by have := qu_pos a; have := qu_pos b; unfold du; /-> this✝ : 0 < qu a;  this : 0 < qu b  ⊢ 0 < qu a * qu b / (qu a + qu b) -/ positivity
def qG (a : ℕ) : TF := qn a • gT (qu a) (qP a)
theorem qG_f (a x) : (tv (qG a)).f x = qn a * gs (qu a) (qP a) x := by simp [qG, gT_f (qu_pos a)]
theorem qd_eq (a b) : ‖qP a - qP b‖ ^ 2 = qd a b := by simp [nsq, qP, qd]
theorem dn_eq (a b c) : ‖dP a b - nuc c‖ ^ 2 = dn a b c := by simp [nsq, dP, dn, nuc, nP, nX]
theorem qG_mul (a b x) : (tv (qG a)).f x * (tv (qG b)).f x = qS a b * gs (du a b) (dP a b) x := by
  have e : (qu a + qu b)⁻¹ • (qu b • qP a + qu a • qP b) = dP a b := by
    ext k; /-> k : Fin 3  ⊢ ((qu a + qu b)⁻¹ • (qu b • qP a + qu a • qP b)).ofLp k = (dP a b).ofLp k -/ fin_cases k <;> simp [dP, qP, dx] <;> ring
  rw [qG_f, qG_f, mul_mul_mul_comm, gs_mul (qu_pos a) (qu_pos b), e, qd_eq, qS, du]; /-> ⊢ qn a * qn b * (gv (qu a + qu b) (qd a b) * gs (qu a * qu b / (qu a + qu b)) (dP a b) x) = qn a * qn b * gv (qu a + qu b) (qd a b) * gs (qu a * qu b / (qu a + qu b)) (dP a b) x -/ ring
def ev : GC →ₗ[ℝ] TF := Finsupp.linearCombination ℝ qG
@[simp] theorem ev_ee (a) : ev (ee a) = qG a := by simp [ev, ee]
theorem ev_form (B : TF →ₗ[ℝ] TF →ₗ[ℝ] ℝ) (m) (h : ∀ a b, B (qG a) (qG b) = qM m a b) (a b) : B (ev a) (ev b) = bf (qM m) a b :=
  bext (B := B.compl₁₂ ev ev) (by simpa using h) a b
def Mi (a b : ℕ) : Prop := a / 2 = b / 2 ∧ qx a 2 = -qx b 2
theorem Mi.u {a b} (h : Mi a b) : qu a = qu b := by simp only [qu, h.1]
theorem Mi.n {a b} (h : Mi a b) : qn a = qn b := by simp only [qn, h.u]
theorem Mi.x {a b} (h : Mi a b) : qx a 0 = qx b 0 ∧ qx a 1 = qx b 1 := by simp [qx, h.1]
theorem Mi.symm {a b} (h : Mi a b) : Mi b a := ⟨h.1.symm, by rw [h.2, neg_neg]⟩
theorem Mi.d {a b c d} (h : Mi a b) (g : Mi c d) : qd a c = qd b d ∧ qS a c = qS b d ∧ du a c = du b d ∧ dx a c 0 = dx b d 0 ∧
    dx a c 1 = dx b d 1 ∧ dx a c 2 = -dx b d 2 := by
  have : qd a c = qd b d := by simp only [qd, h.x, g.x, h.2, g.2]; /-> ⊢ (qx b 0 - qx d 0) ^ 2 + (qx b 1 - qx d 1) ^ 2 + (-qx b 2 - -qx d 2) ^ 2 = (qx b 0 - qx d 0) ^ 2 + (qx b 1 - qx d 1) ^ 2 + (qx b 2 - qx d 2) ^ 2 -/ ring
  simp only [this, qS, du, dx, h.x, g.x, h.2, g.2, h.u, g.u, h.n, g.n, true_and]; /-> ⊢ (qu d * -qx b 2 + qu b * -qx d 2) / (qu b + qu d) = -((qu d * qx b 2 + qu b * qx d 2) / (qu b + qu d)) -/ ring
theorem Mi.M {a b c d} (h : Mi a b) (g : Mi c d) (m) : qM m a c = qM m b d := by
  simp only [qM, dn, h.d g, h.u, g.u, h.n, g.n, neg_sq]
theorem mi_odd (u) : Mi (2 * u + 1) (2 * u) := by
  have : (2 * u + 1) / 2 = u := by omega
  simp [Mi, qx, this, sg]
def emb (s : ℕ) : GC →ₗ[ℝ] GC := Finsupp.linearCombination ℝ fun u => ee (2 * u) + sg s • ee (2 * u + 1)
theorem emb_ee (s u) : emb s (ee u) = ee (2 * u) + sg s • ee (2 * u + 1) := by
  rw [ee, emb, Finsupp.linearCombination_single, one_smul]
def bm (m s : ℕ) := bf (bS m s)
theorem bS_eq : bS = bM := rfl
theorem emb_form (m) {s t} (hs : s < 2) (ht : t < 2) (a b) : bf (qM m) (emb s a) (emb t b) = (if s = t then 1 else 0) * bm m s a b := by
  refine bext (B := (bf (qM m)).compl₁₂ (emb s) (emb t)) (C := (if s = t then 1 else 0 : ℝ) • bm m s) (fun u v => ?_) a b
  --> u v : ℕ
  --> ⊢ (((bf (qM m)).compl₁₂ (emb s) (emb t)) (ee u)) (ee v) = (((if s = t then 1 else 0) • bm m s) (ee u)) (ee v)
  simp only [LinearMap.compl₁₂_apply, emb_ee, map_add, map_smul, LinearMap.add_apply, LinearMap.smul_apply, bf_ee, bm, bS_eq, bM,
    (mi_odd u).M (mi_odd v), (mi_odd u).M (mi_odd v).symm, smul_eq_mul]
  --> ⊢ qM m (2 * u) (2 * v) + sg s * qM m (2 * u) (2 * v + 1) + sg t * (qM m (2 * u) (2 * v + 1) + sg s * qM m (2 * u) (2 * v)) = (if s = t then 1 else 0) * (2 * (qM m (2 * u) (2 * v) + sg s * qM m (2 * u) (2 * v + 1)))
  interval_cases s <;> interval_cases t <;> simp <;> ring
def fn (s : ℕ) : GC →ₗ[ℝ] TF := ev ∘ₗ emb s
def tot (a : ℕ → GC) : TF := ∑ s ∈ range 2, fn s (a s)
theorem tot_eq (a) : tot a = ev (∑ s ∈ range 2, emb s (a s)) := by simp [tot, fn]
theorem emb_tot (m) (a b : ℕ → GC) : bf (qM m) (∑ s ∈ range 2, emb s (a s)) (∑ s ∈ range 2, emb s (b s)) = ∑ s ∈ range 2, bm m s (a s) (b s) := by
  simp [sum_range_succ, emb_form]
theorem ev_S (a b) : tS (ev a) (ev b) = bf (qM 0) a b := ev_form _ _ (fun a b => by
  --> ⊢ (tS (qG a)) (qG b) = qM 0 a b
  simp [tS_eq, qG_mul, integral_const_mul, (gs_avg (du_pos a b) _).1, qM]) a b
theorem fn_S {s t} (hs : s < 2) (ht : t < 2) (a b) : ip (tv (fn s a)) (tv (fn t b)) = if s = t then bm 0 s a b else 0 := by
  refine (ev_S _ _).trans ?_
  --> ⊢ ((bf (qM 0)) ((emb s) a)) ((emb t) b) = if s = t then ((bm 0 s) a) b else 0
  simp [emb_form 0 hs ht]
theorem tot_S (a b) : tS (tot a) (tot b) = ∑ s ∈ range 2, bm 0 s (a s) (b s) := by rw [tot_eq, tot_eq, ev_S, emb_tot]
theorem tot_T (a b) : tT (tot a) (tot b) = ∑ s ∈ range 2, bm 1 s (a s) (b s) := by
  rw [tot_eq, tot_eq, ev_form _ 1, emb_tot]
  --> ⊢ ∀ (a b : ℕ), (tT (qG a)) (qG b) = qM 1 a b
  intro a b
  --> a b : ℕ
  simp only [qG, map_smul, LinearMap.smul_apply, smul_eq_mul]
  --> ⊢ qn b * (qn a * (tT (gT (qu a) (qP a))) (gT (qu b) (qP b))) = qM 1 a b
  rw [tT_eq, gT_f (qu_pos a), gT_f (qu_pos b), gs_kin (qu_pos a) (qu_pos b), qd_eq]
  --> ⊢ qn b * (qn a * gt (qu a + qu b) (qd a b)) = qM 1 a b
  simp [qM, gt, qS]; /-> ⊢ qn b * (qn a * (gv (qu a + qu b) (qd a b) * (3 / (qu a + qu b) - 2 * qd a b / (qu a + qu b) ^ 2))) = qn a * qn b * gv (qu a + qu b) (qd a b) * (3 / (qu a + qu b) - 2 * qd a b / (qu a + qu b) ^ 2) -/ ring
theorem tot_V (A a b) : tV A (tot a) (tot b) = ∑ s ∈ range 2, bm (2 * A + 3) s (a s) (b s) := by
  rw [tot_eq, tot_eq, ev_form _ (2 * A + 3), emb_tot]
  --> ⊢ ∀ (a b : ℕ), ((tV A) (qG a)) (qG b) = qM (2 * A + 3) a b
  intro a b
  --> a b : ℕ
  simp only [tV_eq, qG_mul, mul_left_comm _ (qS a b), integral_const_mul, (gs_avg (du_pos a b) _).2.1, dn_eq]
  --> ⊢ qS a b * ai (du a b) (dn a b A) = qM (2 * A + 3) a b
  simp [qM]
theorem tot_R (A a b) : tR A (tot a) (tot b) = ∑ s ∈ range 2, bm (2 * A + 4) s (a s) (b s) := by
  rw [tot_eq, tot_eq, ev_form _ (2 * A + 4), emb_tot]
  --> ⊢ ∀ (a b : ℕ), ((tR A) (qG a)) (qG b) = qM (2 * A + 4) a b
  intro a b
  --> a b : ℕ
  simp only [tR_eq, qG_mul, mul_left_comm _ (qS a b), integral_const_mul, (gs_avg (du_pos a b) _).2.2, dn_eq]
  --> ⊢ qS a b * ar (du a b) (dn a b A) = qM (2 * A + 4) a b
  have : (2 * A + 1) / 2 = A := by omega
  simp [qM, this]
theorem tot_J (y g) : 0 ≤ tT g g + 2 * tS (tot y) g + ∑ s ∈ range 2, bm 2 s (y s) (y s) := by
  rw [← emb_tot, tot_eq]
  --> ⊢ 0 ≤ (tT g) g + 2 * (tS (ev (∑ s ∈ range 2, (emb s) (y s)))) g + ((bf (qM 2)) (∑ s ∈ range 2, (emb s) (y s))) (∑ s ∈ range 2, (emb s) (y s))
  generalize ∑ s ∈ range 2, emb s (y s) = c
  --> c : GC  ⊢ 0 ≤ (tT g) g + 2 * (tS (ev c)) g + ((bf (qM 2)) c) c
  refine (keyT c.support (fun i => c i * qn i) qu qP qu_pos g).trans_eq ?_
  --> ⊢ (tT g) g + 2 * (tS (∑ i ∈ c.support, (c i * qn i) • gT (qu i) (qP i))) g + ∑ i ∈ c.support, ∑ j ∈ c.support, c i * qn i * (c j * qn j) * (ai (qu i + qu j) (‖qP i - qP j‖ ^ 2) / (2 * π)) = …
  congr 1
  --> ⊢ (tT g) g + 2 * (tS (∑ i ∈ c.support, (c i * qn i) • gT (qu i) (qP i))) g = (tT g) g + 2 * (tS (ev c)) g
  · simp only [ev, Finsupp.linearCombination_apply, Finsupp.sum, qG, smul_smul]
  --> ⊢ … = ((bf (qM 2)) c) c
  · simp only [bf, Finsupp.linearCombination_apply, Finsupp.sum, LinearMap.sum_apply, LinearMap.smul_apply, smul_eq_mul, mul_sum, qd_eq]
    --> ⊢ ∑ x ∈ c.support, ∑ x_1 ∈ c.support, c x * qn x * (c x_1 * qn x_1) * (ai (qu x + qu x_1) (qd x x_1) / (2 * π)) = ∑ x ∈ c.support, ∑ i ∈ c.support, c x * (c i * qM 2 x i)
    refine sum_congr rfl fun i _ => sum_congr rfl fun j _ => ?_
    --> i : ℕ;  x✝¹ : i ∈ c.support;  j : ℕ;  x✝ : j ∈ c.support
    --> ⊢ c i * qn i * (c j * qn j) * (ai (qu i + qu j) (qd i j) / (2 * π)) = c i * (c j * qM 2 i j)
    simp [qM]; /-> ⊢ … = c i * (c j * (qn i * qn j * (ai (qu i + qu j) (qd i j) / (2 * π)))) -/ ring
def ve (x : ℕ → ℝ) : GC := lc nU x ee
theorem bf_ve (A x y) : bf A (ve x) (ve y) = ∑ u ∈ range nU, x u * ∑ v ∈ range nU, A u v * y v := by
  simp only [ve, bil_lc, bf_ee, mul_sum, mul_assoc]
end
end BH
end

-- Module Alg
def Alg.Facts : Prop :=
  (((0 : ℕ) < (Numerics.«fM0»)) ∧ (((Numerics.«fM0») ≤ (Numerics.«fM»)) ∧ (((0 : ℝ) < (Numerics.«aeta»)) ∧ ((0 : ℝ) < (Numerics.«agap»))))) ∧
  (∀ «p» : ℕ, «p» < (Numerics.«fM») → ((«p» < (Numerics.«fM0»)) ∨ ((0 : ℝ) < (Numerics.«abe» «p»)))) ∧
  (∀ «p» : ℕ, «p» < … (the rest restates the numerics in Lean)
section
open Finset QM Numerics
namespace BH
noncomputable section
def Rep {α : Type} (n : ℕ) (xs : ℕ → α) (L : (α → ℝ) → ℝ) : Prop := ∃ y : ℕ → ℝ, ∀ G, L G = ∑ i ∈ range n, y i * G (xs i)
theorem Rep.sum {α : Type} {n m} {xs : ℕ → α} {L : ℕ → (α → ℝ) → ℝ} (h : ∀ p < m, Rep n xs (L p)) :
    Rep n xs fun G => ∑ p ∈ range m, L p G := by
  choose! y hy using h
  --> y : ℕ → ℕ → ℝ;  hy : ∀ p < m, ∀ (G : α → ℝ), L p G = ∑ i ∈ range n, y p i * G (xs i)
  refine ⟨fun i => ∑ p ∈ range m, y p i, fun G => ?_⟩
  --> G : α → ℝ
  --> ⊢ (fun G => ∑ p ∈ range m, L p G) G = ∑ i ∈ range n, (fun i => ∑ p ∈ range m, y p i) i * G (xs i)
  simp only [sum_mul]; rw [sum_comm]
  --> ⊢ ∑ p ∈ range m, L p G = ∑ y_1 ∈ range m, ∑ x ∈ range n, y y_1 x * G (xs x)
  exact sum_congr rfl fun p hp => hy p (mem_range.1 hp) G
theorem Rep.one {α : Type} {n} {xs : ℕ → α} {x : ℝ} {a : α} (h : x ≠ 0 → ∃ i < n, xs i = a) : Rep n xs fun G => x * G a := by
  by_cases hx : x = 0
  --> hx : x = 0
  · exact ⟨0, by simp [hx]⟩
  --> hx : ¬x = 0
  obtain ⟨i, hi, e⟩ := h hx
  --> i : ℕ;  hi : i < n;  e : xs i = a
  exact ⟨fun j => if j = i then x else 0, by simp [hi, e]⟩
theorem Rep.pos {α : Type} {n} {xs : ℕ → α} {L} (h : Rep n xs L) (K : α → α → ℝ) (hK : psd n fun i j => K (xs i) (xs j)) :
    0 ≤ L fun a => L fun b => K a b := by
  obtain ⟨y, hy⟩ := h
  --> y : ℕ → ℝ;  hy : ∀ (G : α → ℝ), L G = ∑ i ∈ range n, y i * G (xs i)
  simp only [hy, mul_sum]
  --> ⊢ 0 ≤ ∑ x ∈ range n, ∑ i ∈ range n, y x * (y i * K (xs x) (xs i))
  exact (hK y).trans_eq (sum_congr rfl fun _ _ => sum_congr rfl fun _ _ => by ring)
def L2 (x G : ℕ → ℕ → ℝ) : ℝ := S2 fM0 fun p q => x p q * G p q
def L3 (x G : ℕ → ℕ → ℕ → ℝ) : ℝ := S3 fM0 fun p q r => x p q r * G p q r
def QF (A : ℕ → ℕ → ℕ → ℕ → ℝ) (x : ℕ → ℕ → ℝ) : ℝ := L2 x fun p q => L2 x fun r s => A p q r s
theorem L2_add (x F G) : L2 x (fun p q => F p q + G p q) = L2 x F + L2 x G := by simp only [L2, mul_add, S2_add]
theorem L2_sub (x F G) : L2 x (fun p q => F p q - G p q) = L2 x F - L2 x G := by simp only [L2, mul_sub, S2, sum_sub_distrib]
theorem L2_mul (x a F) : L2 x (fun p q => a * F p q) = a * L2 x F := by simp only [L2, mul_left_comm _ a, S2_mul]
theorem L3_add (x F G) : L3 x (fun p q r => F p q r + G p q r) = L3 x F + L3 x G := by simp only [L3, mul_add, S3_add]
theorem L3_sub (x F G) : L3 x (fun p q r => F p q r - G p q r) = L3 x F - L3 x G := by simp only [L3, mul_sub, S3, S2, sum_sub_distrib]
theorem L3_mul (x a F) : L3 x (fun p q r => a * F p q r) = a * L3 x F := by simp only [L3, mul_left_comm _ a, S3_mul]
theorem QF_add (A B : ℕ → ℕ → ℕ → ℕ → ℝ) (x) : QF (fun p q r s => A p q r s + B p q r s) x = QF A x + QF B x := by simp only [QF, L2_add]
theorem QF_sub (A B : ℕ → ℕ → ℕ → ℕ → ℝ) (x) : QF (fun p q r s => A p q r s - B p q r s) x = QF A x - QF B x := by simp only [QF, L2_sub]
theorem QF_mul (a : ℝ) (A : ℕ → ℕ → ℕ → ℕ → ℝ) (x) : QF (fun p q r s => a * A p q r s) x = a * QF A x := by simp only [QF, L2_mul]
theorem kd_sum {n p} (h : p < n) (f : ℕ → ℝ) : ∑ i ∈ range n, kd p i * f i = f p := by simp [kd, h]
theorem kd_S2 {n p q} (h : p < n) (h' : q < p) (f : ℕ → ℕ → ℝ) : S2 n (fun r s => kd p r * (kd q s * f r s)) = f p q := by
  simp only [S2, ← mul_sum, kd_sum h, kd_sum h']
theorem kd_S0 (n) (f : ℕ → ℕ → ℝ) (h : f 0 0 = 0) : S2 n (fun p q => kd q 0 * f p q) = ∑ p ∈ range n, f p 0 :=
  sum_congr rfl fun p _ => by cases p <;> simp [kd, h]
theorem QF_diag (e x : ℕ → ℕ → ℝ) : QF (fun p q r s => kd p r * kd q s * e p q) x = S2 fM0 fun p q => e p q * x p q ^ 2 :=
  S2_congr fun p hp q hq => by
    --> ⊢ x p q * (fun p q => L2 x fun r s => (fun p q r s => kd p r * kd q s * e p q) p q r s) p q = e p q * x p q ^ 2
    have : L2 x (fun r s => kd p r * kd q s * e p q) = x p q * e p q :=
      (S2_congr fun _ _ _ _ => by ring).trans (kd_S2 hp hq fun r s => x r s * e p q)
    simp only [this]; /-> ⊢ x p q * (x p q * e p q) = e p q * x p q ^ 2 -/ ring
theorem S2_anti (n) {x : ℕ → ℕ → ℝ} (h : ∀ p q, x q p = -x p q) (G : ℕ → ℕ → ℝ) :
    S2 n (fun p q => x p q * (G p q - G q p)) = ∑ p ∈ range n, ∑ q ∈ range n, x p q * G p q := by
  rw [ins2 _ _ fun p => by rw [show x p p = 0 by linarith [h p p], zero_mul]]
  --> ⊢ (S2 n fun p q => x p q * (G p q - G q p)) = S2 n fun p q => x p q * G p q + x q p * G q p
  exact S2_congr fun p _ q _ => by rw [h p q]; /-> p : ℕ;  x✝¹ : p < n;  q : ℕ;  x✝ : q < p  ⊢ x p q * (G p q - G q p) = x p q * G p q + -x p q * G q p -/ ring
def UF (z : ℕ → ℝ) : ℝ := ∑ p ∈ range fM0, ∑ r ∈ range fM0, z p * aU p r * z r
theorem QF_U2 {x : ℕ → ℕ → ℝ} (h : ∀ p q, x q p = -x p q) : QF aU2 x = ∑ s ∈ range fM0, UF (x · s) := by
  let G (p q : ℕ) := L2 x fun r s => kd q s * aU p r - kd q r * aU p s
  have : QF aU2 x = L2 x fun p q => G p q - G q p := by unfold QF aU2; /-> ⊢ (L2 x fun p q => L2 x fun r s => kd q s * aU p r - kd q r * aU p s - (kd p s * aU q r - kd p r * aU q s)) = L2 x fun p q => G p q - G q p -/ simp only [G, L2_sub]
  rw [this, L2, S2_anti _ h, sum_comm]
  --> ⊢ ∑ y ∈ range fM0, ∑ x_1 ∈ range fM0, x x_1 y * G x_1 y = ∑ s ∈ range fM0, UF fun x_1 => x x_1 s
  refine sum_congr rfl fun q hq => sum_congr rfl fun p _ => ?_
  --> q : ℕ;  hq : q ∈ range fM0;  p : ℕ;  x✝ : p ∈ range fM0
  --> ⊢ x p q * G p q = ∑ r ∈ range fM0, (fun x_1 => x x_1 q) p * aU p r * (fun x_1 => x x_1 q) r
  simp only [G, L2]
  --> ⊢ (x p q * S2 fM0 fun p_1 q_1 => x p_1 q_1 * (kd q q_1 * aU p p_1 - kd q p_1 * aU p q_1)) = ∑ x_1 ∈ range fM0, x p q * aU p x_1 * x x_1 q
  rw [S2_anti _ h fun r s => kd q s * aU p r, mul_sum]
  --> ⊢ ∑ i ∈ range fM0, x p q * ∑ q_1 ∈ range fM0, x i q_1 * (kd q q_1 * aU p i) = …
  refine sum_congr rfl fun r _ => ?_
  --> r : ℕ;  x✝ : r ∈ range fM0
  --> ⊢ x p q * ∑ q_1 ∈ range fM0, x r q_1 * (kd q q_1 * aU p r) = x p q * aU p r * x r q
  simp only [mul_left_comm _ (kd _ _), kd_sum (mem_range.1 hq)]; /-> ⊢ x p q * (x r q * aU p r) = x p q * aU p r * x r q -/ ring
theorem QF_W (x : ℕ → ℕ → ℝ) : QF aW x = ∑ y ∈ range anY, S2 fM0 (fun p q => aY y p q * x p q) * S2 fM0 (fun p q => aY y p q * x p q) := by
  have s (F : ℕ → ℕ → ℕ → ℝ) : L2 x (fun p q => ∑ y ∈ range anY, F y p q) = ∑ y ∈ range anY, L2 x (F y) := by
    simp only [L2, mul_sum, S2_sum]
  simp only [QF, aW, s, L2_mul]
  --> ⊢ (∑ y ∈ range anY, L2 x fun p q => aY y p q * L2 x (aY y)) = …
  refine sum_congr rfl fun y _ => ?_
  --> y : ℕ;  x✝ : y ∈ range anY  ⊢ (L2 x fun p q => aY y p q * L2 x (aY y)) = …
  simp only [mul_comm (aY y _ _), L2_mul]; /-> ⊢ L2 x (aY y) * L2 x (aY y) = (S2 fM0 fun p q => x p q * aY y p q) * S2 fM0 fun p q => x p q * aY y p q -/ rfl
theorem QF_pos (H : Alg.Facts) (A : ℕ → ℕ → ℕ → ℕ → ℝ) (h : psd (tri fM0 0) fun i j => A (apa i) (apb i) (apa j) (apb j)) (x) : 0 ≤ QF A x := by
  have : Rep (tri fM0 0) (fun i => (apa i, apb i)) fun G => ∑ p ∈ range fM0, ∑ q ∈ range p, x p q * G (p, q) :=
    Rep.sum fun p hp => Rep.sum fun q hq => Rep.one fun _ => by
      --> p : ℕ;  hp : p < fM0;  q : ℕ;  hq : q < p;  x✝ : x p q ≠ 0
      --> ⊢ ∃ i < tri fM0 0, (apa i, apb i) = (p, q)
      obtain ⟨a, b, c⟩ := H.2.2.1 p (hp.trans_le H.1.2.1) q hq
      --> a : apa (tri p q) = p;  b : apb (tri p q) = q;  c : fM0 ≤ p ∨ tri p q < tri fM0 0
      exact ⟨tri p q, by omega, by simp only [a, b]⟩
  exact this.pos (fun a b => A a.1 a.2 b.1 b.2) h
theorem gapA (H : Alg.Facts) (x : ℕ → ℕ → ℝ) (h : x 0 0 = 0) :
    UF (x · 0) ≤ QF aW x + S2 fM0 fun p q => aeta * (1 - kd q 0) * x p q ^ 2 := by
  have := QF_pos H aMa H.2.2.2.2.2.2.1 x
  --> this : 0 ≤ QF aMa x
  unfold aMa at this
  --> this : 0 ≤ QF (fun p q r s => aW p q r s + kd p r * kd q s * (aeta * (1 - kd q 0)) - kd q 0 * (kd s 0 * aU p r)) x
  rw [QF_sub, QF_add, QF_diag] at this
  --> this : 0 ≤ (QF aW x + S2 fM0 fun p q => aeta * (1 - kd q 0) * x p q ^ 2) - QF (fun p q r s => kd q 0 * (kd s 0 * aU p r)) x
  have l (f : ℕ → ℝ) : L2 x (fun p q => kd q 0 * f p) = ∑ p ∈ range fM0, x p 0 * f p :=
    (S2_congr fun _ _ _ _ => by ring).trans (kd_S0 fM0 (fun p q => x p q * f p) (by simp [h]))
  have e : QF (fun p q r s => kd q 0 * (kd s 0 * aU p r)) x = UF (x · 0) := by
    simp only [QF, L2_mul]; simp only [l]; simp only [mul_sum]
    --> ⊢ ∑ x_1 ∈ range fM0, ∑ i ∈ range fM0, x x_1 0 * (x i 0 * aU x_1 i) = UF fun x_1 => x x_1 0
    exact sum_congr rfl fun _ _ => sum_congr rfl fun _ _ => by ring
  linarith
def ParC (st : ℕ) (c : ℕ → ℕ → ℕ → ℕ → ℝ) : Prop :=
  ∀ p < fM, ∀ q < p, ∀ r < q, ∀ s < r, (fpar p + fpar q + fpar r + fpar s + st) % 2 ≠ 0 → c p q r s = 0
theorem UF_neg {a b : ℕ → ℝ} (h : ∀ p, a p = -b p) : UF a = UF b := by simp [UF, h]
theorem gapB (H : Alg.Facts) {st} (hs : st < 2) {c} (hc : Anti c) (hp : ParC st c) (ho : L3 (c · · · 0) (apsi st · · · 0) = 0) (n) (hn : fM0 ≤ n) :
    0 ≤ S3 n (fun p q r => ae4 p q r 0 * c p q r 0 ^ 2) + ∑ r ∈ range n, QF aW (c r · · 0) + S2 n fun r s => UF (c r · s 0) := by
  obtain ⟨h0, -, -, -, -, hU, -, hC, hl, hB, -⟩ := id H
  --> h0 : 0 < fM0 ∧ fM0 ≤ fM ∧ 0 < aeta ∧ 0 < agap;  hU : psd fM0 fun i j => aU i j
  --> hC : psd (tri fM0 0) fun i j => aMc (apa i) (apb i) (apa j) (apb j)
  --> hl : ∀ st < 2, ∀ p < fM0, ∀ q < p, ∀ r < q, r = 0 ∨ (fpar p + fpar q + fpar r + fpar 0 + st) % 2 ≠ 0 ∨ ats st p q r < an3 st ∧ ata st (ats st p q r) 0 = p ∧ ata st (ats st p q r) 1 = q ∧ ata st (ats st p q r) 2 = r
  --> hB : ∀ st < 2, psd (an3 st) fun i j => aMb st (ata st i 0) (ata st i 1) (ata st i 2) (ata st j 0) (ata st j 1) (ata st j 2)
  have hz := hc.zero
  --> hz : (∀ (p r s : ℕ), c p p r s = 0) ∧ (∀ (p q s : ℕ), c p q p s = 0) ∧ (∀ (p q r : ℕ), c p q r p = 0) ∧ (∀ (p q s : ℕ), c p q q s = 0) ∧ (∀ (p q r : ℕ), c p q r q = 0) ∧ ∀ (p q r : ℕ), c p q r r = 0
  induction n, hn using Nat.le_induction with
  | base =>
    --> ⊢ 0 ≤ ((S3 fM0 …) + ∑ r ∈ range fM0, QF aW fun x1 x2 => c r x1 x2 0) + S2 fM0 fun r s => UF fun x => c r x s 0
    have R : Rep (an3 st) (fun i => (ata st i 0, ata st i 1, ata st i 2)) fun G => ∑ p ∈ range fM0, ∑ q ∈ range p, ∑ r ∈ range q, c p q r 0 * G (p, q, r) :=
      Rep.sum fun p h1 => Rep.sum fun q h2 => Rep.sum fun r h3 => Rep.one fun ne => by
        --> p : ℕ;  h1 : p < fM0;  q : ℕ;  h2 : q < p;  r : ℕ;  h3 : r < q;  ne : c p q r 0 ≠ 0
        --> ⊢ ∃ i < an3 st, (ata st i 0, ata st i 1, ata st i 2) = (p, q, r)
        have r0 : r ≠ 0 := by rintro rfl; /-> h3 : 0 < q;  ne : c p q 0 0 ≠ 0  ⊢ False -/ simp [hz] at ne
        rcases hl st hs p h1 q h2 r h3 with a | a | ⟨a, b, c, d⟩
        --> a : r = 0
        · exact (r0 a).elim
        --> a : (fpar p + fpar q + fpar r + fpar 0 + st) % 2 ≠ 0
        · exact (ne (hp p (by omega) q h2 r h3 0 (by omega) a)).elim
        --> hc : Anti c✝;  hp : ParC st c✝
        --> ho : (L3 (fun x1 x2 x3 => c✝ x1 x2 x3 0) fun x1 x2 x3 => apsi st x1 x2 x3 0) = 0
        --> hz : (∀ (p r s : ℕ), c✝ p p r s = 0) ∧ (∀ (p q s : ℕ), c✝ p q p s = 0) ∧ (∀ (p q r : ℕ), c✝ p q r p = 0) ∧ (∀ (p q s : ℕ), c✝ p q q s = 0) ∧ (∀ (p q r : ℕ), c✝ p q r q = 0) ∧ ∀ (p q r : ℕ), c✝ p q r r = 0
        --> ne : c✝ p q r 0 ≠ 0;  a : ats st p q r < an3 st;  b : ata st (ats st p q r) 0 = p
        --> c : ata st (ats st p q r) 1 = q;  d : ata st (ats st p q r) 2 = r
        · exact ⟨_, a, by simp only [b, c, d]⟩
    have P : 0 ≤ L3 (c · · · 0) fun p q r => L3 (c · · · 0) fun a b d => aMb st p q r a b d :=
      R.pos (fun a b => aMb st a.1 a.2.1 a.2.2 b.1 b.2.1 b.2.2) (hB st hs)
    have l (G : ℕ → ℕ → ℕ → ℝ) : L3 (c · · · 0) (fun p q r => G p q r - G q p r + G r p q) = ∑ p ∈ range fM0, L2 (c p · · 0) (G p) := by
      simp only [L2]
      --> ⊢ … = ∑ p ∈ range fM0, S2 fM0 fun p_1 q => c p p_1 q 0 * G p p_1 q
      rw [ins3 _ _ (by simp [hz]) (by simp [hz])]
      --> ⊢ … = S3 fM0 fun p q r => c p q r 0 * G p q r + c q p r 0 * G q p r + c r p q 0 * G r p q
      exact S3_congr fun p _ q _ r _ => by rw [hc.s01 p q, hc.c2 p q r]; /-> p : ℕ;  x✝² : p < fM0;  q : ℕ;  x✝¹ : q < p;  r : ℕ;  x✝ : r < q  ⊢ (fun x1 x2 x3 => c x1 x2 x3 0) p q r * (fun p q r => G p q r - G q p r + G r p q) p q r = c p q r 0 * G p q r + -c p q r 0 * G q p r + c p q r 0 * G r p q -/ ring
    let G (p q r : ℕ) := L3 (c · · · 0) (aG2 p q r)
    have e1 : (L3 (c · · · 0) fun p q r => L3 (c · · · 0) fun a b d => aMb st p q r a b d) =
        L3 (c · · · 0) (fun p q r => G p q r - G q p r + G r p q) + S3 fM0 (fun p q r => ae4 p q r 0 * c p q r 0 ^ 2) := by
      refine Eq.trans (S3_congr fun p h1 q h2 r h3 => ?_) (S3_add _ _ _)
      --> p : ℕ;  h1 : p < fM0;  q : ℕ;  h2 : q < p;  r : ℕ;  h3 : r < q
      --> ⊢ (fun x1 x2 x3 => c x1 x2 x3 0) p q r * (fun p q r => …) p q r = (fun x1 x2 x3 => c x1 x2 x3 0) p q r * (fun p q r => G p q r - G q p r + G r p q) p q r + ae4 p q r 0 * c p q r 0 ^ 2
      have : L3 (c · · · 0) (fun a b d => kd p a * kd q b * kd r d * ae4 p q r 0) = c p q r 0 * ae4 p q r 0 := by
        trans S3 fM0 fun a b d => kd p a * (kd q b * (kd r d * (c a b d 0 * ae4 p q r 0)))
        --> ⊢ … = S3 fM0 fun a b d => kd p a * (kd q b * (kd r d * (c a b d 0 * ae4 p q r 0)))
        · exact S3_congr fun _ _ _ _ _ _ => by ring
        --> ⊢ (S3 fM0 fun a b d => kd p a * (kd q b * (kd r d * (c a b d 0 * ae4 p q r 0)))) = c p q r 0 * ae4 p q r 0
        · simp only [S3, S2, ← mul_sum, kd_sum h1, kd_sum h2, kd_sum h3]
      simp only [aMb, L3_add, L3_sub, this]
      --> ⊢ c p q r 0 * (L3 (fun x1 x2 x3 => c x1 x2 x3 0) (aG2 p q r) - L3 (fun x1 x2 x3 => c x1 x2 x3 0) (aG2 q p r) + L3 (fun x1 x2 x3 => c x1 x2 x3 0) (aG2 r p q) + c p q r 0 * ae4 p q r 0 + L3 (fun x1 x2 x3 => c x1 x2 x3 0) fun p_1 q_1 r_1 => 4 * apsi st p q r 0 * apsi st p_1 q_1 r_1 0) = c p q r 0 * (G p q r - G q p r + G r p q) + ae4 p q r 0 * c p q r 0 ^ 2
      rw [L3_mul, ho]; simp only [G]; /-> ⊢ c p q r 0 * (… + 4 * apsi st p q r 0 * 0) = c p q r 0 * (L3 (fun x1 x2 x3 => c x1 x2 x3 0) (aG2 p q r) - L3 (fun x1 x2 x3 => c x1 x2 x3 0) (aG2 q p r) + L3 (fun x1 x2 x3 => c x1 x2 x3 0) (aG2 r p q)) + ae4 p q r 0 * c p q r 0 ^ 2 -/ ring
    have e2 : ∑ p ∈ range fM0, L2 (c p · · 0) (G p) = ∑ p ∈ range fM0, (QF aW (c p · · 0) + 1 / 2 * ∑ s ∈ range fM0, UF (c p · s 0)) := by
      refine sum_congr rfl fun p h1 => ?_
      --> p : ℕ;  h1 : p ∈ range fM0
      --> ⊢ L2 (fun x1 x2 => c p x1 x2 0) (G p) = (QF aW fun x1 x2 => c p x1 x2 0) + …
      rw [← QF_U2 (x := (c p · · 0)) fun _ _ => hc.s12 _ _ _ _, ← QF_mul, ← QF_add]
      --> ⊢ L2 (fun x1 x2 => c p x1 x2 0) (G p) = QF (fun p q r s => aW p q r s + 1 / 2 * aU2 p q r s) fun x1 x2 => c p x1 x2 0
      refine congrArg _ (funext₂ fun q r => (l (aG1 p q r)).trans ?_)
      --> q r : ℕ
      --> ⊢ ∑ p_1 ∈ range fM0, L2 (fun x1 x2 => c p_1 x1 x2 0) (aG1 p q r p_1) = L2 (fun x1 x2 => c p x1 x2 0) fun r_1 s => … q r r_1 s
      rw [sum_eq_single_of_mem p h1 fun a _ ha => by simp [L2, aG1, ha.symm]]
      --> ⊢ L2 (fun x1 x2 => c p x1 x2 0) (aG1 p q r p) = …
      simp [L2, aG1]
    rw [e1, l, e2, sum_add_distrib, ← mul_sum, ins2 _ _ (by simp [UF, hz])] at P
    --> P : 0 ≤ ((∑ x ∈ range fM0, QF aW fun x1 x2 => c x x1 x2 0) + 1 / 2 * S2 fM0 fun p q => (UF fun x => c p x q 0) + UF fun x => c q x p 0) + S3 fM0 fun p q r => ae4 p q r 0 * c p q r 0 ^ 2
    have e3 (p q) : UF (c p · q 0) + UF (c q · p 0) = 2 * UF (c p · q 0) := by
      rw [UF_neg (a := (c q · p 0)) (b := (c p · q 0)) fun r => by rw [hc.c2, hc.s01]]; /-> ⊢ ((UF fun x => c p x q 0) + UF fun x => c p x q 0) = 2 * UF fun x => c p x q 0 -/ ring
    simp only [e3, S2_mul] at P
    --> P : 0 ≤ … + 1 / 2 * (2 * S2 fM0 fun p q => UF fun x => c p x q 0) + …
    linarith
  | succ n hn ih =>
    --> ih : 0 ≤ ((S3 n fun p q r => ae4 p q r 0 * c p q r 0 ^ 2) + ∑ r ∈ range n, QF aW fun x1 x2 => c r x1 x2 0) + S2 n fun r s => UF fun x => c r x s 0
    --> ⊢ 0 ≤ ((S3 (n + 1) …) + ∑ r ∈ range (n + 1), QF aW fun x1 x2 => c r x1 x2 0) + S2 (n + 1) fun r s => UF fun x => c r x s 0
    rw [S3_succ, S2_succ, sum_range_succ]
    --> ⊢ 0 ≤ ((S3 n …) + S2 n fun q r => ae4 n q r 0 * c n q r 0 ^ 2) + ((∑ x ∈ range n, QF aW fun x1 x2 => c x x1 x2 0) + QF aW fun x1 x2 => c n x1 x2 0) + ((S2 n fun r s => UF fun x => c r x s 0) + ∑ q ∈ range n, UF fun x => c n x q 0)
    have P := QF_pos H aMc hC (c n · · 0)
    --> P : 0 ≤ QF aMc fun x1 x2 => c n x1 x2 0
    unfold aMc at P
    --> P : 0 ≤ QF (fun p q r s => aW p q r s + aU2 p q r s + kd p r * kd q s * (ae4 fM0 p q 0 + 1000000 * kd q 0)) fun x1 x2 => c n x1 x2 0
    rw [QF_add, QF_add, QF_diag, QF_U2 (x := (c n · · 0)) fun _ _ => hc.s12 _ _ _ _] at P
    --> P : 0 ≤ ((QF aW fun x1 x2 => c n x1 x2 0) + ∑ s ∈ range fM0, UF fun x => c n x s 0) + S2 fM0 fun p q => (ae4 fM0 p q 0 + 1000000 * kd q 0) * c n p q 0 ^ 2
    have e1 : S2 n (fun q r => ae4 n q r 0 * c n q r 0 ^ 2) = S2 fM0 fun p q => (ae4 fM0 p q 0 + 1000000 * kd q 0) * c n p q 0 ^ 2 := by
      rw [S2_cut hn fun p hp q => by simp [ae4, kd, hp.not_gt]]
      --> ⊢ (S2 fM0 …) = …
      refine S2_congr fun p _ q _ => ?_
      --> p : ℕ;  x✝¹ : p < fM0;  q : ℕ;  x✝ : q < p
      --> ⊢ ae4 n p q 0 * c n p q 0 ^ 2 = (ae4 fM0 p q 0 + 1000000 * kd q 0) * c n p q 0 ^ 2
      by_cases h : q = 0 <;> simp [ae4, abm, hn.not_gt, kd, h, hz]
    have e2 : ∑ s ∈ range fM0, UF (c n · s 0) ≤ ∑ s ∈ range n, UF (c n · s 0) :=
      sum_le_sum_of_subset_of_nonneg (range_mono hn) fun _ _ _ => hU _
    linarith
theorem abm_min (p) : abm (min p fM0) = abm p := by
  rcases lt_or_ge p fM0 with h | h
  --> h : p < fM0
  · rw [min_eq_left h.le]
  --> h : fM0 ≤ p
  · simp [abm, h, h.not_gt]
theorem gapC (H : Alg.Facts) {st} (hs : st < 2) {c} (hc : Anti c) (hp : ParC st c) (ho : L3 (c · · · 0) (apsi st · · · 0) = 0) (n) (hn : fM0 ≤ n) :
    S4 n (fun p q r s => (adg p q r s - ae4 p q r s) * c p q r s ^ 2) ≤ HB abe alam fM0 anY aY n c c := by
  have B := gapB H hs hc hp ho n hn
  --> B : 0 ≤ ((S3 n fun p q r => ae4 p q r 0 * c p q r 0 ^ 2) + ∑ r ∈ range n, QF aW fun x1 x2 => c r x1 x2 0) + S2 n fun r s => UF fun x => c r x s 0
  have hz := hc.zero
  --> hz : (∀ (p r s : ℕ), c p p r s = 0) ∧ (∀ (p q s : ℕ), c p q p s = 0) ∧ (∀ (p q r : ℕ), c p q r p = 0) ∧ (∀ (p q s : ℕ), c p q q s = 0) ∧ (∀ (p q r : ℕ), c p q r q = 0) ∧ ∀ (p q r : ℕ), c p q r r = 0
  have he := H.1.2.2.1
  --> he : 0 < aeta
  have k0 (q) : 0 ≤ 1 - kd q 0 := by unfold kd; /-> ⊢ 0 ≤ 1 - ↑(if q = 0 then 1 else 0) -/ split_ifs <;> norm_num
  let F (p q r s : ℕ) := aeta * (1 - kd q 0) * (1 - kd s 0) * c p q r s
  have e1 : S2 n (fun r s => kd s 0 * QF aW (c r · · 0) + UF (c r · s 0)) ≤ S2 n fun r s => QF aW (c · · r s) + S2 n fun p q => F p q r s * c p q r s := by
    refine S2_le fun r _ s _ => ?_
    --> r : ℕ;  x✝¹ : r < n;  s : ℕ;  x✝ : s < r  ⊢ (… + UF fun x => c r x s 0) ≤ …
    by_cases h : s = 0
    --> h : s = 0
    · subst h; /-> x✝ : 0 < r  ⊢ ((kd 0 0 * QF aW fun x1 x2 => c r x1 x2 0) + UF fun x => c r x 0 0) ≤ (QF aW fun x1 x2 => c x1 x2 r 0) + S2 n fun p q => F p q r 0 * c p q r 0 -/ simp [F, kd, UF, hz, hc.c2 _ _ r]
    --> h : ¬s = 0
    have a := gapA H (c · · r s) (by simp [hz])
    --> a : (UF fun x => c x 0 r s) ≤ (QF aW fun x1 x2 => c x1 x2 r s) + S2 fM0 fun p q => aeta * (1 - kd q 0) * c p q r s ^ 2
    rw [UF_neg (b := (c r · s 0)) fun p => by rw [hc.s12, hc.s23, hc.s01]; ring] at a
    --> a : (UF fun x => c r x s 0) ≤ …
    have k : kd s 0 = 0 := by simp [kd, h]
    have : S2 fM0 (fun p q => aeta * (1 - kd q 0) * c p q r s ^ 2) ≤ S2 n fun p q => F p q r s * c p q r s := by
      refine le_trans (sum_le_sum_of_subset_of_nonneg (range_mono hn) fun _ _ _ => sum_nonneg fun q _ => ?_) (S2_le fun _ _ _ _ => le_of_eq ?_)
      --> x✝² : x✝³ ∈ range n;  x✝¹ : x✝³ ∉ range fM0;  q : ℕ;  x✝ : q ∈ range x✝³
      --> ⊢ 0 ≤ (fun p q => aeta * (1 - kd q 0) * c p q r s ^ 2) x✝³ q
      · have := k0 q; /-> this : 0 ≤ 1 - kd q 0 -/ positivity
      --> x✝² : x✝³ < n;  x✝ : x✝¹ < x✝³
      --> ⊢ aeta * (1 - kd x✝¹ 0) * c x✝³ x✝¹ r s ^ 2 = F x✝³ x✝¹ r s * c x✝³ x✝¹ r s
      · simp only [F, k]; /-> ⊢ aeta * (1 - kd x✝¹ 0) * c x✝³ x✝¹ r s ^ 2 = aeta * (1 - kd x✝¹ 0) * (1 - 0) * c x✝³ x✝¹ r s * c x✝³ x✝¹ r s -/ ring
    rw [k]; /-> ⊢ ((0 * QF aW fun x1 x2 => c r x1 x2 0) + UF fun x => c r x s 0) ≤ … -/ linarith
  rw [S2_add, S2_add, kd_S0 n (fun r _ => QF aW (c r · · 0)) (by simp [QF, L2, hz]), S2_comm, hc.w22] at e1
  --> e1 : ((∑ p ∈ range n, QF aW fun x1 x2 => c p x1 x2 0) + S2 n fun r s => UF fun x => c r x s 0) ≤ (S2 n fun r s => QF aW fun x1 x2 => c x1 x2 r s) + S4 n fun p q r s => w22 F p q r s * c p q r s
  have e2 : S3 n (fun p q r => ae4 p q r 0 * c p q r 0 ^ 2) = S4 n fun p q r s => kd s 0 * (ae4 p q r s * c p q r s ^ 2) :=
    sum_congr rfl fun p _ => sum_congr rfl fun q _ => (kd_S0 q (fun r s => ae4 p q r s * c p q r s ^ 2) (by simp [hz])).symm
  have e3 : S4 n (fun p q r s => (adg p q r s - ae4 p q r s) * c p q r s ^ 2 + kd s 0 * (ae4 p q r s * c p q r s ^ 2) + w22 F p q r s * c p q r s) ≤
      S4 n fun p q r s => (abe p + abe q + abe r + abe s - alam) * (c p q r s * c p q r s) := by
    refine S4_le fun p _ q h2 r h3 s h4 => ?_
    --> p : ℕ;  x✝ : p < n;  q : ℕ;  h2 : q < p;  r : ℕ;  h3 : r < q;  s : ℕ;  h4 : s < r
    --> ⊢ (adg p q r s - ae4 p q r s) * c p q r s ^ 2 + kd s 0 * (ae4 p q r s * c p q r s ^ 2) + w22 F p q r s * c p q r s ≤ (abe p + abe q + abe r + abe s - alam) * (c p q r s * c p q r s)
    have k (x) (h : x ≠ 0) : kd x 0 = 0 := by simp [kd, h]
    have a1 : c p r q s = -c p q r s := hc.s12 ..
    have a2 : c p s q r = c p q r s := by rw [hc.s12, hc.s23]; /-> ⊢ - -c p q r s = c p q r s -/ ring
    have a3 : c q r p s = c p q r s := by rw [hc.sw, a2]
    have a4 : c q s p r = -c p q r s := by rw [hc.sw, a1]
    simp only [w22, F, k q (by omega), k r (by omega), a1, a2, a3, a4, hc.sw p q r s, adg]
    --> ⊢ (abe p + abe q + abe r + abe s - alam - ae4 p q r s) * c p q r s ^ 2 + … + (aeta * (1 - 0) * (1 - kd s 0) * c p q r s - aeta * (1 - 0) * (1 - kd s 0) * -c p q r s + aeta * (1 - kd s 0) * (1 - 0) * c p q r s + aeta * (1 - 0) * (1 - kd s 0) * c p q r s - aeta * (1 - kd s 0) * (1 - 0) * -c p q r s + aeta * (1 - kd s 0) * (1 - 0) * c p q r s) * c p q r s ≤ …
    by_cases h : s = 0
    --> h : s = 0
    · simp only [kd, h, if_true, Nat.cast_one]; linarith
    --> h : ¬s = 0
    have : 6 * aeta ≤ ae4 p q r s := by
      by_cases hq : q < fM0
      --> hq : q < fM0
      · have := (H.2.2.2.2.1 (min p fM0) (by omega) q (by omega) r h3 s h4).resolve_left h
        --> this : 6 * aeta < ae4 (min p fM0) q r s
        simpa only [ae4, abm_min] using this.le
      --> hq : ¬q < fM0
      · simp [ae4, hq, k s h]
    rw [k s h]; /-> ⊢ … + 0 * (ae4 p q r s * c p q r s ^ 2) + (aeta * (1 - 0) * (1 - 0) * c p q r s - aeta * (1 - 0) * (1 - 0) * -c p q r s + aeta * (1 - 0) * (1 - 0) * c p q r s + aeta * (1 - 0) * (1 - 0) * c p q r s - aeta * (1 - 0) * (1 - 0) * -c p q r s + aeta * (1 - 0) * (1 - 0) * c p q r s) * c p q r s ≤ … -/ nlinarith [mul_le_mul_of_nonneg_right this (sq_nonneg (c p q r s))]
  rw [S4_add, S4_add] at e3
  --> e3 : (((S4 n fun p q r s => …) + S4 n fun p q r s => …) + S4 n fun p q r s => w22 F p q r s * c p q r s) ≤ …
  unfold HB
  --> ⊢ … ≤ (S4 n fun p q r s => (abe p + abe q + abe r + abe s - alam) * (c p q r s * c p q r s)) + S2 n fun r s => ∑ y ∈ range anY, (S2 fM0 fun p q => aY y p q * c p q r s) * S2 fM0 fun p q => aY y p q * c p q r s
  simp only [← QF_W]
  --> ⊢ … ≤ … + S2 n fun r s => QF aW fun p q => c p q r s
  linarith
theorem Dpos (H : Alg.Facts) {p q r s} (h2 : q < p) (h4 : s < r) : 0 < adg p q r s - ae4 p q r s := by
  obtain ⟨⟨h0, -, -, hg⟩, hb, -, hl, -⟩ := H
  --> h0 : 0 < fM0;  hg : 0 < agap;  hb : ∀ p < fM, p < fM0 ∨ 0 < abe p
  --> hl : ∀ p < fM0 + 2, ∀ q < p, alam + 6 * aeta * (1 - kd q 0) < abm p + abm q
  have m (p) : abm p ≤ abe p := by
    unfold abm; split_ifs with h
    --> h : p < fM0  ⊢ abe p ≤ abe p
    · rfl
    --> h : ¬p < fM0  ⊢ 0 ≤ abe p
    by_cases h' : p < fM
    --> h' : p < fM
    · exact ((hb p h').resolve_left h).le
    --> h' : ¬p < fM
    · simp [abe, h']
  unfold adg ae4; split_ifs with h
  --> h : q < fM0
  --> ⊢ 0 < abe p + abe q + abe r + abe s - alam - (abm p + abe q + abe r + abe s - alam - agap)
  · linarith [m p]
  --> h : ¬q < fM0  ⊢ 0 < abe p + abe q + abe r + abe s - alam - 6 * aeta * (1 - kd s 0)
  have z (p) (h : ¬ p < fM0) : abm p = 0 := by simp [abm, h]
  have := hl (min r (fM0 + 1)) (by omega) (min s fM0) (by omega)
  --> this : alam + 6 * aeta * (1 - kd (min s fM0) 0) < abm (min r (fM0 + 1)) + abm (min s fM0)
  have e : abm (min r (fM0 + 1)) = abm r := by rw [← abm_min, ← abm_min r]; congr 1; /-> ⊢ min (min r (fM0 + 1)) fM0 = min r fM0 -/ omega
  have e' : kd (min s fM0) 0 = kd s 0 := by simp [kd, h0.ne']
  rw [e, e', abm_min] at this
  --> this : alam + 6 * aeta * (1 - kd s 0) < abm r + abm s
  linarith [m p, m q, m r, m s, z q h, z p (by omega)]
def as3 (f : ℕ → ℕ → ℕ → ℝ) (q r s : ℕ) : ℝ := f q r s - f q s r - f r q s + f r s q + f s q r - f s r q
def psh (st p q r s : ℕ) : ℝ := as3 (apsi st p) q r s - as3 (apsi st q) p r s + as3 (apsi st r) p q s - as3 (apsi st s) p q r
theorem psh_anti (st) : Anti (psh st) := by constructor <;> intros <;> simp only [psh, as3] <;> ring
theorem Anti.lin {c d} (h : Anti c) (h' : Anti d) (a b : ℝ) : Anti fun p q r s => a * c p q r s - b * d p q r s :=
  ⟨fun p q r s => by rw [h.s01 p q r s, h'.s01 p q r s]; ring, fun p q r s => by rw [h.s12 p q r s, h'.s12 p q r s]; /-> ⊢ a * -c p q r s - b * -d p q r s = -(a * c p q r s - b * d p q r s) -/ ring,
    fun p q r s => by rw [h.s23 p q r s, h'.s23 p q r s]; ring⟩
theorem apsi0 {st p q r s} (h : r ≤ s ∨ q ≤ r ∨ p ≤ q ∨ fM ≤ p) : apsi st p q r s = 0 := by
  unfold apsi; /-> ⊢ (if r < fM0 ∧ s < r ∧ r < q ∧ q < p ∧ p < fM ∧ (fpar p + fpar q + fpar r + fpar s + st) % 2 = 0 then apsid st (tri p q) (tri r s) else 0) = 0 -/ exact if_neg (by omega)
theorem psh_eq {st p q r s} (h2 : q < p) (h3 : r < q) (h4 : s < r) : psh st p q r s = apsi st p q r s := by
  by_cases h : p < fM
  --> h : p < fM
  · generalize e : apsi st p q r s = x
    --> x : ℝ;  e : apsi st p q r s = x  ⊢ psh st p q r s = x
    simp only [psh, as3, e]
    simp (disch := omega) only [apsi0]; /-> ⊢ x - 0 - 0 + 0 + 0 - 0 - (0 - 0 - 0 + 0 + 0 - 0) + (0 - 0 - 0 + 0 + 0 - 0) - (0 - 0 - 0 + 0 + 0 - 0) = x -/ ring
  --> h : ¬p < fM
  · simp (disch := omega) only [psh, as3, apsi0]; /-> ⊢ 0 - 0 - 0 + 0 + 0 - 0 - (0 - 0 - 0 + 0 + 0 - 0) + (0 - 0 - 0 + 0 + 0 - 0) - (0 - 0 - 0 + 0 + 0 - 0) = 0 -/ ring
theorem HB_psh (H : Alg.Facts) (st) {c} (hc : Anti c) (n) (hn : fM0 ≤ n) :
    HB abe alam fM0 anY aY n c (psh st) = S4 n fun p q r s => ahp st p q r s * c p q r s := by
  obtain ⟨⟨-, h0, -⟩, -, hl, -⟩ := H
  --> h0 : fM0 ≤ fM
  --> hl : ∀ p < fM, ∀ q < p, apa (tri p q) = p ∧ apb (tri p q) = q ∧ (fM0 ≤ p ∨ tri p q < tri fM0 0)
  have e : (S2 n fun r s => ∑ y ∈ range anY, S2 fM0 (fun p q => aY y p q * c p q r s) * S2 fM0 (fun p q => aY y p q * psh st p q r s)) =
      S2 n fun r s => S2 n fun p q => aF st p q r s * c p q r s := by
    refine S2_congr fun r _ s hs => ?_
    --> r : ℕ;  x✝ : r < n;  s : ℕ;  hs : s < r  ⊢ (∑ y ∈ range anY, …) = …
    rw [S2_cut hn fun p hp q => by simp [aF, hp.not_gt]]
    --> ⊢ … = S2 fM0 …
    by_cases hr : r < fM
    --> hr : r < fM
    · have this (y : ℕ) : S2 fM0 (fun p q => aY y p q * psh st p q r s) = aT st (tri r s) y := by
        refine S2_congr fun p hp q hq => ?_
        --> p : ℕ;  hp : p < fM0;  q : ℕ;  hq : q < p
        --> ⊢ aY y p q * psh st p q r s = if (fpar p + fpar q + vcl y) % 2 = 0 then aY y p q * aps2 st (tri r s) (tri p q) else 0
        split_ifs with h
        --> h : (fpar p + fpar q + vcl y) % 2 = 0
        --> ⊢ aY y p q * psh st p q r s = aY y p q * aps2 st (tri r s) (tri p q)
        · obtain ⟨a, b, -⟩ := hl p (by omega) q hq
          --> a : apa (tri p q) = p;  b : apb (tri p q) = q
          obtain ⟨a', b', -⟩ := hl r hr s hs
          --> a' : apa (tri r s) = r;  b' : apb (tri r s) = s
          simp only [aps2, a, b, a', b', psh, as3]
          clear h a b a' b'
          simp (disch := omega) only [apsi0]; /-> ⊢ aY y p q * (apsi st p q r s - 0 - apsi st p r q s + apsi st p r s q + 0 - 0 - (0 - 0 - 0 + 0 + 0 - 0) + (apsi st r p q s - apsi st r p s q - 0 + 0 + apsi st r s p q - 0) - (0 - 0 - 0 + 0 + 0 - 0)) = aY y p q * (apsi st p q r s - apsi st p r q s + apsi st p r s q + apsi st r p q s - apsi st r p s q + apsi st r s p q) -/ ring
        --> h : ¬(fpar p + fpar q + vcl y) % 2 = 0  ⊢ aY y p q * psh st p q r s = 0
        · simp only [aY, h, and_false, if_false, zero_mul]
      simp only [this, mul_comm _ (aT _ _ _), ← S2_mul, ← S2_sum]
      --> ⊢ (S2 fM0 fun p q => ∑ i ∈ range anY, aT st (tri r s) i * (aY i p q * c p q r s)) = …
      refine S2_congr fun p hp q _ => ?_
      --> p : ℕ;  hp : p < fM0;  q : ℕ;  x✝ : q < p
      --> ⊢ ∑ i ∈ range anY, aT st (tri r s) i * (aY i p q * c p q r s) = aF st p q r s * c p q r s
      simp only [aF, hp, hr, and_self, if_true, sum_mul]
      --> ⊢ … = ∑ i ∈ range anY, aY i p q * aT st (tri r s) i * c p q r s
      exact sum_congr rfl fun _ _ => by ring
    --> hr : ¬r < fM
    · have this (p q : ℕ) : psh st p q r s = 0 := by simp (disch := omega) only [psh, as3, apsi0]; ring
      simp [this, aF, hr]
  unfold HB
  --> ⊢ ((S4 n fun p q r s => (abe p + abe q + abe r + abe s - alam) * (c p q r s * psh st p q r s)) + S2 n fun r s => ∑ y ∈ range anY, (S2 fM0 fun p q => aY y p q * c p q r s) * S2 fM0 fun p q => aY y p q * psh st p q r s) = …
  rw [e, S2_comm, hc.w22, ← S4_add]
  --> ⊢ (S4 n fun p q r s => … + w22 (aF st) p q r s * c p q r s) = …
  refine S4_congr fun p _ q h2 r h3 s h4 => ?_
  --> p : ℕ;  x✝ : p < n;  q : ℕ;  h2 : q < p;  r : ℕ;  h3 : r < q;  s : ℕ;  h4 : s < r
  --> ⊢ … = ahp st p q r s * c p q r s
  rw [psh_eq h2 h3 h4]; unfold ahp; split_ifs with h
  --> h : r < fM0
  --> ⊢ … * (c p q r s * apsi st p q r s) + w22 (aF st) p q r s * c p q r s = (adg p q r s * apsi st p q r s + (aF st p q r s - aF st p r q s + aF st p s q r + aF st q r p s - aF st q s p r + aF st r s p q)) * c p q r s
  · simp only [w22, adg]; /-> ⊢ … + … * c p q r s = ((abe p + abe q + abe r + abe s - alam) * apsi st p q r s + (aF st p q r s - aF st p r q s + aF st p s q r + aF st q r p s - aF st q s p r + aF st r s p q)) * c p q r s -/ ring
  --> h : ¬r < fM0  ⊢ … * (c p q r s * apsi st p q r s) + w22 (aF st) p q r s * c p q r s = 0 * c p q r s
  · simp [w22, aF, apsi, h, show ¬ p < fM0 by omega, show ¬ q < fM0 by omega]
theorem temple (H : Alg.Facts) {st} (hs : st < 2) (ρ : ℕ → ℕ → ℕ → ℕ → ℝ) (κ : ℝ)
    (hT : κ ≤ S4 fM fun p q r s => if (fpar p + fpar q + fpar r + fpar s + st) % 2 = 0 then atem st p q r s (ρ p q r s) else 0) (co) (hp : ParC st co) :
    ∃ a : ℝ, ∀ n, fM ≤ n → ∀ c, Anti c → (∀ p < fM, ∀ q < fM, ∀ r < fM, ∀ s < fM, c p q r s = co p q r s) →
      a ^ 2 * κ - 2 * a * S4 fM (fun p q r s => ρ p q r s * co p q r s) ≤ HB abe alam fM0 anY aY n c c := by
  have h0 := H.1.2.1
  --> h0 : fM0 ≤ fM
  have N : 0 < L3 (apsi st · · · 0) (apsi st · · · 0) := H.2.2.2.2.2.2.2.2.2.2.1 st hs
  obtain ⟨a, ha⟩ : ∃ a, L3 (co · · · 0) (apsi st · · · 0) = a * L3 (apsi st · · · 0) (apsi st · · · 0) := ⟨_, (div_mul_cancel₀ _ N.ne').symm⟩
  refine ⟨a, fun n hn c hc e => ?_⟩
  --> n : ℕ;  hn : fM ≤ n;  c : ℕ → ℕ → ℕ → ℕ → ℝ;  hc : Anti c
  --> e : ∀ p < fM, ∀ q < fM, ∀ r < fM, ∀ s < fM, c p q r s = co p q r s
  have pz {p q r s} (h : (fpar p + fpar q + fpar r + fpar s + st) % 2 ≠ 0) : apsi st p q r s = 0 := by
    unfold apsi; exact if_neg (by tauto)
  have G := gapC H hs (hc.lin (psh_anti st) 1 a) (fun p h1 q h2 r h3 s h4 h => by
    --> p : ℕ;  h1 : p < fM;  q : ℕ;  h2 : q < p;  r : ℕ;  h3 : r < q;  s : ℕ;  h4 : s < r
    --> h : (fpar p + fpar q + fpar r + fpar s + st) % 2 ≠ 0
    --> ⊢ (fun p q r s => 1 * c p q r s - a * psh st p q r s) p q r s = 0
    simp only [psh_eq h2 h3 h4, pz h, e p h1 q (by omega) r (by omega) s (by omega), hp p h1 q h2 r h3 s h4 h]; ring) (by
    --> ⊢ (L3 (fun x1 x2 x3 => 1 * c x1 x2 x3 0 - a * psh st x1 x2 x3 0) fun x1 x2 x3 => apsi st x1 x2 x3 0) = 0
    rw [← sub_eq_zero, ← L3_mul] at ha
    --> ha : (… - L3 … fun p q r => a * apsi st p q r 0) = 0
    rw [← ha]; simp only [L3, S3, S2, ← sum_sub_distrib]
    --> ⊢ ∑ p ∈ range fM0, ∑ x ∈ range p, ∑ x_1 ∈ range x, (1 * c p x x_1 0 - a * psh st p x x_1 0) * apsi st p x x_1 0 = ∑ x ∈ range fM0, ∑ x_1 ∈ range x, ∑ x_2 ∈ range x_1, (co x x_1 x_2 0 * apsi st x x_1 x_2 0 - apsi st x x_1 x_2 0 * (a * apsi st x x_1 x_2 0))
    refine S3_congr fun p h1 q h2 r h3 => ?_
    --> p : ℕ;  h1 : p < fM0;  q : ℕ;  h2 : q < p;  r : ℕ;  h3 : r < q
    --> ⊢ (1 * c p q r 0 - a * psh st p q r 0) * apsi st p q r 0 = co p q r 0 * apsi st p q r 0 - apsi st p q r 0 * (a * apsi st p q r 0)
    have k0 : psh st p q r 0 = apsi st p q r 0 := by
      rcases Nat.eq_zero_or_pos r with h | h
      --> h : r = 0
      · subst h
        --> h3 : 0 < q  ⊢ psh st p q 0 0 = apsi st p q 0 0
        have := (psh_anti st).s23 p q 0 0
        --> this : psh st p q 0 0 = -psh st p q 0 0
        rw [apsi0 (Or.inl le_rfl)]; /-> ⊢ psh st p q 0 0 = 0 -/ linarith
      --> h : r > 0
      · exact psh_eq h2 h3 h
    rw [k0, e p (by omega) q (by omega) r (by omega) 0 (by omega)]; ring) n (by omega)
  --> G : (S4 n fun p q r s => (adg p q r s - ae4 p q r s) * (1 * c p q r s - a * psh st p q r s) ^ 2) ≤ HB abe alam fM0 anY aY n (fun p q r s => 1 * c p q r s - a * psh st p q r s) fun p q r s => 1 * c p q r s - a * psh st p q r s
  have P := HB_psh H st (hc.lin (psh_anti st) 2 a) n (by omega)
  --> P : HB abe alam fM0 anY aY n (fun p q r s => 2 * c p q r s - a * psh st p q r s) (psh st) = S4 n fun p q r s => ahp st p q r s * (2 * c p q r s - a * psh st p q r s)
  have X : HB abe alam fM0 anY aY n c c = HB abe alam fM0 anY aY n (fun p q r s => 1 * c p q r s - a * psh st p q r s) (fun p q r s => 1 * c p q r s - a * psh st p q r s) +
      a * HB abe alam fM0 anY aY n (fun p q r s => 2 * c p q r s - a * psh st p q r s) (psh st) := by
    have l (y r s) (b : ℝ) : S2 fM0 (fun p q => aY y p q * (b * c p q r s - a * psh st p q r s)) =
        b * S2 fM0 (fun p q => aY y p q * c p q r s) + -a * S2 fM0 (fun p q => aY y p q * psh st p q r s) := by
      simp only [← S2_mul, ← S2_add]; /-> ⊢ … = S2 fM0 fun p q => b * (aY y p q * c p q r s) + -a * (aY y p q * psh st p q r s) -/ exact S2_congr fun _ _ _ _ => by ring
    simp only [HB, l]
    rw [mul_add, add_add_add_comm, ← S4_mul, ← S4_add, ← S2_mul, ← S2_add]
    congr 1
    --> ⊢ (S4 n fun p q r s => (abe p + abe q + abe r + abe s - alam) * (c p q r s * c p q r s)) = S4 n fun p q r s => (abe p + abe q + abe r + abe s - alam) * ((1 * c p q r s - a * psh st p q r s) * (1 * c p q r s - a * psh st p q r s)) + a * ((abe p + abe q + abe r + abe s - alam) * ((2 * c p q r s - a * psh st p q r s) * psh st p q r s))
    · exact S4_congr fun _ _ _ _ _ _ _ _ => by ring
    · refine S2_congr fun _ _ _ _ => ?_
      --> x✝² : x✝³ < n;  x✝ : x✝¹ < x✝³  ⊢ (long)
      rw [mul_sum, ← sum_add_distrib]; exact sum_congr rfl fun _ _ => by ring
  rw [X, P]
  --> ⊢ … ≤ (HB abe alam fM0 anY aY n (fun p q r s => 1 * c p q r s - a * psh st p q r s) fun p q r s => 1 * c p q r s - a * psh st p q r s) + a * S4 n fun p q r s => ahp st p q r s * (2 * c p q r s - a * psh st p q r s)
  refine le_trans ?_ (add_le_add G le_rfl)
  --> ⊢ … ≤ (S4 n fun p q r s => (adg p q r s - ae4 p q r s) * (1 * c p q r s - a * psh st p q r s) ^ 2) + …
  rw [← S4_mul n, ← S4_add]
  --> ⊢ … ≤ S4 n fun p q r s => … + a * (ahp st p q r s * …)
  refine le_trans ?_ (sum_le_sum_of_subset_of_nonneg (range_mono hn) fun p _ h1 => sum_nonneg fun q h2 => sum_nonneg fun r h3 => sum_nonneg fun s h4 => ?_)
  --> ⊢ … ≤ ∑ i ∈ range fM, S3 i ((fun p q r s => …) i)
  · change _ ≤ S4 fM _
    --> ⊢ … ≤ S4 fM fun p q r s => …
    rw [sub_le_iff_le_add]
    --> ⊢ a ^ 2 * κ ≤ (S4 fM …) + 2 * a * S4 fM fun p q r s => ρ p q r s * co p q r s
    refine (mul_le_mul_of_nonneg_left hT (sq_nonneg a)).trans ?_
    --> ⊢ (a ^ 2 * S4 fM fun p q r s => if (fpar p + fpar q + fpar r + fpar s + st) % 2 = 0 then atem st p q r s (ρ p q r s) else 0) ≤ …
    rw [← S4_mul, ← S4_mul, ← S4_add]
    --> ⊢ (S4 fM fun p q r s => a ^ 2 * …) ≤ S4 fM fun p q r s => … + 2 * a * (ρ p q r s * co p q r s)
    refine S4_le fun p h1 q h2 r h3 s h4 => ?_
    --> p : ℕ;  h1 : p < fM;  q : ℕ;  h2 : q < p;  r : ℕ;  h3 : r < q;  s : ℕ;  h4 : s < r
    --> ⊢ (a ^ 2 * if (fpar p + fpar q + fpar r + fpar s + st) % 2 = 0 then atem st p q r s (ρ p q r s) else 0) ≤ (adg p q r s - ae4 p q r s) * (1 * c p q r s - a * psh st p q r s) ^ 2 + a * (ahp st p q r s * (2 * c p q r s - a * psh st p q r s)) + 2 * a * (ρ p q r s * co p q r s)
    simp only [psh_eq h2 h3 h4, e p h1 q (by omega) r (by omega) s (by omega)]
    --> ⊢ … ≤ (adg p q r s - ae4 p q r s) * (1 * co p q r s - a * apsi st p q r s) ^ 2 + a * (ahp st p q r s * (2 * co p q r s - a * apsi st p q r s)) + 2 * a * (ρ p q r s * co p q r s)
    split_ifs with h
    --> h : (fpar p + fpar q + fpar r + fpar s + st) % 2 = 0  ⊢ a ^ 2 * atem st p q r s (ρ p q r s) ≤ …
    · have d := Dpos H h2 h4
      --> d : 0 < adg p q r s - ae4 p q r s
      simp only [atem]
      --> ⊢ a ^ 2 * (apsi st p q r s * (ahp st p q r s + ρ p q r s + ρ p q r s) - (ahp st p q r s + ρ p q r s) * (ahp st p q r s + ρ p q r s) / (adg p q r s - ae4 p q r s)) ≤ …
      generalize adg p q r s - ae4 p q r s = D at *
      --> D : ℝ;  d : 0 < D  ⊢ a ^ 2 * (… - … / D) ≤ D * … + … + 2 * a * (ρ p q r s * co p q r s)
      obtain ⟨x, hx⟩ : ∃ x, ahp st p q r s = x * D - ρ p q r s := ⟨(ahp st p q r s + ρ p q r s) / D, by field_simp; /-> ⊢ ahp st p q r s = ahp st p q r s + ρ p q r s - ρ p q r s -/ ring⟩
      rw [hx, sub_add_cancel, ← mul_assoc (x * D), mul_div_cancel_right₀ _ d.ne']
      --> ⊢ a ^ 2 * (apsi st p q r s * (x * D + ρ p q r s) - x * D * x) ≤ … + a * ((x * D - ρ p q r s) * …) + 2 * a * (ρ p q r s * co p q r s)
      nlinarith [mul_nonneg d.le (sq_nonneg (co p q r s - a * apsi st p q r s + a * x))]
    --> h : ¬(fpar p + fpar q + fpar r + fpar s + st) % 2 = 0  ⊢ a ^ 2 * 0 ≤ …
    · simp [pz h, hp p h1 q h2 r h3 s h4 h]
  --> p : ℕ;  x✝ : p ∈ range n;  h1 : p ∉ range fM;  q : ℕ;  h2 : q ∈ range p;  r : ℕ;  h3 : r ∈ range q
  --> s : ℕ;  h4 : s ∈ range r  ⊢ 0 ≤ (fun p q r s => …) p q r s
  · simp only [mem_range] at h1 h2 h4
    --> h1 : ¬p < fM;  h2 : q < p;  h4 : s < r
    have d := Dpos H h2 h4
    --> d : 0 < adg p q r s - ae4 p q r s
    have : ahp st p q r s = 0 := by simp [ahp, aF, apsi, h1, show ¬ p < fM0 by omega]
    simp only [this, zero_mul, mul_zero, add_zero]; /-> ⊢ 0 ≤ (adg p q r s - ae4 p q r s) * (1 * c p q r s - a * psh st p q r s) ^ 2 -/ positivity
end
end BH
end

-- Module One
def One.Facts : Prop :=
  (((0 : ℝ) < (Numerics.«omu»)) ∧ (((∑ «j» ∈ Finset.range (3 : ℕ), ((Numerics.«omA» «j») * (Numerics.«je» «j»))) ≤ (Numerics.«oeps»)) ∧ (∀ «s» : ℕ, «s» < (2 : ℕ) → ((0 : ℝ) < (Numerics.«oLam» «s»))))) ∧
  (∀ «j» : ℕ, «j» < (4 : ℕ) → (((0 : ℝ) < (Numerics.«jt» «j»)) ∧ (∀ «a» … (the rest restates the numerics in Lean)
section
namespace BH
open MeasureTheory Finset Real QM Numerics
noncomputable section
def tH (j : ℕ) (a b : TF) : ℝ := tT a b - ∑ A ∈ range (jn j), jZ j A * tV (jc j A) a b + je j * tS a b
def tP (j : ℕ) (g : TF) : ℝ := jt j * tT g g + ∑ A ∈ range (jn j), jw j A * tV (jc j A) g g
theorem tH_sub (j a b c) : tH j a (b - c) = tH j a b - tH j a c := by
  simp only [tH, map_sub, mul_sub, sum_sub_distrib]; /-> ⊢ (tT a) b - (tT a) c - (∑ x ∈ range (jn j), jZ j x * ((tV (jc j x)) a) b - ∑ x ∈ range (jn j), jZ j x * ((tV (jc j x)) a) c) + (je j * (tS a) b - je j * (tS a) c) = (tT a) b - ∑ A ∈ range (jn j), jZ j A * ((tV (jc j A)) a) b + je j * (tS a) b - ((tT a) c - ∑ A ∈ range (jn j), jZ j A * ((tV (jc j A)) a) c + je j * (tS a) c) -/ ring
theorem tH_comm (j a b) : tH j a b = tH j b a := by simp only [tH, tT_pos.comm a, tS_pos.comm a, tV_comm _ a]
theorem tH_sq (j a b) : tH j (a - b) (a - b) = tH j a a - 2 * tH j b a + tH j b b := by
  rw [tH_sub, tH_comm, tH_comm j _ b, tH_sub, tH_sub, tH_comm j a b]; /-> ⊢ tH j a a - tH j b a - (tH j b a - tH j b b) = tH j a a - 2 * tH j b a + tH j b b -/ ring
def NQ (j s : ℕ) (χ y : GC) (u : ℕ → GC) : ℝ := bf (oK j s) χ χ + bm 0 s χ ((2 / jt j) • y - ∑ a ∈ range (jn j), (2 * jZ j a / jw j a) • u a)
  + bm 2 s y y / jt j + ∑ a ∈ range (jn j), bm (2 * jc j a + 4) s (u a) (u a) / jw j a
theorem res (H : One.Facts) {j} (hj : j < 4) (χ y z : ℕ → GC) (u : ℕ → ℕ → GC)
    (hy : ∀ s, y s = je j • χ s - ∑ a ∈ range (jn j), u a s - z s) (g : TF) :
    0 ≤ tP j g + 2 * tH j (tot χ) g - 2 * tS (tot z) g - js j * tH j (tot χ) (tot χ) + ∑ s ∈ range 2, NQ j s (χ s) (y s) (u · s) := by
  obtain ⟨ht, hw⟩ := H.2.1 j hj
  --> ht : 0 < jt j;  hw : ∀ a < jn j, 0 < jw j a
  have hK (s a b) : bf (oK j s) a b = (js j + 1 / jt j) * bm 1 s a b + js j * je j * bm 0 s a b + ∑ A ∈ range (jn j), jk j A * bm (2 * jc j A + 3) s a b := by
    simpa using bext (B := bf (oK j s)) (C := (js j + 1 / jt j) • bm 1 s + (js j * je j) • bm 0 s + ∑ A ∈ range (jn j), jk j A • bm (2 * jc j A + 3) s)
      (by simp [bm, oK]) a b
  have e : tS (tot y) g = je j * tS (tot χ) g - ∑ a ∈ range (jn j), tS (tot (u a)) g - tS (tot z) g := by
    simp [tot, hy, sum_range_succ _ 1, sum_add_distrib]; /-> ⊢ je j * (tS ((fn 0) (χ 0))) g - ∑ c ∈ range (jn j), (tS ((fn 0) (u c 0))) g - (tS ((fn 0) (z 0))) g + (je j * (tS ((fn 1) (χ 1))) g - ∑ c ∈ range (jn j), (tS ((fn 1) (u c 1))) g - (tS ((fn 1) (z 1))) g) = je j * ((tS ((fn 0) (χ 0))) g + (tS ((fn 1) (χ 1))) g) - (∑ c ∈ range (jn j), (tS ((fn 0) (u c 0))) g + ∑ c ∈ range (jn j), (tS ((fn 1) (u c 1))) g) - ((tS ((fn 0) (z 0))) g + (tS ((fn 1) (z 1))) g) -/ ring
  have h1 : 0 ≤ jt j * tT g g + 2 * tT (tot χ) g + 2 * tS (tot y) g + (tT (tot χ) (tot χ) + 2 * tS (tot χ) (tot y) + ∑ s ∈ range 2, bm 2 s (y s) (y s)) / jt j := by
    refine (div_nonneg (tot_J y (jt j • g + tot χ)) ht.le).trans_eq ?_
    --> ⊢ ((tT (jt j • g + tot χ)) (jt j • g + tot χ) + 2 * (tS (tot y)) (jt j • g + tot χ) + …) / jt j = jt j * (tT g) g + 2 * (tT (tot χ)) g + 2 * (tS (tot y)) g + ((tT (tot χ)) (tot χ) + 2 * (tS (tot χ)) (tot y) + ∑ s ∈ range 2, ((bm 2 s) (y s)) (y s)) / jt j
    simp only [map_add, map_smul, LinearMap.add_apply, LinearMap.smul_apply, smul_eq_mul, tT_pos.comm g (tot χ), tS_pos.comm (tot y) (tot χ)]
    --> ⊢ (jt j * (jt j * (tT g) g + (tT (tot χ)) g) + (jt j * (tT (tot χ)) g + (tT (tot χ)) (tot χ)) + 2 * (jt j * (tS (tot y)) g + (tS (tot χ)) (tot y)) + …) / jt j = …
    field_simp; /-> ⊢ … + … = jt j * (jt j * (tT g) g + (tT (tot χ)) g * 2 + 2 * (tS (tot y)) g) + … -/ ring
  have h2 : 0 ≤ ∑ a ∈ range (jn j), (jw j a * tV (jc j a) g g - 2 * jZ j a * tV (jc j a) (tot χ) g + 2 * tS (tot (u a)) g +
      (jZ j a ^ 2 * tV (jc j a) (tot χ) (tot χ) - 2 * jZ j a * tS (tot χ) (tot (u a)) + tR (jc j a) (tot (u a)) (tot (u a))) / jw j a) := sum_nonneg fun a ha => by
    --> a : ℕ;  ha : a ∈ range (jn j)
    --> ⊢ 0 ≤ jw j a * ((tV (jc j a)) g) g - 2 * jZ j a * ((tV (jc j a)) (tot χ)) g + 2 * (tS (tot (u a))) g + (jZ j a ^ 2 * ((tV (jc j a)) (tot χ)) (tot χ) - 2 * jZ j a * (tS (tot χ)) (tot (u a)) + ((tR (jc j a)) (tot (u a))) (tot (u a))) / jw j a
    have w := hw a (mem_range.1 ha)
    --> w : 0 < jw j a
    refine (div_nonneg (keyV (jc j a) (jw j a • g - jZ j a • tot χ) (tot (u a))) w.le).trans_eq ?_
    --> ⊢ (((tV (jc j a)) (jw j a • g - jZ j a • tot χ)) (jw j a • g - jZ j a • tot χ) + 2 * (tS (tot (u a))) (jw j a • g - jZ j a • tot χ) + …) / jw j a = jw j a * ((tV (jc j a)) g) g - 2 * jZ j a * ((tV (jc j a)) (tot χ)) g + 2 * (tS (tot (u a))) g + (jZ j a ^ 2 * ((tV (jc j a)) (tot χ)) (tot χ) - 2 * jZ j a * (tS (tot χ)) (tot (u a)) + ((tR (jc j a)) (tot (u a))) (tot (u a))) / jw j a
    simp only [map_sub, map_smul, LinearMap.sub_apply, LinearMap.smul_apply, smul_eq_mul, tV_comm _ g (tot χ), tS_pos.comm (tot (u a)) (tot χ)]
    --> ⊢ (jw j a * (jw j a * ((tV (jc j a)) g) g - jZ j a * ((tV (jc j a)) (tot χ)) g) - jZ j a * (jw j a * ((tV (jc j a)) (tot χ)) g - jZ j a * ((tV (jc j a)) (tot χ)) (tot χ)) + 2 * (jw j a * (tS (tot (u a))) g - jZ j a * (tS (tot χ)) (tot (u a))) + …) / jw j a = …
    field_simp; /-> ⊢ … + … = jw j a * (jw j a * ((tV (jc j a)) g) g - jZ j a * ((tV (jc j a)) (tot χ)) g * 2 + 2 * (tS (tot (u a))) g) + (jZ j a * (jZ j a * ((tV (jc j a)) (tot χ)) (tot χ) - 2 * (tS (tot χ)) (tot (u a))) + …) -/ ring
  refine (add_nonneg h1 h2).trans_eq ?_
  --> ⊢ jt j * (tT g) g + 2 * (tT (tot χ)) g + 2 * (tS (tot y)) g + ((tT (tot χ)) (tot χ) + 2 * (tS (tot χ)) (tot y) + ∑ s ∈ range 2, ((bm 2 s) (y s)) (y s)) / jt j + ∑ a ∈ range (jn j), (jw j a * ((tV (jc j a)) g) g - 2 * jZ j a * ((tV (jc j a)) (tot χ)) g + 2 * (tS (tot (u a))) g + (jZ j a ^ 2 * ((tV (jc j a)) (tot χ)) (tot χ) - 2 * jZ j a * (tS (tot χ)) (tot (u a)) + ((tR (jc j a)) (tot (u a))) (tot (u a))) / jw j a) = …
  have : jn j = 3 ∨ jn j = 1 := by unfold jn; /-> ⊢ (if j = 3 then 3 else 1) = 3 ∨ (if j = 3 then 3 else 1) = 1 -/ split_ifs <;> simp
  simp only [e, tP, tH, NQ, hK, tot_S, tot_T, tot_V, tot_R, jk, map_sub, map_smul, map_sum, smul_eq_mul]
  rcases this with h | h <;> simp only [h, sum_range_succ, sum_range_zero] <;> ring
def ph (s p : ℕ) : GC := ve (oph s p)
def vX (j s i : ℕ) : GC := ve (oX j s i)
def vy (j s i : ℕ) : GC := ve (oy j s i)
def vU (j a s i : ℕ) : GC := ve (oU j a s i)
def vz (j s i : ℕ) : GC := lc (oN 3 s) (ozc j s i) (ph s)
theorem ve_sub (x y : ℕ → ℝ) : ve (fun u => x u - y u) = ve x - ve y := by simp [ve, lc, sub_smul]
theorem ve_mul (c : ℝ) (x : ℕ → ℝ) : ve (fun u => c * x u) = c • ve x := by simp [ve, lc, smul_sum, mul_smul]
theorem ve_sum (n) (x : ℕ → ℕ → ℝ) : ve (fun u => ∑ a ∈ range n, x a u) = ∑ a ∈ range n, ve (x a) := by
  simp only [ve, lc, sum_smul]; /-> ⊢ ∑ x_1 ∈ range nU, ∑ i ∈ range n, x i x_1 • ee x_1 = ∑ a ∈ range n, ∑ i ∈ range nU, x a i • ee i -/ exact sum_comm
theorem vy_eq (j s x) : lc (oN j s) x (vy j s) = je j • lc (oN j s) x (vX j s) - ∑ a ∈ range (jn j), lc (oN j s) x (vU j a s) - lc (oN j s) x (vz j s) := by
  simp only [lc]
  --> ⊢ ∑ i ∈ range (oN j s), x i • vy j s i = je j • ∑ i ∈ range (oN j s), x i • vX j s i - ∑ a ∈ range (jn j), ∑ i ∈ range (oN j s), x i • vU j a s i - ∑ i ∈ range (oN j s), x i • vz j s i
  rw [sum_comm, smul_sum, ← sum_sub_distrib, ← sum_sub_distrib]
  --> ⊢ … = ∑ x_1 ∈ range (oN j s), (je j • x x_1 • vX j s x_1 - ∑ x_2 ∈ range (jn j), x x_1 • vU j x_2 s x_1 - x x_1 • vz j s x_1)
  refine sum_congr rfl fun i hi => ?_
  --> i : ℕ;  hi : i ∈ range (oN j s)
  --> ⊢ x i • vy j s i = je j • x i • vX j s i - ∑ x_1 ∈ range (jn j), x i • vU j x_1 s i - x i • vz j s i
  rw [← smul_sum, smul_comm, ← smul_sub, ← smul_sub]; congr 1
  --> ⊢ vy j s i = je j • vX j s i - ∑ x ∈ range (jn j), vU j x s i - vz j s i
  unfold vy oy
  --> ⊢ (ve fun u => if i < oN j s then je j * oX j s i u - ∑ a ∈ range (jn j), oU j a s i u - ∑ p ∈ range (oN 3 s), ozc j s i p * oph s p u else 0) = …
  simp only [if_pos (mem_range.1 hi), vz]
  --> ⊢ (ve fun u => …) = … - lc (oN 3 s) (ozc j s i) (ph s)
  simp only [ve_sub, ve_mul, ve_sum] <;> rfl
theorem NQ_lc (j s x) : NQ j s (lc (oN j s) x (vX j s)) (lc (oN j s) x (vy j s)) (fun a => lc (oN j s) x (vU j a s)) =
    ∑ i ∈ range (oN j s), ∑ k ∈ range (oN j s), x i * oNT j s i k * x k := by
  have e : (2 / jt j) • lc (oN j s) x (vy j s) - ∑ a ∈ range (jn j), (2 * jZ j a / jw j a) • lc (oN j s) x (vU j a s) = lc (oN j s) x fun i => ve (oq j s i) := by
    unfold oq
    --> ⊢ … = lc (oN j s) x fun i => ve fun u => 2 / jt j * oy j s i u - ∑ a ∈ range (jn j), 2 * jZ j a / jw j a * oU j a s i u
    simp only [ve_sub, ve_mul, ve_sum, lc, smul_sum, smul_sub, sum_sub_distrib]
    --> ⊢ ∑ x_1 ∈ range (oN j s), (2 / jt j) • x x_1 • vy j s x_1 - ∑ a ∈ range (jn j), ∑ x_1 ∈ range (oN j s), (2 * jZ j a / jw j a) • x x_1 • vU j a s x_1 = ∑ x_1 ∈ range (oN j s), x x_1 • (2 / jt j) • ve (oy j s x_1) - ∑ x_1 ∈ range (oN j s), ∑ x_2 ∈ range (jn j), x x_1 • (2 * jZ j x_2 / jw j x_2) • ve (oU j x_2 s x_1)
    rw [sum_comm]; simp only [smul_comm (x _)]; /-> ⊢ … - ∑ y ∈ range (oN j s), ∑ x_1 ∈ range (jn j), (2 * jZ j x_1 / jw j x_1) • x y • vU j x_1 s y = ∑ x_1 ∈ range (oN j s), (2 / jt j) • x x_1 • ve (oy j s x_1) - ∑ x_1 ∈ range (oN j s), ∑ x_2 ∈ range (jn j), (2 * jZ j x_2 / jw j x_2) • x x_1 • ve (oU j x_2 s x_1) -/ rfl
  simp only [NQ, e, bil_lc, sum_div]
  rw [sum_comm (s := range (jn j))]
  simp only [← sum_add_distrib]
  --> ⊢ ∑ x_1 ∈ range (oN j s), (∑ x_2 ∈ range (oN j s), (x x_1 * ((bf (oK j s)) (vX j s x_1)) (vX j s x_2) * x x_2 + x x_1 * ((bm 0 s) (vX j s x_1)) (ve (oq j s x_2)) * x x_2 + x x_1 * ((bm 2 s) (vy j s x_1)) (vy j s x_2) * x x_2 / jt j) + ∑ x_2 ∈ range (jn j), ∑ i ∈ range (oN j s), x x_1 * ((bm (2 * jc j x_2 + 4) s) (vU j x_2 s x_1)) (vU j x_2 s i) * x i / jw j x_2) = …
  refine sum_congr rfl fun i hi => ?_
  --> i : ℕ;  hi : i ∈ range (oN j s)
  --> ⊢ ∑ x_1 ∈ range (oN j s), (x i * ((bf (oK j s)) (vX j s i)) (vX j s x_1) * x x_1 + x i * ((bm 0 s) (vX j s i)) (ve (oq j s x_1)) * x x_1 + x i * ((bm 2 s) (vy j s i)) (vy j s x_1) * x x_1 / jt j) + ∑ x_1 ∈ range (jn j), ∑ i_1 ∈ range (oN j s), x i * ((bm (2 * jc j x_1 + 4) s) (vU j x_1 s i)) (vU j x_1 s i_1) * x i_1 / jw j x_1 = …
  rw [sum_comm, ← sum_add_distrib]
  --> ⊢ ∑ x_1 ∈ range (oN j s), (… + … + ∑ x_2 ∈ range (jn j), x i * ((bm (2 * jc j x_2 + 4) s) (vU j x_2 s i)) (vU j x_2 s x_1) * x x_1 / jw j x_2) = …
  refine sum_congr rfl fun k hk => ?_
  --> k : ℕ;  hk : k ∈ range (oN j s)
  --> ⊢ x i * ((bf (oK j s)) (vX j s i)) (vX j s k) * x k + x i * ((bm 0 s) (vX j s i)) (ve (oq j s k)) * x k + x i * ((bm 2 s) (vy j s i)) (vy j s k) * x k / jt j + ∑ x_1 ∈ range (jn j), x i * ((bm (2 * jc j x_1 + 4) s) (vU j x_1 s i)) (vU j x_1 s k) * x k / jw j x_1 = x i * oNT j s i k * x k
  rw [mem_range] at hi hk
  --> hi : i < oN j s;  hk : k < oN j s
  have : ∑ a ∈ range (jn j), x i * bm (2 * jc j a + 4) s (vU j a s i) (vU j a s k) * x k / jw j a =
      x i * x k * ∑ a ∈ range (jn j), (∑ u ∈ range nU, oU j a s i u * oC j a s k u) / jw j a := by
    rw [mul_sum]; refine sum_congr rfl fun a ha => ?_
    --> a : ℕ;  ha : a ∈ range (jn j)  ⊢ … = x i * x k * (… / jw j a)
    simp only [bm, vU, bf_ve, oC, hk, mem_range.1 ha, and_self, if_true]; /-> ⊢ (x i * ∑ u ∈ range nU, oU j a s i u * ∑ v ∈ range nU, bS (2 * jc j a + 4) s u v * oU j a s k v) * x k / jw j a = x i * x k * ((∑ u ∈ range nU, oU j a s i u * ∑ v ∈ range nU, bS (2 * jc j a + 4) s u v * oU j a s k v) / jw j a) -/ ring
  rw [this]
  --> ⊢ … + x i * x k * ∑ a ∈ range (jn j), (∑ u ∈ range nU, oU j a s i u * oC j a s k u) / jw j a = x i * oNT j s i k * x k
  simp only [oNT, oNN, hi, hk, and_self, if_true, oA, oB, bm, vX, vy, bf_ve, mul_add, sum_add_distrib]; ring
theorem crude1 (H : One.Facts) {j} (hj : j < 3) (g : TF) :
    0 ≤ tH j g g + tP j g + ∑ s ∈ range 2, oZ2 j s * ∑ p ∈ range (oN 3 s), tS (fn s (ph s p)) g ^ 2 := by
  obtain ⟨-, hz, hc⟩ := H.2.2.1 j hj
  --> hz : 0 < oze j;  hc : ∑ s ∈ range 2, oN j s = ∑ l ∈ range (ons j), (2 * l + 1) * (ons j - l)
  have mu := H.1.1
  --> mu : 0 < omu
  have j3 := hj.ne
  --> j3 : j ≠ 3
  let S := (range 2).sigma fun s => range (oN j s)
  let χ (i : Σ _ : ℕ, ℕ) := fn i.1 (vX j i.1 i.2)
  have key (x : (Σ _ : ℕ, ℕ) → ℝ) (g : TF) : ∑ i ∈ S, (omu * x i ^ 2 + 2 * (x i * tS (fn i.1 (vz j i.1 i.2)) g)) ≤
      tP j g + 2 * tH j (∑ i ∈ S, x i • χ i) g - tH j (∑ i ∈ S, x i • χ i) (∑ i ∈ S, x i • χ i) := by
    have r := res H (show j < 4 by omega) _ _ _ (fun a s => lc (oN j s) (fun i => x ⟨s, i⟩) (vU j a s)) (fun s => vy_eq j s fun i => x ⟨s, i⟩) g
    have e (v : ℕ → ℕ → GC) : tot (fun s => lc (oN j s) (fun i => x ⟨s, i⟩) (v s)) = ∑ i ∈ S, x i • fn i.1 (v i.1 i.2) := by
      simp only [tot, lc, S, sum_sigma, map_sum, map_smul]
    have b : ∑ s ∈ range 2, ∑ i ∈ range (oN j s), ∑ k ∈ range (oN j s), x ⟨s, i⟩ * oNT j s i k * x ⟨s, k⟩ ≤ -omu * ∑ i ∈ S, x i ^ 2 := by
      rw [sum_sigma, mul_sum]
      --> ⊢ … ≤ ∑ i ∈ range 2, -omu * ∑ s ∈ range (oN j i), x ⟨i, s⟩ ^ 2
      refine sum_le_sum fun s hs => ?_
      --> s : ℕ;  hs : s ∈ range 2  ⊢ … ≤ -omu * ∑ s_1 ∈ range (oN j s), x ⟨s, s_1⟩ ^ 2
      have := H.2.2.2.1 j hj s (mem_range.1 hs) fun i => x ⟨s, i⟩
      --> this : 0 ≤ ∑ i ∈ range (oN j s), ∑ j_1 ∈ range (oN j s), x ⟨s, i⟩ * (fun i k => (if i = k then -omu else 0) - oNT j s i k) i j_1 * x ⟨s, j_1⟩
      rw [quad_dsub, ← mul_sum] at this; /-> this : 0 ≤ -omu * ∑ i ∈ range (oN j s), x ⟨s, i⟩ ^ 2 - ∑ i ∈ range (oN j s), ∑ j_1 ∈ range (oN j s), x ⟨s, i⟩ * oNT j s i j_1 * x ⟨s, j_1⟩ -/ linarith
    simp only [NQ_lc, e, js, j3, if_false, Nat.cast_one, map_sum, map_smul, LinearMap.sum_apply, LinearMap.smul_apply, smul_eq_mul] at r
    --> r : 0 ≤ tP j g + 2 * tH j (∑ i ∈ S, x i • (fn i.fst) (vX j i.fst i.snd)) g - 2 * ∑ x_1 ∈ S, x x_1 * (tS ((fn x_1.fst) (vz j x_1.fst x_1.snd))) g - 1 * tH j (∑ i ∈ S, x i • (fn i.fst) (vX j i.fst i.snd)) (∑ i ∈ S, x i • (fn i.fst) (vX j i.fst i.snd)) + ∑ x_1 ∈ range 2, ∑ i ∈ range (oN j x_1), ∑ k ∈ range (oN j x_1), x ⟨x_1, i⟩ * oNT j x_1 i k * x ⟨x_1, k⟩
    rw [sum_add_distrib, ← mul_sum, ← mul_sum]; /-> ⊢ omu * ∑ i ∈ S, x i ^ 2 + 2 * ∑ i ∈ S, x i * … ≤ … -/ linarith
  obtain ⟨x, hx⟩ := hyd_count hz j (ons j) (fun g => tH j g g) (by simp [tH, jn, jZ, jc, je, j3]) S (by simpa [S] using hc) χ (fun x hx i hi => by
    --> x : (_ : ℕ) × ℕ → ℝ;  hx : 0 ≤ tH j (∑ i ∈ S, x i • χ i) (∑ i ∈ S, x i • χ i);  i : (_ : ℕ) × ℕ
    --> hi : i ∈ S  ⊢ x i = 0
    have := key x 0
    --> this : ∑ i ∈ S, (omu * x i ^ 2 + 2 * (x i * (tS ((fn i.fst) (vz j i.fst i.snd))) 0)) ≤ tP j 0 + 2 * tH j (∑ i ∈ S, x i • χ i) 0 - tH j (∑ i ∈ S, x i • χ i) (∑ i ∈ S, x i • χ i)
    rw [show tH j _ 0 = 0 by simp [tH]] at this
    --> this : … ≤ tP j 0 + 2 * 0 - …
    simp only [tP, map_zero, mul_zero, sum_const_zero, add_zero] at this
    --> this : ∑ x_1 ∈ S, omu * x x_1 ^ 2 ≤ 0 - tH j (∑ i ∈ S, x i • χ i) (∑ i ∈ S, x i • χ i)
    have b := single_le_sum (f := fun i => omu * x i ^ 2) (fun _ _ => by positivity) hi
    --> b : omu * x i ^ 2 ≤ ∑ x_1 ∈ S, omu * x x_1 ^ 2
    by_contra h
    --> h : ¬x i = 0  ⊢ False
    have : 0 < omu * x i ^ 2 := by positivity
    linarith) g
  --> x : (_ : ℕ) × ℕ → ℝ;  hx : 0 ≤ tH j (g - ∑ i ∈ S, x i • χ i) (g - ∑ i ∈ S, x i • χ i)
  have k := key x g
  --> k : ∑ i ∈ S, (omu * x i ^ 2 + 2 * (x i * (tS ((fn i.fst) (vz j i.fst i.snd))) g)) ≤ tP j g + 2 * tH j (∑ i ∈ S, x i • χ i) g - tH j (∑ i ∈ S, x i • χ i) (∑ i ∈ S, x i • χ i)
  rw [tH_sq] at hx
  --> hx : 0 ≤ tH j g g - 2 * tH j (∑ i ∈ S, x i • χ i) g + tH j (∑ i ∈ S, x i • χ i) (∑ i ∈ S, x i • χ i)
  suffices 0 ≤ ∑ i ∈ S, (omu * x i ^ 2 + 2 * (x i * tS (fn i.1 (vz j i.1 i.2)) g)) + ∑ s ∈ range 2, oZ2 j s * ∑ p ∈ range (oN 3 s), tS (fn s (ph s p)) g ^ 2 by linarith
  rw [sum_sigma, ← sum_add_distrib]
  --> ⊢ 0 ≤ ∑ x_1 ∈ range 2, (∑ s ∈ range (oN j x_1), (omu * x ⟨x_1, s⟩ ^ 2 + 2 * (x ⟨x_1, s⟩ * (tS ((fn ⟨x_1, s⟩.fst) (vz j ⟨x_1, s⟩.fst ⟨x_1, s⟩.snd))) g)) + oZ2 j x_1 * ∑ p ∈ range (oN 3 x_1), (tS ((fn x_1) (ph x_1 p))) g ^ 2)
  refine sum_nonneg fun s _ => ?_
  --> s : ℕ;  x✝ : s ∈ range 2
  --> ⊢ 0 ≤ ∑ s_1 ∈ range (oN j s), (omu * x ⟨s, s_1⟩ ^ 2 + 2 * (x ⟨s, s_1⟩ * (tS ((fn ⟨s, s_1⟩.fst) (vz j ⟨s, s_1⟩.fst ⟨s, s_1⟩.snd))) g)) + oZ2 j s * ∑ p ∈ range (oN 3 s), (tS ((fn s) (ph s p))) g ^ 2
  rw [oZ2, sum_div, sum_mul, ← sum_add_distrib]
  --> ⊢ 0 ≤ ∑ x_1 ∈ range (oN j s), (omu * x ⟨s, x_1⟩ ^ 2 + 2 * (x ⟨s, x_1⟩ * (tS ((fn ⟨s, x_1⟩.fst) (vz j ⟨s, x_1⟩.fst ⟨s, x_1⟩.snd))) g) + (∑ p ∈ range (oN 3 s), ozc j s x_1 p ^ 2) / omu * …)
  refine sum_nonneg fun i _ => ?_
  --> i : ℕ;  x✝ : i ∈ range (oN j s)
  --> ⊢ 0 ≤ omu * x ⟨s, i⟩ ^ 2 + 2 * (x ⟨s, i⟩ * (tS ((fn ⟨s, i⟩.fst) (vz j ⟨s, i⟩.fst ⟨s, i⟩.snd))) g) + (∑ p ∈ range (oN 3 s), ozc j s i p ^ 2) / omu * …
  simp only [vz, map_lc (fn s), lc_left]
  --> ⊢ 0 ≤ omu * x ⟨s, i⟩ ^ 2 + 2 * (x ⟨s, i⟩ * ∑ i_1 ∈ range (oN 3 s), ozc j s i i_1 * (tS ((fn s) (ph s i_1))) g) + …
  have cs := div_le_div_of_nonneg_right (sum_mul_sq_le_sq_mul_sq (range (oN 3 s)) (ozc j s i) fun p => tS (fn s (ph s p)) g) mu.le
  --> cs : (∑ i_1 ∈ range (oN 3 s), ozc j s i i_1 * (tS ((fn s) (ph s i_1))) g) ^ 2 / omu ≤ ((∑ i_1 ∈ range (oN 3 s), ozc j s i i_1 ^ 2) * ∑ i ∈ range (oN 3 s), (tS ((fn s) (ph s i))) g ^ 2) / omu
  have q (x t : ℝ) : 0 ≤ omu * x ^ 2 + 2 * (x * t) + t ^ 2 / omu :=
    (div_nonneg (sq_nonneg (omu * x + t)) mu.le).trans_eq (by field_simp; /-> hx : 0 ≤ tH j g g - 2 * tH j (∑ i ∈ S, x✝² i • χ i) g + tH j (∑ i ∈ S, x✝² i • χ i) (∑ i ∈ S, x✝² i • χ i);  k : ∑ i ∈ S, (omu * x✝² i ^ 2 + 2 * (x✝² i * …)) ≤ tP j g + 2 * tH j (∑ i ∈ S, x✝² i • χ i) g - tH j (∑ i ∈ S, x✝² i • χ i) (∑ i ∈ S, x✝² i • χ i);  x t : ℝ  ⊢ (omu * x + t) ^ 2 = omu * x * (omu * x + t * 2) + t ^ 2 -/ ring)
  have := q (x ⟨s, i⟩) (∑ p ∈ range (oN 3 s), ozc j s i p * tS (fn s (ph s p)) g)
  --> this : 0 ≤ omu * x ⟨s, i⟩ ^ 2 + 2 * (x ⟨s, i⟩ * ∑ p ∈ range (oN 3 s), ozc j s i p * (tS ((fn s) (ph s p))) g) + (∑ p ∈ range (oN 3 s), ozc j s i p * (tS ((fn s) (ph s p))) g) ^ 2 / omu
  rw [div_mul_eq_mul_div]; /-> ⊢ 0 ≤ … + (… * …) / omu -/ linarith
theorem crude (H : One.Facts) (g : TF) : tP 3 g ≤ tH 3 g g + ∑ s ∈ range 2, oLam s * ∑ p ∈ range (oN 3 s), tS (fn s (ph s p)) g ^ 2 := by
  have h : 0 ≤ ∑ j ∈ range 3, omA j * _ := sum_nonneg fun j hj => mul_nonneg (H.2.2.1 j (mem_range.1 hj)).1.le (crude1 H (mem_range.1 hj) g)
  --> h : 0 ≤ ∑ j ∈ range 3, omA j * (tH j g g + tP j g + ∑ s ∈ range 2, oZ2 j s * ∑ p ∈ range (oN 3 s), (tS ((fn s) (ph s p))) g ^ 2)
  have e := mul_le_mul_of_nonneg_right H.1.2.1 (tS_pos.pos g)
  --> e : (∑ j ∈ range 3, omA j * je j) * (tS g) g ≤ oeps * (tS g) g
  have e3 : je 3 = oeps := by simp [je]
  simp [sum_range_succ, tH, tP, jn, jZ, jc, jw, jt, otau, oLam, e3] at h e ⊢
  --> e : (omA 0 * je 0 + omA 1 * je 1 + omA 2 * je 2) * (tS g) g ≤ oeps * (tS g) g  ⊢ (long)
  linarith
def om (s p : ℕ) : GC →ₗ[ℝ] ℝ := (1 - 1 / otau) • bm 0 s (vX 3 s p) - (1 / otau) • bm 2 s (vy 3 s p)
theorem qM_comm (a b) : qM 0 a b = qM 0 b a ∧ qM 2 a b = qM 2 b a := by
  have : qd a b = qd b a := by simp only [qd]; /-> ⊢ (qx a 0 - qx b 0) ^ 2 + (qx a 1 - qx b 1) ^ 2 + (qx a 2 - qx b 2) ^ 2 = (qx b 0 - qx a 0) ^ 2 + (qx b 1 - qx a 1) ^ 2 + (qx b 2 - qx a 2) ^ 2 -/ ring
  simp [qM, qS, this, add_comm (qu a), mul_comm (qn a)]
theorem bm_comm {m} (hm : m = 0 ∨ m = 2) (s a b) : bm m s a b = bm m s b a := by
  have c (a b) : qM m a b = qM m b a := by rcases hm with rfl | rfl; /-> ⊢ qM 0 a b = qM 0 b a -/ exacts [(qM_comm a b).1, (qM_comm a b).2]
  refine bext (C := (bm m s).flip) (fun u v => ?_) a b
  --> u v : ℕ  ⊢ ((bm m s) (ee u)) (ee v) = ((bm m s).flip (ee u)) (ee v)
  simp only [bm, LinearMap.flip_apply, bf_ee, bS_eq, bM]
  --> ⊢ 2 * (qM m (2 * u) (2 * v) + sg s * qM m (2 * u) (2 * v + 1)) = 2 * (qM m (2 * v) (2 * u) + sg s * qM m (2 * v) (2 * u + 1))
  rw [c, c (2 * u), (mi_odd v).M (mi_odd u).symm]
theorem master (H : One.Facts) (f : TF) (ζ : ℕ → GC) :
    ∑ s ∈ range 2, (∑ p ∈ range (oN 3 s), obe s p * tS (fn s (ph s p)) f ^ 2 + 2 * tS (fn s (ζ s)) f
      - 2 * ∑ p ∈ range (oN 3 s), tS (fn s (ph s p)) f * om s p (ζ s) - bm 2 s (ζ s) (ζ s) / otau) ≤ tH 3 f f := by
  obtain ⟨x, hx⟩ : ∃ x : ℕ → ℕ → ℝ, ∀ s p, tS (fn s (ph s p)) f = x s p := ⟨_, fun _ _ => rfl⟩
  let χ s := lc (oN 3 s) (x s) (vX 3 s)
  let z s := lc (oN 3 s) (x s) (vz 3 s) + ζ s
  have r := res H (show 3 < 4 by omega) χ (fun s => lc (oN 3 s) (x s) (vy 3 s) - ζ s) z (fun a s => lc (oN 3 s) (x s) (vU 3 a s))
    (fun s => by simp only [vy_eq, χ, z]; abel) (f - tot χ)
  --> r : 0 ≤ tP 3 (f - tot χ) + 2 * tH 3 (tot χ) (f - tot χ) - 2 * (tS (tot z)) (f - tot χ) - js 3 * tH 3 (tot χ) (tot χ) + ∑ s ∈ range 2, NQ 3 s (χ s) (lc (oN 3 s) (x s) (vy 3 s) - ζ s) fun x_1 => lc (oN 3 s) (x s) (vU 3 x_1 s)
  have c := crude H (f - tot χ)
  --> c : tP 3 (f - tot χ) ≤ tH 3 (f - tot χ) (f - tot χ) + ∑ s ∈ range 2, oLam s * ∑ p ∈ range (oN 3 s), (tS ((fn s) (ph s p))) (f - tot χ) ^ 2
  rw [tH_sq] at c
  --> c : tP 3 (f - tot χ) ≤ tH 3 f f - 2 * tH 3 (tot χ) f + tH 3 (tot χ) (tot χ) + …
  rw [tH_sub, map_sub, tot_S, show js 3 = -1 by simp [js], show tS (tot z) f = ∑ s ∈ range 2, tS (fn s (z s)) f by simp [tot]] at r
  --> r : 0 ≤ tP 3 (f - tot χ) + 2 * (tH 3 (tot χ) f - tH 3 (tot χ) (tot χ)) - 2 * (∑ s ∈ range 2, (tS ((fn s) (z s))) f - ∑ s ∈ range 2, ((bm 0 s) (z s)) (χ s)) - -1 * tH 3 (tot χ) (tot χ) + …
  refine le_trans (b := ∑ s ∈ range 2, (2 * tS (fn s (z s)) f - 2 * bm 0 s (z s) (χ s) - NQ 3 s (χ s) (lc (oN 3 s) (x s) (vy 3 s) - ζ s) (fun a => lc (oN 3 s) (x s) (vU 3 a s))
    - oLam s * ∑ p ∈ range (oN 3 s), tS (fn s (ph s p)) (f - tot χ) ^ 2)) (sum_le_sum fun s hs => ?_) (by simp only [sum_sub_distrib, ← mul_sum]; /-> ⊢ (2 * ∑ i ∈ range 2, (tS ((fn i) (z i))) f - 2 * ∑ i ∈ range 2, ((bm 0 i) (z i)) (χ i) - ∑ x_1 ∈ range 2, NQ 3 x_1 (χ x_1) (lc (oN 3 x_1) (x x_1) (vy 3 x_1) - ζ x_1) fun a => lc (oN 3 x_1) (x x_1) (vU 3 a x_1)) - ∑ x ∈ range 2, oLam x * ∑ p ∈ range (oN 3 x), (tS ((fn x) (ph x p))) (f - tot χ) ^ 2 ≤ tH 3 f f -/ linarith)
  --> s : ℕ;  hs : s ∈ range 2
  --> ⊢ … - ((bm 2 s) (ζ s)) (ζ s) / otau ≤ (2 * (tS ((fn s) (z s))) f - 2 * ((bm 0 s) (z s)) (χ s) - NQ 3 s (χ s) (lc (oN 3 s) (x s) (vy 3 s) - ζ s) fun a => lc (oN 3 s) (x s) (vU 3 a s)) - oLam s * ∑ p ∈ range (oN 3 s), (tS ((fn s) (ph s p))) (f - tot χ) ^ 2
  clear r c
  rw [mem_range] at hs
  --> hs : s < 2
  have hD (i p) : bm 0 s (vX 3 s i) (ph s p) = oD s i p := bf_ve _ _ _
  have n : NQ 3 s (χ s) (lc (oN 3 s) (x s) (vy 3 s) - ζ s) (fun a => lc (oN 3 s) (x s) (vU 3 a s)) + 2 * bm 0 s (χ s) (ζ s) =
      ∑ i ∈ range (oN 3 s), ∑ k ∈ range (oN 3 s), x s i * oNT 3 s i k * x s k + 2 * ∑ p ∈ range (oN 3 s), x s p * om s p (ζ s) + bm 2 s (ζ s) (ζ s) / otau := by
    have : ∑ p ∈ range (oN 3 s), x s p * om s p (ζ s) = (1 - 1 / otau) * bm 0 s (χ s) (ζ s) - 1 / otau * bm 2 s (lc (oN 3 s) (x s) (vy 3 s)) (ζ s) := by
      simp only [χ, lc_left, mul_sum, ← sum_sub_distrib, om, LinearMap.sub_apply, LinearMap.smul_apply, smul_eq_mul]
      --> ⊢ ∑ p ∈ range (oN 3 s), x s p * ((1 - 1 / otau) * ((bm 0 s) (vX 3 s p)) (ζ s) - 1 / otau * ((bm 2 s) (vy 3 s p)) (ζ s)) = ∑ x_1 ∈ range (oN 3 s), ((1 - 1 / otau) * (x s x_1 * ((bm 0 s) (vX 3 s x_1)) (ζ s)) - 1 / otau * (x s x_1 * ((bm 2 s) (vy 3 s x_1)) (ζ s)))
      exact sum_congr rfl fun _ _ => by ring
    rw [← NQ_lc, this]
    --> ⊢ … = (NQ 3 s (lc (oN 3 s) (x s) (vX 3 s)) (lc (oN 3 s) (x s) (vy 3 s)) fun a => lc (oN 3 s) (x s) (vU 3 a s)) + 2 * ((1 - 1 / otau) * ((bm 0 s) (χ s)) (ζ s) - 1 / otau * ((bm 2 s) (lc (oN 3 s) (x s) (vy 3 s))) (ζ s)) + ((bm 2 s) (ζ s)) (ζ s) / otau
    simp only [NQ, map_sub, map_smul, LinearMap.sub_apply, smul_eq_mul, jt, if_true, χ, bm_comm (.inr rfl) s (ζ s) (lc _ _ _)]; ring
  have a : tS (fn s (z s)) f = ∑ i ∈ range (oN 3 s), ∑ k ∈ range (oN 3 s), x s i * ozc 3 s i k * x s k + tS (fn s (ζ s)) f := by
    simp only [z, map_add, LinearMap.add_apply, map_lc (fn s), lc_left, vz, if_true, map_smul, LinearMap.smul_apply, hx, smul_eq_mul]
    --> ⊢ ∑ x_1 ∈ range (oN 3 s), x s x_1 * ∑ x_2 ∈ range (oN 3 s), ozc 3 s x_1 x_2 * x s x_2 + (tS ((fn s) (ζ s))) f = …
    simp only [mul_sum, mul_assoc]
  have b : bm 0 s (z s) (χ s) = ∑ i ∈ range (oN 3 s), ∑ k ∈ range (oN 3 s), x s i * oE s i k * x s k + bm 0 s (χ s) (ζ s) := by
    rw [bm_comm (.inl rfl)]; simp only [z, χ, map_add, bil_lc]
    --> ⊢ ∑ i ∈ range (oN 3 s), ∑ j ∈ range (oN 3 s), x s i * ((bm 0 s) (vX 3 s i)) (vz 3 s j) * x s j + ((bm 0 s) (lc (oN 3 s) (x s) (vX 3 s))) (ζ s) = … + ((bm 0 s) (lc (oN 3 s) (x s) (vX 3 s))) (ζ s)
    simp only [vz, lc, map_sum, map_smul, hD, smul_eq_mul, oE]
  have d : oLam s * ∑ p ∈ range (oN 3 s), tS (fn s (ph s p)) (f - tot χ) ^ 2 ≤ oF s * ∑ p ∈ range (oN 3 s), x s p ^ 2 := by
    rw [oF, mul_assoc, sum_mul]
    --> ⊢ … ≤ oLam s * ∑ i ∈ range (oN 3 s), (∑ i_1 ∈ range (oN 3 s), (kd i i_1 - oD s i_1 i) ^ 2) * ∑ p ∈ range (oN 3 s), x s p ^ 2
    refine mul_le_mul_of_nonneg_left (sum_le_sum fun p hp => le_of_eq_of_le ?_ (sum_mul_sq_le_sq_mul_sq _ _ _)) (H.1.2.2 s hs).le
    --> p : ℕ;  hp : p ∈ range (oN 3 s)
    --> ⊢ (tS ((fn s) (ph s p))) (f - tot χ) ^ 2 = (∑ i ∈ range (oN 3 s), (kd p i - oD s i p) * x s i) ^ 2
    have : tS (fn s (ph s p)) (tot χ) = bm 0 s (χ s) (ph s p) := by
      rw [tot, map_sum, sum_congr rfl fun t ht => show tS _ _ = _ from fn_S hs (mem_range.1 ht) (ph s p) (χ t), sum_ite_eq, if_pos (mem_range.2 hs), bm_comm (.inl rfl)]
    rw [map_sub, this, hx]
    --> ⊢ (x s p - ((bm 0 s) (χ s)) (ph s p)) ^ 2 = (∑ i ∈ range (oN 3 s), (kd p i - oD s i p) * x s i) ^ 2
    simp only [sub_mul, sum_sub_distrib, kd_sum (mem_range.1 hp), χ, lc_left, hD, mul_comm (x s _)]
  have p := H.2.2.2.2.1 s hs (x s)
  have q : ∑ i ∈ range (oN 3 s), ∑ k ∈ range (oN 3 s), x s i * (2 * ozc 3 s i k - kd i k * (obe s i + oF s) - 2 * oE s i k - oNT 3 s i k) * x s k =
      2 * ∑ i ∈ range (oN 3 s), ∑ k ∈ range (oN 3 s), x s i * ozc 3 s i k * x s k - ∑ p ∈ range (oN 3 s), obe s p * x s p ^ 2 - oF s * ∑ p ∈ range (oN 3 s), x s p ^ 2 - 2 * ∑ i ∈ range (oN 3 s), ∑ k ∈ range (oN 3 s), x s i * oE s i k * x s k
      - ∑ i ∈ range (oN 3 s), ∑ k ∈ range (oN 3 s), x s i * oNT 3 s i k * x s k := by
    simp only [mul_sum, ← sum_sub_distrib]
    --> ⊢ … = ∑ x_1 ∈ range (oN 3 s), (∑ i ∈ range (oN 3 s), 2 * (x s x_1 * ozc 3 s x_1 i * x s i) - obe s x_1 * x s x_1 ^ 2 - oF s * x s x_1 ^ 2 - ∑ i ∈ range (oN 3 s), 2 * (x s x_1 * oE s x_1 i * x s i) - ∑ k ∈ range (oN 3 s), x s x_1 * oNT 3 s x_1 k * x s k)
    refine sum_congr rfl fun i hi => ?_
    --> i : ℕ;  hi : i ∈ range (oN 3 s)
    --> ⊢ … = ∑ i_1 ∈ range (oN 3 s), 2 * (x s i * ozc 3 s i i_1 * x s i_1) - obe s i * x s i ^ 2 - oF s * x s i ^ 2 - ∑ i_1 ∈ range (oN 3 s), 2 * (x s i * oE s i i_1 * x s i_1) - ∑ k ∈ range (oN 3 s), x s i * oNT 3 s i k * x s k
    rw [sub_sub _ (obe s i * x s i ^ 2), show obe s i * x s i ^ 2 + oF s * x s i ^ 2 = ∑ k ∈ range (oN 3 s), kd i k * (x s i * (obe s i + oF s) * x s k) by rw [kd_sum (mem_range.1 hi)]; /-> ⊢ obe s i * x s i ^ 2 + oF s * x s i ^ 2 = x s i * (obe s i + oF s) * x s i -/ ring]
    --> ⊢ … = … - ∑ k ∈ range (oN 3 s), kd i k * (x s i * (obe s i + oF s) * x s k) - … - …
    simp only [← sum_sub_distrib]; /-> ⊢ … = ∑ x_1 ∈ range (oN 3 s), (2 * (x s i * ozc 3 s i x_1 * x s x_1) - kd i x_1 * (x s i * (obe s i + oF s) * x s x_1) - 2 * (x s i * oE s i x_1 * x s x_1) - x s i * oNT 3 s i x_1 * x s x_1) -/ exact sum_congr rfl fun _ _ => by ring
  rw [q] at p
  --> p : 0 ≤ 2 * ∑ i ∈ range (oN 3 s), ∑ k ∈ range (oN 3 s), x s i * ozc 3 s i k * x s k - ∑ p ∈ range (oN 3 s), obe s p * x s p ^ 2 - oF s * ∑ p ∈ range (oN 3 s), x s p ^ 2 - 2 * ∑ i ∈ range (oN 3 s), ∑ k ∈ range (oN 3 s), x s i * oE s i k * x s k - ∑ i ∈ range (oN 3 s), ∑ k ∈ range (oN 3 s), x s i * oNT 3 s i k * x s k
  simp only [hx]; /-> ⊢ ∑ x_1 ∈ range (oN 3 s), obe s x_1 * x s x_1 ^ 2 + 2 * (tS ((fn s) (ζ s))) f - 2 * ∑ x_1 ∈ range (oN 3 s), x s x_1 * (om s x_1) (ζ s) - ((bm 2 s) (ζ s)) (ζ s) / otau ≤ … -/ linarith
theorem tH_test {f : Space → ℝ} (hf : Test f) : tH 3 (TF.of f hf.trial) (TF.of f hf.trial) = ∫ y, gradSq f y / 2 + (vext y + oeps) * f y ^ 2 := by
  have w := vext_w
  --> w : Weight vext
  have h := form_split (V := fun y => vext y + oeps) (by fun_prop) (TF.of f hf.trial)
  --> h : form₁ (fun y => vext y + oeps) (RP.f (tv (TF.of f ⋯))) (RP.f (tv (TF.of f ⋯))) = (tT (TF.of f ⋯)) (TF.of f ⋯) + ∫ (x : Space), (vext x + oeps) * (RP.f (tv (TF.of f ⋯)) x * RP.f (tv (TF.of f ⋯)) x)
  have i (a) : Integrable fun x => nZ a * (1 / ‖x - nuc a‖ * (f x * f x)) := (RP.wint (inv_w (nuc a)) (.of f hf.trial.rapid) (.of f hf.trial.rapid)).const_mul _
  have e : ∫ x, (vext x + oeps) * (f x * f x) = ∫ x, (oeps * (f x * f x) - ∑ a ∈ range 3, nZ a * (1 / ‖x - nuc a‖ * (f x * f x))) := by
    congr 1; ext; simp only [vext, sum_range_succ, sum_range_zero]; /-> x✝ : Space  ⊢ (-(0 + nZ 0 / ‖x✝ - nuc 0‖ + nZ 1 / ‖x✝ - nuc 1‖ + nZ 2 / ‖x✝ - nuc 2‖) + oeps) * (f x✝ * f x✝) = oeps * (f x✝ * f x✝) - (0 + nZ 0 * (1 / ‖x✝ - nuc 0‖ * (f x✝ * f x✝)) + nZ 1 * (1 / ‖x✝ - nuc 1‖ * (f x✝ * f x✝)) + nZ 2 * (1 / ‖x✝ - nuc 2‖ * (f x✝ * f x✝))) -/ ring
  rw [integral_sub (by fun_prop) (integrable_finsetSum _ fun a _ => i a), integral_finsetSum _ fun a _ => i a] at e
  --> e : … = (∫ (a : Space), oeps * (f a * f a)) - ∑ i ∈ range 3, ∫ (a : Space), nZ i * (1 / ‖a - nuc i‖ * (f a * f a))
  simp only [TF.of_f, e, integral_const_mul] at h
  --> h : form₁ (fun y => vext y + oeps) f f = (tT (TF.of f ⋯)) (TF.of f ⋯) + ((oeps * ∫ (a : Space), f a * f a) - ∑ x ∈ range 3, nZ x * ∫ (a : Space), 1 / ‖a - nuc x‖ * (f a * f a))
  refine Eq.trans ?_ (h.symm.trans ?_)
  --> ⊢ tH 3 (TF.of f ⋯) (TF.of f ⋯) = (tT (TF.of f ⋯)) (TF.of f ⋯) + ((oeps * ∫ (a : Space), f a * f a) - ∑ x ∈ range 3, nZ x * ∫ (a : Space), 1 / ‖a - nuc x‖ * (f a * f a))
  · simp only [tH, jn, jZ, jc, je, if_true, tS_eq, tV_eq, TF.of_f]; /-> ⊢ ((tT (TF.of f ⋯)) (TF.of f ⋯) - ∑ x ∈ range 3, nZ x * ∫ (x_1 : Space), 1 / ‖x_1 - nuc x‖ * (f x_1 * f x_1)) + oeps * ∫ (x : Space), f x * f x = (tT (TF.of f ⋯)) (TF.of f ⋯) + ((oeps * ∫ (x : Space), f x * f x) - …) -/ ring
  --> ⊢ form₁ (fun y => vext y + oeps) f f = ∫ (y : Space), gradSq f y / 2 + (vext y + oeps) * f y ^ 2
  · simp only [form₁, gradSq, sq, sum_div]
end
end BH
end

-- Module Site
def Site.Facts : Prop :=
  (∀ «p» : ℕ, «p» < (Numerics.«fM») → (((Numerics.«fpar» «p») < (2 : ℕ)) ∧ (((Numerics.«floc» «p») < (Numerics.«fnd» (Numerics.«fpar» «p»))) ∧ (((Numerics.«fix» (Numerics.«fpar» «p») (Numerics.«floc» «p»)) = «p») ∧ ((Numerics.«abe» «p») ≤ (Numerics.«obe» (Numerics.«fpar» … (the rest restates the numerics in Lean)
section
namespace BH
open MeasureTheory Finset Real QM Numerics
noncomputable section
theorem kd_eq (p q : ℕ) : kd p q = if p = q then 1 else 0 := by simp [kd]
def GP (a : ℕ) : F1 := tv (qG a)
def fr (p : ℕ) : F1 := tv (fn (fpar p) (ph (fpar p) (floc p)))
def sa (s n : ℕ) : F1 := tv (fn s (ee (nU + n)))
def sp (s n : ℕ) : F1 := lc fM (sQ n s) fr
theorem fn_ee (s u) : tv (fn s (ee u)) = GP (2 * u) + sg s • GP (2 * u + 1) := by
  simp only [fn, LinearMap.comp_apply, emb_ee, map_add, map_smul, ev_ee, GP]
theorem Mi.G {a b} (h : Mi a b) (y) : (GP a).f (mir y) = (GP b).f y := by
  have : ‖mir y - qP a‖ ^ 2 = ‖y - qP b‖ ^ 2 := by
    simp [nsq, qP, mir_eq, h.x, h.2]; /-> ⊢ (-y.ofLp 2 + qx b 2) ^ 2 = (y.ofLp 2 - qx b 2) ^ 2 -/ ring
  simp only [GP, qG_f, gs, this, h.u, h.n]
theorem fn_par (s a) : HasPar (tv (fn s a)) s := by
  intro y
  --> y : Space  ⊢ RP.f (tv ((fn s) a)) (mir y) = sg s * RP.f (tv ((fn s) a)) y
  induction a using Finsupp.induction_linear with
  --> ⊢ RP.f (tv ((fn s) 0)) (mir y) = sg s * RP.f (tv ((fn s) 0)) y
  | zero => simp
  --> a b : ℕ →₀ ℝ;  ha : RP.f (tv ((fn s) a)) (mir y) = sg s * RP.f (tv ((fn s) a)) y
  --> hb : RP.f (tv ((fn s) b)) (mir y) = sg s * RP.f (tv ((fn s) b)) y
  --> ⊢ RP.f (tv ((fn s) (a + b))) (mir y) = sg s * RP.f (tv ((fn s) (a + b))) y
  | add a b ha hb => simp only [map_add, RP.add_f, ha, hb]; /-> ⊢ sg s * RP.f (tv ((fn s) a)) y + sg s * RP.f (tv ((fn s) b)) y = sg s * (RP.f (tv ((fn s) a)) y + RP.f (tv ((fn s) b)) y) -/ ring
  | single u c =>
    --> u : ℕ;  c : ℝ  ⊢ RP.f (tv ((fn s) fun₀ | u => c)) (mir y) = sg s * RP.f (tv ((fn s) fun₀ | u => c)) y
    have : Finsupp.single u c = c • ee u := by simp [ee]
    simp only [this, map_smul, fn_ee, RP.smul_f, RP.add_f, (mi_odd u).G, (mi_odd u).symm.G]
    --> ⊢ c * (RP.f (GP (2 * u + 1)) y + sg s * RP.f (GP (2 * u)) y) = sg s * (c * (RP.f (GP (2 * u)) y + sg s * RP.f (GP (2 * u + 1)) y))
    rcases sg_cases s with h | h <;> rw [h.2] <;> ring
theorem fr_par (p) : HasPar (fr p) (fpar p) := fn_par _ _
theorem fr_sum (H : Site.Facts) {s} (hs : s < 2) (F : ℕ → ℝ) :
    ∑ p ∈ range fM, (if fpar p = s then F p else 0) = ∑ i ∈ range (fnd s), F (fix s i) := by
  rw [← sum_filter]
  --> ⊢ ∑ a ∈ range fM with fpar a = s, F a = ∑ i ∈ range (fnd s), F (fix s i)
  refine sum_nbij' floc (fix s) ?_ ?_ ?_ ?_ ?_ <;> simp only [mem_filter, mem_range]
  --> ⊢ ∀ (a : ℕ), a < fM ∧ fpar a = s → floc a < fnd s
  · rintro p ⟨h, rfl⟩; /-> p : ℕ;  h : p < fM;  hs : fpar p < 2  ⊢ floc p < fnd (fpar p) -/ exact (H.1 p h).2.1
  --> ⊢ ∀ a < fnd s, fix s a < fM ∧ fpar (fix s a) = s
  · intro i h; /-> i : ℕ;  h : i < fnd s  ⊢ fix s i < fM ∧ fpar (fix s i) = s -/ exact ⟨(H.2.1 s hs i h).1, (H.2.1 s hs i h).2.1⟩
  --> ⊢ ∀ (a : ℕ), a < fM ∧ fpar a = s → fix s (floc a) = a
  · rintro p ⟨h, rfl⟩; /-> p : ℕ;  h : p < fM;  hs : fpar p < 2  ⊢ fix (fpar p) (floc p) = p -/ exact (H.1 p h).2.2.1
  --> ⊢ ∀ a < fnd s, floc (fix s a) = a
  · intro i h; /-> i : ℕ;  h : i < fnd s  ⊢ floc (fix s i) = i -/ exact (H.2.1 s hs i h).2.2
  --> ⊢ ∀ (a : ℕ), a < fM ∧ fpar a = s → F a = F (fix s (floc a))
  · rintro p ⟨h, rfl⟩; /-> p : ℕ;  h : p < fM;  hs : fpar p < 2  ⊢ F p = F (fix (fpar p) (floc p)) -/ rw [(H.1 p h).2.2.1]
theorem sQ_sum (H : Site.Facts) {s} (hs : s < 2) (n) (F : ℕ → ℝ) :
    ∑ p ∈ range fM, sQ n s p * F p = ∑ i ∈ range (fnd s), sQ n s (fix s i) * F (fix s i) := by
  rw [← fr_sum H hs fun p => sQ n s p * F p]
  --> ⊢ ∑ p ∈ range fM, sQ n s p * F p = ∑ p ∈ range fM, if fpar p = s then sQ n s p * F p else 0
  refine sum_congr rfl fun p _ => ?_
  --> p : ℕ;  x✝ : p ∈ range fM  ⊢ sQ n s p * F p = if fpar p = s then sQ n s p * F p else 0
  by_cases h : fpar p = s <;> simp [sQ, h]
def pw (s q : ℕ) : GC := ve (sWp q s)
theorem pw_eq (s q) : pw s q = lc (oN 3 s) (sW s q) (ph s) := by
  unfold pw sWp; rw [ve_sum]; /-> ⊢ (∑ a ∈ range (oN 3 s), ve fun u => sW s q a * oph s a u) = lc (oN 3 s) (sW s q) (ph s) -/ simp only [ve_mul, lc, ph]
def LL (s p : ℕ) : GC →ₗ[ℝ] ℝ := om s p + ∑ q ∈ range (oN 3 s), sWm p s q • bm 2 s (pw s q)
def KK (s : ℕ) : GC →ₗ[ℝ] GC →ₗ[ℝ] ℝ := (1 / otau) • (bm 2 s - ∑ q ∈ range (oN 3 s), (bm 2 s (pw s q)).smulRight (bm 2 s (pw s q))) +
  ∑ p ∈ range (oN 3 s - fnd s), (1 / obe s (fnd s + p)) • (LL s (fnd s + p)).smulRight (LL s (fnd s + p))
theorem LL_eq (s p a) : LL s p a = om s p a + ∑ q ∈ range (oN 3 s), sWm p s q * bm 2 s (pw s q) a := by simp [LL]
theorem KK_eq (s a b) : KK s a b = (bm 2 s a b - ∑ q ∈ range (oN 3 s), bm 2 s (pw s q) a * bm 2 s (pw s q) b) / otau +
    ∑ p ∈ range (oN 3 s - fnd s), 1 / obe s (fnd s + p) * LL s (fnd s + p) a * LL s (fnd s + p) b := by
  simp [KK, mul_assoc, div_eq_inv_mul]
theorem om_eq' (s p a) : om s p a = (1 - 1 / otau) * bm 0 s (vX 3 s p) a - 1 / otau * bm 2 s (vy 3 s p) a := rfl
theorem sWm_eq (p s q) : sWm p s q = sW s q p - om s p (pw s q) := by
  rw [om_eq']
  --> ⊢ sWm p s q = sW s q p - ((1 - 1 / otau) * ((bm 0 s) (vX 3 s p)) (pw s q) - 1 / otau * ((bm 2 s) (vy 3 s p)) (pw s q))
  nth_rw 1 [pw_eq]
  --> ⊢ sWm p s q = sW s q p - ((1 - 1 / otau) * ((bm 0 s) (vX 3 s p)) (lc (oN 3 s) (sW s q) (ph s)) - …)
  simp only [lin_lc, bm, vX, vy, ph, pw, bf_ve]; /-> ⊢ sWm p s q = sW s q p - ((1 - 1 / otau) * ∑ x ∈ range (oN 3 s), sW s q x * ∑ u ∈ range nU, oX 3 s p u * ∑ v ∈ range nU, bS 0 s u v * oph s x v - 1 / otau * ∑ u ∈ range nU, oy 3 s p u * ∑ v ∈ range nU, bS 2 s u v * sWp q s v) -/ rfl
theorem sB_eq (n m s u) : sB n m s u = bS (2 * m) s u (nU + n) := rfl
theorem bm_site (m s x n) : bm (2 * m) s (ve x) (ee (nU + n)) = ∑ u ∈ range nU, x u * sB n m s u := by
  simp only [ve, lc_left, bm, bf_ee, sB_eq]
theorem sj_eq (n) {s q} (h : q ∈ range (oN 3 s)) : bm 2 s (pw s q) (ee (nU + n)) = sj n s q := by
  rw [sj, if_pos (mem_range.1 h)]; /-> ⊢ ((bm 2 s) (pw s q)) (ee (nU + n)) = ∑ u ∈ range nU, sWp q s u * sB n 1 s u -/ exact bm_site 1 ..
theorem sL_eq (n) {s p} (h : p < oN 3 s) : LL s p (ee (nU + n)) = sL n s p := by
  rw [sL, if_pos h, LL_eq, om_eq', ← bm_site, ← bm_site]
  --> ⊢ (1 - 1 / otau) * ((bm 0 s) (vX 3 s p)) (ee (nU + n)) - 1 / otau * ((bm 2 s) (vy 3 s p)) (ee (nU + n)) + ∑ q ∈ range (oN 3 s), sWm p s q * ((bm 2 s) (pw s q)) (ee (nU + n)) = (1 - 1 / otau) * ((bm (2 * 0) s) (ve (oX 3 s p))) (ee (nU + n)) - 1 / otau * ((bm (2 * 1) s) (ve (oy 3 s p))) (ee (nU + n)) + ∑ q ∈ range (oN 3 s), sWm p s q * sj n s q
  congr 1
  --> ⊢ ∑ q ∈ range (oN 3 s), sWm p s q * ((bm 2 s) (pw s q)) (ee (nU + n)) = ∑ q ∈ range (oN 3 s), sWm p s q * sj n s q
  exact sum_congr rfl fun q hq => by rw [sj_eq n hq]
theorem sK_eq (s n k) : KK s (ee (nU + n)) (ee (nU + k)) = sK s n k := by
  rw [KK_eq, sK]
  --> ⊢ (((bm 2 s) (ee (nU + n))) (ee (nU + k)) - ∑ q ∈ range (oN 3 s), ((bm 2 s) (pw s q)) (ee (nU + n)) * ((bm 2 s) (pw s q)) (ee (nU + k))) / otau + ∑ p ∈ range (oN 3 s - fnd s), 1 / obe s (fnd s + p) * (LL s (fnd s + p)) (ee (nU + n)) * (LL s (fnd s + p)) (ee (nU + k)) = (bM 2 s (nU + n) (nU + k) - ∑ q ∈ range (oN 3 s), sj n s q * sj k s q) / otau + ∑ p ∈ range (oN 3 s - fnd s), sLg n s p * sL k s (fnd s + p)
  congr 1
  --> ⊢ (((bm 2 s) (ee (nU + n))) (ee (nU + k)) - ∑ q ∈ range (oN 3 s), ((bm 2 s) (pw s q)) (ee (nU + n)) * ((bm 2 s) (pw s q)) (ee (nU + k))) / otau = (bM 2 s (nU + n) (nU + k) - ∑ q ∈ range (oN 3 s), sj n s q * sj k s q) / otau
  · congr 2
    --> ⊢ ((bm 2 s) (ee (nU + n))) (ee (nU + k)) = bM 2 s (nU + n) (nU + k)
    · rw [bm, bf_ee]; /-> ⊢ bS 2 s (nU + n) (nU + k) = bM 2 s (nU + n) (nU + k) -/ rfl
    --> ⊢ ∑ q ∈ range (oN 3 s), ((bm 2 s) (pw s q)) (ee (nU + n)) * ((bm 2 s) (pw s q)) (ee (nU + k)) = ∑ q ∈ range (oN 3 s), sj n s q * sj k s q
    · exact sum_congr rfl fun q hq => by rw [sj_eq n hq, sj_eq k hq]
  --> ⊢ ∑ p ∈ range (oN 3 s - fnd s), 1 / obe s (fnd s + p) * (LL s (fnd s + p)) (ee (nU + n)) * (LL s (fnd s + p)) (ee (nU + k)) = ∑ p ∈ range (oN 3 s - fnd s), sLg n s p * sL k s (fnd s + p)
  · refine sum_congr rfl fun p hp => ?_
    --> p : ℕ;  hp : p ∈ range (oN 3 s - fnd s)  ⊢ … = sLg n s p * sL k s (fnd s + p)
    have hp := mem_range.1 hp
    --> hp : p < oN 3 s - fnd s
    rw [sL_eq n (by omega), sL_eq k (by omega), sLg, if_pos hp]
theorem sK_comm (s n k) : sK s n k = sK s k n := by
  rw [← sK_eq, ← sK_eq, KK_eq, KK_eq, bm_comm (.inr rfl) s (ee _) (ee _)]
  congr 1
  --> ⊢ (((bm 2 s) (ee (nU + k))) (ee (nU + n)) - ∑ q ∈ range (oN 3 s), ((bm 2 s) (pw s q)) (ee (nU + n)) * ((bm 2 s) (pw s q)) (ee (nU + k))) / otau = (((bm 2 s) (ee (nU + k))) (ee (nU + n)) - ∑ q ∈ range (oN 3 s), ((bm 2 s) (pw s q)) (ee (nU + k)) * ((bm 2 s) (pw s q)) (ee (nU + n))) / otau
  · congr 2; /-> ⊢ ∑ q ∈ range (oN 3 s), ((bm 2 s) (pw s q)) (ee (nU + n)) * ((bm 2 s) (pw s q)) (ee (nU + k)) = ∑ q ∈ range (oN 3 s), ((bm 2 s) (pw s q)) (ee (nU + k)) * ((bm 2 s) (pw s q)) (ee (nU + n)) -/ exact sum_congr rfl fun _ _ => by ring
  --> ⊢ ∑ p ∈ range (oN 3 s - fnd s), 1 / obe s (fnd s + p) * (LL s (fnd s + p)) (ee (nU + n)) * (LL s (fnd s + p)) (ee (nU + k)) = ∑ p ∈ range (oN 3 s - fnd s), 1 / obe s (fnd s + p) * (LL s (fnd s + p)) (ee (nU + k)) * (LL s (fnd s + p)) (ee (nU + n))
  · exact sum_congr rfl fun _ _ => by ring
theorem site1 (H1 : One.Facts) (H : Site.Facts) {s} (hs : s < 2) (l : GC →ₗ[ℝ] ℝ) (z : GC) : ∃ y,
    ∑ p ∈ range (fnd s), obe s p * l (ph s p) ^ 2 + 2 * (l - ∑ p ∈ range (fnd s), l (ph s p) • LL s p) z - KK s z z ≤
    ∑ p ∈ range (oN 3 s), obe s p * l (ph s p) ^ 2 + 2 * l y - 2 * ∑ p ∈ range (oN 3 s), l (ph s p) * om s p y - bm 2 s y y / otau := by
  have ht : 0 < otau := by simpa [jt] using (H1.2.1 3 (by norm_num)).1
  have hB : Below (bm 2 s) (oN 3 s) (pw s) 1 := by
    simp only [Below, bm, pw, bf_ve, ← kd_eq]; /-> ⊢ psd (oN 3 s) fun i j => kd i j - ∑ u ∈ range nU, sWp i s u * ∑ v ∈ range nU, bS 2 s u v * sWp j s v -/ exact H.2.2.2.1 s hs
  have h1 := div_le_div_of_nonneg_right (hB.bessel (bm_comm (.inr rfl) s) z) ht.le
  --> h1 : ((bm 2 s) (z - lc (oN 3 s) (fun i => ((bm 2 s) (pw s i)) z) (pw s))) (z - lc (oN 3 s) (fun i => ((bm 2 s) (pw s i)) z) (pw s)) / otau ≤ (((bm 2 s) z) z - ∑ i ∈ range (oN 3 s), ((bm 2 s) (pw s i)) z ^ 2) / otau
  set y := z - lc (oN 3 s) (fun i => bm 2 s (pw s i) z) (pw s) with hy
  refine ⟨y, ?_⟩
  --> ⊢ ∑ p ∈ range (fnd s), obe s p * l (ph s p) ^ 2 + 2 * (l - ∑ p ∈ range (fnd s), l (ph s p) • LL s p) z - ((KK s) z) z ≤ ∑ p ∈ range (oN 3 s), obe s p * l (ph s p) ^ 2 + 2 * l y - 2 * ∑ p ∈ range (oN 3 s), l (ph s p) * (om s p) y - ((bm 2 s) y) y / otau
  have h2 : l y - ∑ p ∈ range (oN 3 s), l (ph s p) * om s p y = l z - ∑ p ∈ range (oN 3 s), l (ph s p) * LL s p z := by
    have e1 : l y = l z - ∑ p ∈ range (oN 3 s), l (ph s p) * ∑ q ∈ range (oN 3 s), sW s q p * bm 2 s (pw s q) z := by
      rw [hy, map_sub, lin_lc]; simp only [mul_sum]; rw [sum_comm]
      --> ⊢ l z - ∑ i ∈ range (oN 3 s), ((bm 2 s) (pw s i)) z * l (pw s i) = l z - ∑ y ∈ range (oN 3 s), ∑ x ∈ range (oN 3 s), l (ph s x) * (sW s y x * ((bm 2 s) (pw s y)) z)
      congr 1; refine sum_congr rfl fun q _ => ?_
      --> q : ℕ;  x✝ : q ∈ range (oN 3 s)
      --> ⊢ ((bm 2 s) (pw s q)) z * l (pw s q) = ∑ x ∈ range (oN 3 s), l (ph s x) * (sW s q x * ((bm 2 s) (pw s q)) z)
      rw [show l (pw s q) = _ by rw [pw_eq, lin_lc], mul_sum]; /-> ⊢ ∑ i ∈ range (oN 3 s), ((bm 2 s) (pw s q)) z * (sW s q i * l (ph s i)) = … -/ exact sum_congr rfl fun _ _ => by ring
    rw [e1, sub_sub, ← sum_add_distrib]
    --> ⊢ l z - ∑ x ∈ range (oN 3 s), (l (ph s x) * ∑ q ∈ range (oN 3 s), sW s q x * ((bm 2 s) (pw s q)) z + l (ph s x) * (om s x) y) = …
    congr 1; refine sum_congr rfl fun p _ => ?_
    --> p : ℕ;  x✝ : p ∈ range (oN 3 s)
    --> ⊢ l (ph s p) * ∑ q ∈ range (oN 3 s), sW s q p * ((bm 2 s) (pw s q)) z + l (ph s p) * (om s p) y = l (ph s p) * (LL s p) z
    simp only [hy, map_sub, lin_lc, LL_eq, sWm_eq, sub_mul, sum_sub_distrib, mul_comm (om s p _)]; /-> ⊢ … + l (ph s p) * ((om s p) z - ∑ i ∈ range (oN 3 s), ((bm 2 s) (pw s i)) z * (om s p) (pw s i)) = l (ph s p) * ((om s p) z + (∑ x ∈ range (oN 3 s), sW s x p * ((bm 2 s) (pw s x)) z - ∑ x ∈ range (oN 3 s), ((bm 2 s) (pw s x)) z * (om s p) (pw s x))) -/ ring
  obtain ⟨hn, hp⟩ := H.2.2.1 s hs
  --> hn : fnd s ≤ oN 3 s;  hp : ∀ p < oN 3 s, p < fnd s ∨ 0 < obe s p
  have sp (F : ℕ → ℝ) : ∑ p ∈ range (oN 3 s), F p = ∑ p ∈ range (fnd s), F p + ∑ p ∈ range (oN 3 s - fnd s), F (fnd s + p) := by
    rw [← sum_range_add, Nat.add_sub_cancel' hn]
  have h3 : 0 ≤ ∑ p ∈ range (oN 3 s - fnd s), (obe s (fnd s + p) * l (ph s (fnd s + p)) ^ 2 - 2 * (l (ph s (fnd s + p)) * LL s (fnd s + p) z) +
      1 / obe s (fnd s + p) * LL s (fnd s + p) z * LL s (fnd s + p) z) := sum_nonneg fun p h => by
    --> p : ℕ;  h : p ∈ range (oN 3 s - fnd s)
    --> ⊢ 0 ≤ obe s (fnd s + p) * l (ph s (fnd s + p)) ^ 2 - 2 * (l (ph s (fnd s + p)) * (LL s (fnd s + p)) z) + 1 / obe s (fnd s + p) * (LL s (fnd s + p)) z * (LL s (fnd s + p)) z
    have h := mem_range.1 h
    --> h : p < oN 3 s - fnd s
    have hb : 0 < obe s (fnd s + p) := (hp _ (by omega)).resolve_left (by omega)
    have : 0 ≤ (obe s (fnd s + p) * l (ph s (fnd s + p)) - LL s (fnd s + p) z) ^ 2 / obe s (fnd s + p) := by positivity
    refine this.trans_eq ?_
    --> ⊢ (obe s (fnd s + p) * l (ph s (fnd s + p)) - (LL s (fnd s + p)) z) ^ 2 / obe s (fnd s + p) = …
    field_simp; /-> ⊢ … = obe s (fnd s + p) * l (ph s (fnd s + p)) * (obe s (fnd s + p) * l (ph s (fnd s + p)) - (LL s (fnd s + p)) z * 2) + (LL s (fnd s + p)) z ^ 2 -/ ring
  rw [sum_add_distrib, sum_sub_distrib, ← mul_sum] at h3
  --> h3 : 0 ≤ ∑ x ∈ range (oN 3 s - fnd s), obe s (fnd s + x) * l (ph s (fnd s + x)) ^ 2 - 2 * ∑ i ∈ range (oN 3 s - fnd s), l (ph s (fnd s + i)) * (LL s (fnd s + i)) z + ∑ x ∈ range (oN 3 s - fnd s), 1 / obe s (fnd s + x) * (LL s (fnd s + x)) z * (LL s (fnd s + x)) z
  rw [sp fun p => l (ph s p) * LL s p z] at h2
  --> h2 : … = l z - (∑ p ∈ range (fnd s), l (ph s p) * (LL s p) z + ∑ p ∈ range (oN 3 s - fnd s), l (ph s (fnd s + p)) * (LL s (fnd s + p)) z)
  rw [sp fun p => obe s p * l (ph s p) ^ 2, KK_eq]
  --> ⊢ … - ((((bm 2 s) z) z - ∑ q ∈ range (oN 3 s), ((bm 2 s) (pw s q)) z * ((bm 2 s) (pw s q)) z) / otau + ∑ p ∈ range (oN 3 s - fnd s), 1 / obe s (fnd s + p) * (LL s (fnd s + p)) z * (LL s (fnd s + p)) z) ≤ ∑ p ∈ range (fnd s), obe s p * l (ph s p) ^ 2 + ∑ p ∈ range (oN 3 s - fnd s), obe s (fnd s + p) * l (ph s (fnd s + p)) ^ 2 + 2 * l y - … - ((bm 2 s) y) y / otau
  simp only [LinearMap.sub_apply, LinearMap.sum_apply, LinearMap.smul_apply, smul_eq_mul]
  --> ⊢ … + 2 * (l z - ∑ x ∈ range (fnd s), l (ph s x) * (LL s x) z) - … ≤ …
  simp only [sq] at h1
  --> h1 : ((bm 2 s) y) y / otau ≤ (((bm 2 s) z) z - ∑ x ∈ range (oN 3 s), ((bm 2 s) (pw s x)) z * ((bm 2 s) (pw s x)) z) / otau
  linarith
theorem onebody (H1 : One.Facts) (H : Site.Facts) (N) : OneBody fM fr abe oeps (range 2 ×ˢ range N) (fun x => sa x.1 x.2 - sp x.1 x.2)
    fun x y => if x.1 = y.1 then sK x.1 x.2 y.2 else 0 := by
  intro f hf α
  --> f : Space → ℝ;  hf : Test f;  α : ℕ × ℕ → ℝ
  --> ⊢ (∑ p ∈ range fM, abe p * (∫ (y : Space), RP.f (fr p) y * f y) ^ 2 + 2 * ∑ n ∈ range 2 ×ˢ range N, α n * ∫ (y : Space), RP.f ((fun x => sa x.1 x.2 - sp x.1 x.2) n) y * f y) - ∑ n ∈ range 2 ×ˢ range N, ∑ m ∈ range 2 ×ˢ range N, (fun x y => …) n m * (α n * α m) ≤ ∫ (y : Space), gradSq f y / 2 + (vext y + oeps) * f y ^ 2
  set g := TF.of f hf.trial
  have e (a : F1) : ∫ y, a.f y * f y = ip a (tv g) := by rw [ip_eq]; /-> ⊢ ∫ (y : Space), RP.f a y * f y = ∫ (x : Space), RP.f a x * RP.f (tv g) x -/ rfl
  choose! ζ hζ using fun s (hs : s < 2) => site1 H1 H hs (tS.flip g ∘ₗ fn s) (lc N (fun n => α (s, n)) fun n => ee (nU + n))
  --> ζ : ℕ → GC
  rw [← tH_test hf]
  --> ⊢ … ≤ tH 3 (TF.of f ⋯) (TF.of f ⋯)
  refine le_trans ?_ ((sum_le_sum fun s hs => hζ s (mem_range.1 hs)).trans (master H1 g ζ))
  --> ⊢ … ≤ ∑ i ∈ range 2, (∑ p ∈ range (fnd i), obe i p * (tS.flip g ∘ₗ fn i) (ph i p) ^ 2 + 2 * (tS.flip g ∘ₗ fn i - ∑ p ∈ range (fnd i), (tS.flip g ∘ₗ fn i) (ph i p) • LL i p) (lc N (fun n => α (i, n)) fun n => ee (nU + n)) - ((KK i) (lc N (fun n => α (i, n)) fun n => ee (nU + n))) (lc N (fun n => α (i, n)) fun n => ee (nU + n)))
  rw [sum_sub_distrib, sum_add_distrib, ← mul_sum]
  --> ⊢ … ≤ ∑ x ∈ range 2, ∑ p ∈ range (fnd x), obe x p * (tS.flip g ∘ₗ fn x) (ph x p) ^ 2 + 2 * ∑ i ∈ range 2, … - ∑ x ∈ range 2, ((KK x) (lc N (fun n => α (x, n)) fun n => ee (nU + n))) (lc N (fun n => α (x, n)) fun n => ee (nU + n))
  simp only [e]
  --> ⊢ ∑ x ∈ range fM, abe x * (ip (fr x)) (tv g) ^ 2 + 2 * ∑ x ∈ range 2 ×ˢ range N, α x * (ip (sa x.1 x.2 - sp x.1 x.2)) (tv g) - ∑ x ∈ range 2 ×ˢ range N, ∑ x_1 ∈ range 2 ×ˢ range N, (if x.1 = x_1.1 then sK x.1 x.2 x_1.2 else 0) * (α x * α x_1) ≤ …
  have el (s a) : (tS.flip g ∘ₗ fn s) a = ip (tv (fn s a)) (tv g) := rfl
  have ef {s i} (hs : s ∈ range 2) (hi : i ∈ range (fnd s)) := H.2.1 s (mem_range.1 hs) i (mem_range.1 hi)
  --> ef : ∀ {s i : ℕ}, s ∈ range 2 → i ∈ range (fnd s) → fix s i < fM ∧ fpar (fix s i) = s ∧ floc (fix s i) = i
  refine sub_le_sub (add_le_add ?_ (le_of_eq ?_)) (le_of_eq ?_)
  --> ⊢ ∑ x ∈ range fM, abe x * (ip (fr x)) (tv g) ^ 2 ≤ ∑ x ∈ range 2, ∑ p ∈ range (fnd x), obe x p * (tS.flip g ∘ₗ fn x) (ph x p) ^ 2
  · calc _ ≤ ∑ s ∈ range 2, ∑ p ∈ range fM, if fpar p = s then obe (fpar p) (floc p) * ip (fr p) (tv g) ^ 2 else 0 := by
          rw [sum_comm]; refine sum_le_sum fun p hp => ?_
          --> p : ℕ;  hp : p ∈ range fM
          --> ⊢ abe p * (ip (fr p)) (tv g) ^ 2 ≤ ∑ x ∈ range 2, if fpar p = x then … else 0
          have h := H.1 p (mem_range.1 hp)
          --> h : fpar p < 2 ∧ floc p < fnd (fpar p) ∧ fix (fpar p) (floc p) = p ∧ abe p ≤ obe (fpar p) (floc p)
          rw [sum_ite_eq, if_pos (mem_range.2 h.1)]; /-> ⊢ abe p * (ip (fr p)) (tv g) ^ 2 ≤ obe (fpar p) (floc p) * (ip (fr p)) (tv g) ^ 2 -/ exact mul_le_mul_of_nonneg_right h.2.2.2 (sq_nonneg _)
      _ = _ := sum_congr rfl fun s hs => by
          --> s : ℕ;  hs : s ∈ range 2
          --> ⊢ (∑ p ∈ range fM, if fpar p = s then obe (fpar p) (floc p) * (ip (fr p)) (tv g) ^ 2 else 0) = ∑ p ∈ range (fnd s), obe s p * (tS.flip g ∘ₗ fn s) (ph s p) ^ 2
          rw [fr_sum H (mem_range.1 hs)]; /-> ⊢ ∑ i ∈ range (fnd s), obe (fpar (fix s i)) (floc (fix s i)) * (ip (fr (fix s i))) (tv g) ^ 2 = … -/ exact sum_congr rfl fun i hi => by simp only [el, fr, (ef hs hi).2]
  --> ⊢ 2 * ∑ x ∈ range 2 ×ˢ range N, α x * (ip (sa x.1 x.2 - sp x.1 x.2)) (tv g) = 2 * ∑ i ∈ range 2, (tS.flip g ∘ₗ fn i - ∑ p ∈ range (fnd i), (tS.flip g ∘ₗ fn i) (ph i p) • LL i p) (lc N (fun n => α (i, n)) fun n => ee (nU + n))
  · congr 1; rw [sum_product]; refine sum_congr rfl fun s hs => ?_
    --> s : ℕ;  hs : s ∈ range 2
    --> ⊢ ∑ y ∈ range N, α (s, y) * (ip (sa (s, y).1 (s, y).2 - sp (s, y).1 (s, y).2)) (tv g) = (tS.flip g ∘ₗ fn s - ∑ p ∈ range (fnd s), (tS.flip g ∘ₗ fn s) (ph s p) • LL s p) (lc N (fun n => α (s, n)) fun n => ee (nU + n))
    rw [lin_lc]; refine sum_congr rfl fun n _ => ?_
    --> n : ℕ;  x✝ : n ∈ range N
    --> ⊢ α (s, n) * (ip (sa (s, n).1 (s, n).2 - sp (s, n).1 (s, n).2)) (tv g) = α (s, n) * … (ee (nU + n))
    simp only [map_sub, LinearMap.sub_apply, LinearMap.sum_apply, LinearMap.smul_apply, smul_eq_mul, el, sp, lc_left, sQ_sum H (mem_range.1 hs)]
    --> ⊢ α (s, n) * ((ip (sa s n)) (tv g) - ∑ i ∈ range (fnd s), sQ n s (fix s i) * (ip (fr (fix s i))) (tv g)) = α (s, n) * ((ip (tv ((fn s) (ee (nU + n))))) (tv g) - ∑ x ∈ range (fnd s), (ip (tv ((fn s) (ph s x)))) (tv g) * (LL s x) (ee (nU + n)))
    congr 2; refine sum_congr rfl fun i hi => ?_
    --> i : ℕ;  hi : i ∈ range (fnd s)
    --> ⊢ sQ n s (fix s i) * (ip (fr (fix s i))) (tv g) = (ip (tv ((fn s) (ph s i)))) (tv g) * (LL s i) (ee (nU + n))
    rw [sL_eq n ((mem_range.1 hi).trans_le (H.2.2.1 s (mem_range.1 hs)).1)]
    --> ⊢ sQ n s (fix s i) * (ip (fr (fix s i))) (tv g) = (ip (tv ((fn s) (ph s i)))) (tv g) * sL n s i
    simp only [sQ, fr, (ef hs hi).2, if_true]; /-> ⊢ sL n s i * (ip (tv ((fn s) (ph s i)))) (tv g) = (ip (tv ((fn s) (ph s i)))) (tv g) * sL n s i -/ ring
  --> ⊢ … = ∑ x ∈ range 2 ×ˢ range N, ∑ x_1 ∈ range 2 ×ˢ range N, (if x.1 = x_1.1 then sK x.1 x.2 x_1.2 else 0) * (α x * α x_1)
  · rw [sum_product]; refine sum_congr rfl fun s hs => ?_
    --> s : ℕ;  hs : s ∈ range 2
    --> ⊢ ((KK s) (lc N (fun n => α (s, n)) fun n => ee (nU + n))) (lc N (fun n => α (s, n)) fun n => ee (nU + n)) = ∑ y ∈ range N, ∑ x ∈ range 2 ×ˢ range N, (if (s, y).1 = x.1 then sK (s, y).1 (s, y).2 x.2 else 0) * (α (s, y) * α x)
    rw [bil_lc]; refine sum_congr rfl fun n _ => ?_
    --> n : ℕ;  x✝ : n ∈ range N
    --> ⊢ ∑ j ∈ range N, α (s, n) * ((KK s) (ee (nU + n))) (ee (nU + j)) * α (s, j) = ∑ x ∈ range 2 ×ˢ range N, (if (s, n).1 = x.1 then sK (s, n).1 (s, n).2 x.2 else 0) * (α (s, n) * α x)
    rw [sum_product_right]; refine sum_congr rfl fun k _ => ?_
    --> k : ℕ;  x✝ : k ∈ range N
    --> ⊢ α (s, n) * ((KK s) (ee (nU + n))) (ee (nU + k)) * α (s, k) = ∑ x ∈ range 2, (if (s, n).1 = (x, k).1 then sK (s, n).1 (s, n).2 (x, k).2 else 0) * (α (s, n) * α (x, k))
    simp only [ite_mul, zero_mul, sum_ite_eq, if_pos hs, sK_eq]; /-> ⊢ α (s, n) * sK s n k * α (s, k) = sK s n k * (α (s, n) * α (s, k)) -/ ring
theorem fG_eq (H : Site.Facts) {p q} (hp : p < fM) (hq : q < fM) : ip (fr p) (fr q) = fG p q := by
  rw [fr, fr, fn_S (H.1 p hp).1 (H.1 q hq).1, fG]
  --> ⊢ (if fpar p = fpar q then ((bm 0 (fpar p)) (ph (fpar p) (floc p))) (ph (fpar q) (floc q)) else 0) = if fpar p = fpar q then ∑ u ∈ range nU, oph (fpar p) (floc p) u * oSp (fpar p) (floc q) u else 0
  split_ifs with h
  --> h : fpar p = fpar q
  --> ⊢ ((bm 0 (fpar p)) (ph (fpar p) (floc p))) (ph (fpar q) (floc q)) = ∑ u ∈ range nU, oph (fpar p) (floc p) u * oSp (fpar p) (floc q) u
  · rw [← h]; /-> ⊢ … (ph (fpar p) (floc q)) = … -/ exact bf_ve ..
  --> h : ¬fpar p = fpar q  ⊢ 0 = 0
  · rfl
theorem psd_congr' {n A B} (h : psd n A) (e : ∀ i < n, ∀ j < n, B i j = A i j) : psd n B := fun x =>
  (h x).trans_eq (sum_congr rfl fun i hi => sum_congr rfl fun j hj => by rw [e i (mem_range.1 hi) j (mem_range.1 hj)])
theorem fr_below (H : Site.Facts) : Below ip fM fr 1 :=
  psd_congr' H.2.2.2.2.1 fun i hi j hj => by rw [fG_eq H hi hj, kd_eq]
theorem ph_eq (H : Site.Facts) {p} (hp : p < fM) : ph (fpar p) (floc p) = lc tnd (oph (fpar p) (floc p)) ee := by
  obtain ⟨h1, h2⟩ := H.2.2.2.2.2.1
  --> h1 : tnd ≤ nU;  h2 : ∀ p < fM, ∀ u < nU, u < tnd ∨ |oph (fpar p) (floc p) u| ≤ 0
  refine (sum_subset (range_subset_range.2 h1) fun u hu hn => ?_).symm
  --> u : ℕ;  hu : u ∈ range nU;  hn : u ∉ range tnd  ⊢ oph (fpar p) (floc p) u • ee u = 0
  rw [abs_nonpos_iff.1 ((h2 p hp u (mem_range.1 hu)).resolve_left (by simpa using hn)), zero_smul]
theorem sd_eq (H : Site.Facts) {s p} (hs : s < 2) (hp : p < fM) (n) : ip (fr p) (sa s n) = sd n s p := by
  rw [fr, sa, fn_S (H.1 p hp).1 hs, sd, ph_eq H hp]
  --> ⊢ (if fpar p = s then ((bm 0 (fpar p)) (lc tnd (oph (fpar p) (floc p)) ee)) (ee (nU + n)) else 0) = if fpar p = s then ∑ u ∈ range tnd, oph (fpar p) (floc p) u * sB n 0 s u else 0
  split_ifs with h
  --> h : fpar p = s
  --> ⊢ ((bm 0 (fpar p)) (lc tnd (oph (fpar p) (floc p)) ee)) (ee (nU + n)) = ∑ u ∈ range tnd, oph (fpar p) (floc p) u * sB n 0 s u
  · simp only [lc_left, bm, bf_ee, sB_eq, h]
  --> h : ¬fpar p = s  ⊢ 0 = 0
  · rfl
theorem se_eq (H : Site.Facts) {s p} (hs : s < 2) (hp : p < fM) (n) : ip (fr p) (sa s n + sp s n) = se n s p := by
  rw [map_add, sd_eq H hs hp, sp, lin_lc, se]
  --> ⊢ sd n s p + ∑ i ∈ range fM, sQ n s i * (ip (fr p)) (fr i) = sd n s p + ∑ q ∈ range fM, sQ n s q * fG p q
  congr 1; /-> ⊢ ∑ i ∈ range fM, sQ n s i * (ip (fr p)) (fr i) = ∑ q ∈ range fM, sQ n s q * fG p q -/ exact sum_congr rfl fun q hq => by rw [fG_eq H hp (mem_range.1 hq)]
theorem sBB_eq (H : Site.Facts) {s} (hs : s < 2) (n k) : ip (sa s n + sp s n) (sa s k + sp s k) = sBB s n k := by
  rw [sBB, ← sQ_sum H hs k (sd n s), ← sQ_sum H hs n (se k s), LinearMap.map_add₂, map_add]
  --> ⊢ (ip (sa s n)) (sa s k) + (ip (sa s n)) (sp s k) + (ip (sp s n)) (sa s k + sp s k) = bM 0 s (nU + n) (nU + k) + ∑ p ∈ range fM, sQ k s p * sd n s p + ∑ p ∈ range fM, sQ n s p * se k s p
  congr 1
  --> ⊢ (ip (sa s n)) (sa s k) + (ip (sa s n)) (sp s k) = bM 0 s (nU + n) (nU + k) + ∑ p ∈ range fM, sQ k s p * sd n s p
  · congr 1
    --> ⊢ (ip (sa s n)) (sa s k) = bM 0 s (nU + n) (nU + k)
    · rw [sa, sa, fn_S hs hs, if_pos rfl, bm, bf_ee]; /-> ⊢ bS 0 s (nU + n) (nU + k) = bM 0 s (nU + n) (nU + k) -/ rfl
    --> ⊢ (ip (sa s n)) (sp s k) = ∑ p ∈ range fM, sQ k s p * sd n s p
    · rw [sp, lin_lc]; /-> ⊢ ∑ i ∈ range fM, sQ k s i * (ip (sa s n)) (fr i) = ∑ p ∈ range fM, sQ k s p * sd n s p -/ exact sum_congr rfl fun p hp => by rw [ip_comm, sd_eq H hs (mem_range.1 hp)]
  --> ⊢ (ip (sp s n)) (sa s k + sp s k) = ∑ p ∈ range fM, sQ n s p * se k s p
  · nth_rw 1 [sp]; rw [lc_left]; /-> ⊢ ∑ i ∈ range fM, sQ n s i * (ip (fr i)) (sa s k + sp s k) = ∑ p ∈ range fM, sQ n s p * se k s p -/ exact sum_congr rfl fun p hp => by rw [se_eq H hs (mem_range.1 hp)]
end
end BH
end

-- Module Two
def Two.Facts : Prop :=
  (∀ «i» : ℕ, «i» < (Numerics.«tns») → ((|(Numerics.«tEE» «i» (2 : ℕ))|) ≤ (0 : ℝ))) ∧
  (∀ «a» : ℕ, «a» < ((2 : ℕ) * (Numerics.«tnd»)) → (∀ «c» : ℕ, «c» < ((2 : ℕ) * (Numerics.«tnd»)) → ((Numerics.«teq» «a» «c» (Numerics.«tda» (Numerics.«tix» «a» «c»)) (Numerics.«tdb» … (the rest restates the numerics in Lean)
section
namespace BH
open MeasureTheory Finset Real QM Numerics
noncomputable section
theorem cn_div (a f) : cn a f / 2 = a / 2 := by unfold cn; /-> ⊢ (2 * (a / 2) + if inp (a / 2) = 1 then 0 else (a + f) % 2) / 2 = a / 2 -/ split_ifs <;> omega
theorem cn_cn (a f g) : cn (cn a f) g = cn a (f + g) := by
  rw [cn, cn_div]; unfold cn; /-> ⊢ (2 * (a / 2) + if inp (a / 2) = 1 then 0 else ((2 * (a / 2) + if inp (a / 2) = 1 then 0 else (a + f) % 2) + g) % 2) = 2 * (a / 2) + if inp (a / 2) = 1 then 0 else (a + (f + g)) % 2 -/ split_ifs <;> omega
theorem cn_mod (a) {f g} (h : f % 2 = g % 2) : cn a f = cn a g := by unfold cn; /-> ⊢ (2 * (a / 2) + if inp (a / 2) = 1 then 0 else (a + f) % 2) = 2 * (a / 2) + if inp (a / 2) = 1 then 0 else (a + g) % 2 -/ split_ifs <;> omega
theorem cn_u (a f) : qu (cn a f) = qu a := by simp [qu, cn_div]
theorem cn_n (a f) : qn (cn a f) = qn a := by simp [qn, cn_u]
theorem cn_x0 (a f) : qx (cn a f) 0 = qx a 0 := by simp [qx, cn_div]
theorem cn_x1 (a f) : qx (cn a f) 1 = qx a 1 := by simp [qx, cn_div]
theorem cn_x2 (a f) : qx (cn a f) 2 = sg f * qx a 2 := by
  simp only [qx, cn_div, if_true]
  --> ⊢ sg (cn a f) * pz (a / 2) = sg f * (sg a * pz (a / 2))
  by_cases h : inp (a / 2) = 1
  --> h : inp (a / 2) = 1
  · simp [pz, h]
  --> h : ¬inp (a / 2) = 1
  · have : sg (cn a f) = sg (f + a) := sg_congr (by simp only [cn, h, if_false]; /-> ⊢ (2 * (a / 2) + (a + f) % 2) % 2 = (f + a) % 2 -/ omega)
    rw [this, sg_add]; /-> ⊢ sg f * sg a * pz (a / 2) = sg f * (sg a * pz (a / 2)) -/ ring
theorem GP_cn (a) : GP (cn a 0) = GP a := by simp [GP, qG, qP, cn_u, cn_n, cn_x0, cn_x1, cn_x2]
def Rp5 (x y : ℕ → ℝ) (f : ℕ) : ℝ := x 3 * y 3 * ar (x 4 + y 4) ((x 0 - y 0) ^ 2 + (x 1 - y 1) ^ 2 + (x 2 - sg f * y 2) ^ 2)
def Fl (x y : ℕ → ℝ) (f : ℕ) : Prop := x 0 = y 0 ∧ x 1 = y 1 ∧ x 2 = sg f * y 2 ∧ x 3 = y 3 ∧ x 4 = y 4
theorem Fl.R {x y x' y' f g} (h : Fl x x' f) (k : Fl y y' g) : Rp5 x y 0 = Rp5 x' y' (f + g) := by
  unfold Fl at h k
  --> h : x 0 = x' 0 ∧ x 1 = x' 1 ∧ x 2 = sg f * x' 2 ∧ x 3 = x' 3 ∧ x 4 = x' 4
  --> k : y 0 = y' 0 ∧ y 1 = y' 1 ∧ y 2 = sg g * y' 2 ∧ y 3 = y' 3 ∧ y 4 = y' 4
  simp only [Rp5, h, k, sg_add, sg_zero]
  --> ⊢ x' 3 * y' 3 * ar (x' 4 + y' 4) ((x' 0 - y' 0) ^ 2 + (x' 1 - y' 1) ^ 2 + (sg f * x' 2 - 1 * (sg g * y' 2)) ^ 2) = x' 3 * y' 3 * ar (x' 4 + y' 4) ((x' 0 - y' 0) ^ 2 + (x' 1 - y' 1) ^ 2 + (x' 2 - sg f * sg g * y' 2) ^ 2)
  congr 3
  --> ⊢ (sg f * x' 2 - 1 * (sg g * y' 2)) ^ 2 = (x' 2 - sg f * sg g * y' 2) ^ 2
  rcases sg_cases f with h | h <;> rw [h.2] <;> ring
theorem Rp5_comm (x y f) : Rp5 x y f = Rp5 y x f := by
  unfold Rp5; rw [mul_comm (x 3), add_comm (x 4)]; congr 2
  --> ⊢ (x 0 - y 0) ^ 2 + (x 1 - y 1) ^ 2 + (x 2 - sg f * y 2) ^ 2 = (y 0 - x 0) ^ 2 + (y 1 - x 1) ^ 2 + (y 2 - sg f * x 2) ^ 2
  rcases sg_cases f with h | h <;> rw [h.2] <;> ring
theorem dE_comm (a c) : dE a c = dE c a := by
  have : qd a c = qd c a := by unfold qd; /-> ⊢ (qx a 0 - qx c 0) ^ 2 + (qx a 1 - qx c 1) ^ 2 + (qx a 2 - qx c 2) ^ 2 = (qx c 0 - qx a 0) ^ 2 + (qx c 1 - qx a 1) ^ 2 + (qx c 2 - qx a 2) ^ 2 -/ ring
  funext k; simp only [dE, dx, qS, du, this, add_comm (qu a)]; /-> k : ℕ  ⊢ (if k < 3 then (qu c * qx a k + qu a * qx c k) / (qu c + qu a) else if k = 3 then qn a * qn c * gv (qu c + qu a) (qd c a) else qu a * qu c / (qu c + qu a)) = if k < 3 then (qu a * qx c k + qu c * qx a k) / (qu c + qu a) else if k = 3 then qn c * qn a * gv (qu c + qu a) (qd c a) else qu c * qu a / (qu c + qu a) -/ split_ifs <;> ring
theorem dE_cn (a c f) : Fl (dE (cn a f) (cn c f)) (dE a c) f := by
  have : qd (cn a f) (cn c f) = qd a c := by
    simp only [qd, cn_x0, cn_x1, cn_x2]
    --> ⊢ (qx a 0 - qx c 0) ^ 2 + (qx a 1 - qx c 1) ^ 2 + (sg f * qx a 2 - sg f * qx c 2) ^ 2 = (qx a 0 - qx c 0) ^ 2 + (qx a 1 - qx c 1) ^ 2 + (qx a 2 - qx c 2) ^ 2
    rcases sg_cases f with h | h <;> rw [h.2] <;> ring
  simp [Fl, dE, dx, qS, du, this, cn_u, cn_n, cn_x0, cn_x1, cn_x2]; /-> ⊢ (qu c * (sg f * qx a 2) + qu a * (sg f * qx c 2)) / (qu a + qu c) = sg f * ((qu c * qx a 2 + qu a * qx c 2) / (qu a + qu c)) -/ ring
theorem r4_Rp (a c b d) : r4 a c b d = Rp5 (dE a c) (dE b d) 0 := by simp [r4, Rp5]
theorem r4_cn (a c b d f) : r4 (cn a f) (cn c f) (cn b f) (cn d f) = r4 a c b d := by
  rw [r4_Rp, (dE_cn a c f).R (dE_cn b d f), r4_Rp]; /-> ⊢ Rp5 (dE a c) (dE b d) (f + f) = Rp5 (dE a c) (dE b d) 0 -/ simp [Rp5, sg_add, sg_sq]
theorem teq_iff {a b c d w} (h : teq a b c d w = 1) :
    (w < 2 ∧ cn a 0 = cn c w ∧ cn b 0 = cn d w) ∨ (¬ w < 2 ∧ cn a 0 = cn d w ∧ cn b 0 = cn c w) := by
  by_cases hw : w < 2
  --> hw : w < 2
  · left; simp only [teq, hw, if_true] at h; /-> h : (if cn a 0 = cn c w ∧ cn b 0 = cn d w then 1 else 0) = 1  ⊢ w < 2 ∧ cn a 0 = cn c w ∧ cn b 0 = cn d w -/ exact ⟨hw, by simpa using h⟩
  --> hw : ¬w < 2
  · right; simp only [teq, hw, if_false] at h; /-> h : (if cn a 0 = cn d w ∧ cn b 0 = cn c w then 1 else 0) = 1  ⊢ ¬w < 2 ∧ cn a 0 = cn d w ∧ cn b 0 = cn c w -/ exact ⟨hw, by simpa using h⟩
theorem teq_Fl {a b c d w} (h : teq a b c d w = 1) : Fl (dE a b) (dE c d) w := by
  have h0 := dE_cn a b 0
  --> h0 : Fl (dE (cn a 0) (cn b 0)) (dE a b) 0
  have h1 : Fl (dE (cn a 0) (cn b 0)) (dE c d) w := by
    rcases teq_iff h with ⟨_, h, k⟩ | ⟨_, h, k⟩ <;> rw [h, k]
    --> left✝ : w < 2;  h : cn a 0 = cn c w;  k : cn b 0 = cn d w  ⊢ Fl (dE (cn c w) (cn d w)) (dE c d) w
    · exact dE_cn _ _ _
    --> left✝ : ¬w < 2;  h : cn a 0 = cn d w;  k : cn b 0 = cn c w  ⊢ Fl (dE (cn d w) (cn c w)) (dE c d) w
    · rw [dE_comm]; /-> ⊢ Fl (dE (cn c w) (cn d w)) (dE c d) w -/ exact dE_cn _ _ _
  simp only [Fl, sg_zero, one_mul] at h0
  --> h0 : dE (cn a 0) (cn b 0) 0 = dE a b 0 ∧ dE (cn a 0) (cn b 0) 1 = dE a b 1 ∧ dE (cn a 0) (cn b 0) 2 = dE a b 2 ∧ dE (cn a 0) (cn b 0) 3 = dE a b 3 ∧ dE (cn a 0) (cn b 0) 4 = dE a b 4
  simpa only [Fl, h0] using h1
theorem trr_Rp (i j f) : trr i j f = Rp5 (tEE i) (tEE j) f := rfl
theorem tl2_eq (H : Two.Facts) {i j} (h : j ≤ i) (f) : tl2 i j f = trr i j f := by
  unfold tl2; split_ifs with h1
  --> h1 : f % 2 = 0 ∨ j < tns  ⊢ tII i j = trr i j f
  · rw [tII, if_pos h]
    --> ⊢ trr i j 0 = trr i j f
    rcases h1 with h1 | h1
    --> h1 : f % 2 = 0
    · simp only [trr, sg_congr (s := f) (t := 0) h1]
    --> h1 : j < tns
    · have : tEE j 2 = 0 := by simpa using H.1 j h1
      simp [trr, this]
  --> h1 : ¬(f % 2 = 0 ∨ j < tns)  ⊢ tII j (i + 1) = trr i j f
  · rw [tII, if_neg (by omega), if_neg (by omega)]
    --> ⊢ trr (i + 1 - 1) j 1 = trr i j f
    simp only [trr, Nat.add_sub_cancel, sg_congr (s := f) (t := 1) (by omega)]
theorem g4_eq (H : Two.Facts) (a c b d) : g4 a c b d = r4 a c b d := by
  simp only [g4]; split_ifs with h1 h2 h3
  --> h1 : c < 2 * tnd ∧ d < 2 * tnd;  h2 : a < 2 * tnd ∧ b < 2 * tnd
  --> ⊢ tl3 (tix a c) (tix b d) (tfl a c + tfl b d) = r4 a c b d
  · rw [r4_Rp, (teq_Fl (H.2.1 a h2.1 c h1.1)).R (teq_Fl (H.2.1 b h2.2 d h1.2))]
    --> ⊢ … = Rp5 (dE (tda (tix a c)) (tdb (tix a c))) (dE (tda (tix b d)) (tdb (tix b d))) (tfl a c + tfl b d)
    unfold tl3; split_ifs with h
    --> h : tix b d ≤ tix a c  ⊢ tl2 (tix a c) (tix b d) (tfl a c + tfl b d) = …
    · exact tl2_eq H h _
    --> h : ¬tix b d ≤ tix a c  ⊢ tl2 (tix b d) (tix a c) (tfl a c + tfl b d) = …
    · rw [tl2_eq H (by omega), trr_Rp, Rp5_comm]; /-> ⊢ Rp5 (tEE (tix a c)) (tEE (tix b d)) (tfl a c + tfl b d) = … -/ rfl
  --> h1 : c < 2 * tnd ∧ d < 2 * tnd;  h2 : ¬(a < 2 * tnd ∧ b < 2 * tnd);  h3 : a % 2 = 0 ∧ b % 2 = 0
  --> ⊢ s4 (a / 2) c (b / 2) d = r4 a c b d
  · have ha : 2 * (a / 2) = a := by omega
    have hb : 2 * (b / 2) = b := by omega
    simp only [s4, tFF, ha, hb, r4]
  --> h1 : c < 2 * tnd ∧ d < 2 * tnd;  h2 : ¬(a < 2 * tnd ∧ b < 2 * tnd);  h3 : ¬(a % 2 = 0 ∧ b % 2 = 0)
  --> ⊢ r4 a c b d = r4 a c b d
  · rfl
  --> h1 : ¬(c < 2 * tnd ∧ d < 2 * tnd)  ⊢ r4 a c b d = r4 a c b d
  · rfl
theorem wp_GP (a c b d) : wp _ r12w (ten (GP a) (GP b)) (ten (GP c) (GP d)) = r4 a c b d := by
  have hi := RP.wint r12w (ten (GP a) (GP b)) (ten (GP c) (GP d))
  --> hi : Integrable (fun x => ‖x.1 - x.2‖ * (((ten (GP a)) (GP b)).f x * ((ten (GP c)) (GP d)).f x)) volume
  rw [wp_eq, Measure.volume_eq_prod, integral_prod _ hi]
  --> ⊢ ∫ (x : Space) (y : Space), ‖(x, y).1 - (x, y).2‖ * (((ten (GP a)) (GP b)).f (x, y) * ((ten (GP c)) (GP d)).f (x, y)) = r4 a c b d
  have e : ∀ x y : Space, ‖x - y‖ * ((GP a).f x * (GP b).f y * ((GP c).f x * (GP d).f y)) =
      qS a c * qS b d * (‖x - y‖ * (gs (du a c) (dP a c) x * gs (du b d) (dP b d) y)) := fun x y => by
    --> x y : Space
    --> ⊢ ‖x - y‖ * (RP.f (GP a) x * RP.f (GP b) y * (RP.f (GP c) x * RP.f (GP d) y)) = qS a c * qS b d * (‖x - y‖ * (gs (du a c) (dP a c) x * gs (du b d) (dP b d) y))
    rw [mul_mul_mul_comm ((GP a).f x)]; simp only [GP, qG_mul]; /-> ⊢ ‖x - y‖ * (qS a c * gs (du a c) (dP a c) x * (qS b d * gs (du b d) (dP b d) y)) = … -/ ring
  simp only [ten_f, e, integral_const_mul]
  --> ⊢ qS a c * qS b d * ∫ (a_1 : Space) (a_2 : Space), ‖a_1 - a_2‖ * (gs (du a c) (dP a c) a_1 * gs (du b d) (dP b d) a_2) = r4 a c b d
  rw [gs_r12 (du_pos _ _) (du_pos _ _)]
  --> ⊢ qS a c * qS b d * ar (du a c + du b d) (‖dP a c - dP b d‖ ^ 2) = r4 a c b d
  simp [r4, dE, nsq, dP]
theorem RR_GP (a b c d) : RR (wedge (GP a) (GP b)) (wedge (GP c) (GP d)) = r4 a c b d - r4 a d b c := by
  have e : ∀ x y, r4 b x a y = r4 a y b x := fun x y => by rw [r4_Rp, r4_Rp, Rp5_comm]
  simp only [RR_eq, wedge_eq, map_sub, LinearMap.sub_apply, wp_GP, e]; /-> ⊢ 1 / 2 * r4 a c b d - 1 / 2 * r4 a d b c - (1 / 2 * r4 a d b c - 1 / 2 * r4 a c b d) = r4 a c b d - r4 a d b c -/ ring
def WG (a b f : ℕ) : F2 := wedge (GP (cn a f)) (GP (cn b f))
def TG (e a b : ℕ) : F2 := WG a b 0 + sg e • WG a b 1
theorem WG_mod (a b) {f g} (h : f % 2 = g % 2) : WG a b f = WG a b g := by simp only [WG, cn_mod _ h]
theorem RR_WG (a b c d f g) : RR (WG a b (f + 1)) (WG c d (g + 1)) = RR (WG a b f) (WG c d g) := by
  simp only [WG, RR_GP]; /-> ⊢ r4 (cn a (f + 1)) (cn c (g + 1)) (cn b (f + 1)) (cn d (g + 1)) - r4 (cn a (f + 1)) (cn d (g + 1)) (cn b (f + 1)) (cn c (g + 1)) = r4 (cn a f) (cn c g) (cn b f) (cn d g) - r4 (cn a f) (cn d g) (cn b f) (cn c g) -/ rw [← cn_cn a, ← cn_cn b, ← cn_cn c, ← cn_cn d, r4_cn, r4_cn]
theorem RR_TG (H : Two.Facts) {e e'} (he : e < 2) (he' : e' < 2) (a b c d) :
    RR (TG e a b) (TG e' c d) = if e = e' then 2 * tme e a b c d else 0 := by
  have h1 : RR (WG a b 1) (WG c d 1) = _ := RR_WG a b c d 0 0
  --> h1 : (RR (WG a b 1)) (WG c d 1) = (RR (WG a b 0)) (WG c d 0)
  have h2 : RR (WG a b 1) (WG c d 2) = _ := RR_WG a b c d 0 1
  --> h2 : (RR (WG a b 1)) (WG c d 2) = (RR (WG a b 0)) (WG c d 1)
  rw [WG_mod c d (f := 2) (g := 0) rfl] at h2
  --> h2 : (RR (WG a b 1)) (WG c d 0) = (RR (WG a b 0)) (WG c d 1)
  simp only [TG, map_add, map_smul, LinearMap.add_apply, LinearMap.smul_apply, smul_eq_mul, h1, h2]
  --> ⊢ (RR (WG a b 0)) (WG c d 0) + sg e * (RR (WG a b 0)) (WG c d 1) + sg e' * ((RR (WG a b 0)) (WG c d 1) + sg e * (RR (WG a b 0)) (WG c d 0)) = …
  simp only [WG, GP_cn, RR_GP, tme, g4_eq H]
  --> ⊢ r4 a c b d - r4 a d b c + sg e * (r4 a (cn c 1) b (cn d 1) - r4 a (cn d 1) b (cn c 1)) + sg e' * (r4 a (cn c 1) b (cn d 1) - r4 a (cn d 1) b (cn c 1) + sg e * (r4 a c b d - r4 a d b c)) = if e = e' then 2 * (r4 a c b d - r4 a d b c + sg e * (r4 a (cn c 1) b (cn d 1) - r4 a (cn d 1) b (cn c 1))) else 0
  interval_cases e <;> interval_cases e' <;> simp <;> ring
theorem teq_TG {a b c d w} (h : teq a b c d w = 1) (e) : TG e a b = sg (tsn e w) • TG e c d := by
  have e1 : ∀ a, cn a 1 = cn (cn a 0) 1 := fun a => by rw [cn_cn]
  have k : WG c d w + sg e • WG c d (w + 1) = sg (w % 2 * e) • TG e c d := by
    rcases Nat.mod_two_eq_zero_or_one w with hw | hw
    --> hw : w % 2 = 0
    · rw [WG_mod c d (f := w) (g := 0) hw, WG_mod c d (f := w + 1) (g := 1) (by omega), hw]; /-> ⊢ WG c d 0 + sg e • WG c d 1 = sg (0 * e) • TG e c d -/ simp [TG]
    --> hw : w % 2 = 1
    · rw [WG_mod c d (f := w) (g := 1) hw, WG_mod c d (f := w + 1) (g := 0) (by omega), hw]
      --> ⊢ WG c d 1 + sg e • WG c d 0 = sg (1 * e) • TG e c d
      simp [TG, smul_smul, sg_sq, add_comm]
  rcases teq_iff h with ⟨hw, h1, h2⟩ | ⟨hw, h1, h2⟩
  --> hw : w < 2;  h1 : cn a 0 = cn c w;  h2 : cn b 0 = cn d w
  · rw [tsn, if_pos hw, add_zero, ← k, TG, WG, WG, e1 a, e1 b, h1, h2, cn_cn, cn_cn]; /-> ⊢ (wedge (GP (cn c w))) (GP (cn d w)) + sg e • (wedge (GP (cn c (w + 1)))) (GP (cn d (w + 1))) = WG c d w + sg e • WG c d (w + 1) -/ rfl
  --> hw : ¬w < 2;  h1 : cn a 0 = cn d w;  h2 : cn b 0 = cn c w
  · rw [tsn, if_neg hw, sg_add, mul_comm, mul_smul, ← k, TG, WG, WG, e1 a, e1 b, h1, h2, cn_cn, cn_cn,
      wedge_swap, wedge_swap (GP (cn d (w + 1))), sg_one, WG, WG]
    --> ⊢ -(wedge (GP (cn c w))) (GP (cn d w)) + sg e • -(wedge (GP (cn c (w + 1)))) (GP (cn d (w + 1))) = -1 • ((wedge (GP (cn c w))) (GP (cn d w)) + sg e • (wedge (GP (cn c (w + 1)))) (GP (cn d (w + 1))))
    module
theorem sum_blocks {V} [AddCommMonoid V] (m n : ℕ) (F : ℕ → V) :
    ∑ i ∈ range (m * n), F i = ∑ i ∈ range n, ∑ w ∈ range m, F (m * i + w) := by
  induction n with
  | zero => simp
  | succ n ih => rw [Nat.mul_succ, sum_range_add, ih, sum_range_succ]
theorem GP_cn1 (u) : GP (cn (2 * u) 1) = GP (2 * u + 1) ∧ GP (cn (2 * u + 1) 1) = GP (2 * u) := by
  have h1 : (2 * u + 1) / 2 = u := by omega
  have h2 : (2 * u) / 2 = u := by omega
  rw [← GP_cn (2 * u + 1), ← GP_cn (2 * u)]
  --> ⊢ GP (cn (2 * u) 1) = GP (cn (2 * u + 1) 0) ∧ GP (cn (2 * u + 1) 1) = GP (cn (2 * u) 0)
  constructor <;> congr 1 <;> simp only [cn, h1, h2] <;> split_ifs <;> omega
theorem wedge_ee (s t a u) : wedge (tv (fn s (ee a))) (tv (fn t (ee u))) =
    TG (s + t) (2 * a) (2 * u) + sg t • TG (s + t) (2 * a) (2 * u + 1) := by
  simp only [fn_ee, TG, WG, GP_cn, GP_cn1, map_add, map_smul, LinearMap.add_apply, LinearMap.smul_apply, sg_add]
  --> ⊢ (wedge (GP (2 * a))) (GP (2 * u)) + sg s • (wedge (GP (2 * a + 1))) (GP (2 * u)) + sg t • ((wedge (GP (2 * a))) (GP (2 * u + 1)) + sg s • (wedge (GP (2 * a + 1))) (GP (2 * u + 1))) = (wedge (GP (2 * a))) (GP (2 * u)) + (sg s * sg t) • (wedge (GP (2 * a + 1))) (GP (2 * u + 1)) + sg t • ((wedge (GP (2 * a))) (GP (2 * u + 1)) + (sg s * sg t) • (wedge (GP (2 * a + 1))) (GP (2 * u)))
  rcases sg_cases t with h | h <;> rw [h.2] <;> module
theorem wedge_fr (HS : Site.Facts) {p q e} (hp : p < fM) (hq : q < fM) (h : (fpar p + fpar q + e) % 2 = 0) :
    wedge (fr p) (fr q) = ∑ a ∈ range tnd, ∑ b ∈ range (2 * tnd), (tCC (2 * a) p * tCC b q) • TG e (2 * a) b := by
  have he : TG (fpar p + fpar q) = TG e := by unfold TG; /-> ⊢ (fun a b => WG a b 0 + sg (fpar p + fpar q) • WG a b 1) = fun a b => WG a b 0 + sg e • WG a b 1 -/ rw [sg_congr (t := e) (by omega)]
  rw [fr, ph_eq HS hp, lc, map_sum, map_sum, map_sum, LinearMap.sum_apply]
  --> ⊢ ∑ d ∈ range tnd, (wedge (tv ((fn (fpar p)) (oph (fpar p) (floc p) d • ee d)))) (fr q) = …
  refine sum_congr rfl fun a _ => ?_
  --> a : ℕ;  x✝ : a ∈ range tnd
  --> ⊢ (wedge (tv ((fn (fpar p)) (oph (fpar p) (floc p) a • ee a)))) (fr q) = …
  rw [fr, ph_eq HS hq, lc, map_sum, map_sum, map_sum, sum_blocks]
  --> ⊢ ∑ x ∈ range tnd, … (tv ((fn (fpar q)) (oph (fpar q) (floc q) x • ee x))) = ∑ i ∈ range tnd, ∑ w ∈ range 2, (tCC (2 * a) p * tCC (2 * i + w) q) • TG e (2 * a) (2 * i + w)
  refine sum_congr rfl fun u _ => ?_
  --> u : ℕ;  x✝ : u ∈ range tnd
  --> ⊢ … (tv ((fn (fpar q)) (oph (fpar q) (floc q) u • ee u))) = ∑ w ∈ range 2, (tCC (2 * a) p * tCC (2 * u + w) q) • TG e (2 * a) (2 * u + w)
  have h1 : (2 * u + 1) / 2 = u := by omega
  have h2 : ∀ u, (2 * u) / 2 = u := by omega
  have h3 : (2 * u + 1) % 2 = 1 := by omega
  simp only [map_smul, LinearMap.smul_apply, wedge_ee, he, sum_range_succ, sum_range_zero, tCC, add_zero, h1, h2, h3,
    Nat.mul_mod_right, zero_mul, one_mul, sg_zero]
  --> ⊢ oph (fpar q) (floc q) u • oph (fpar p) (floc p) a • (TG e (2 * a) (2 * u) + sg (fpar q) • TG e (2 * a) (2 * u + 1)) = 0 + (oph (fpar p) (floc p) a * 1 * (oph (fpar q) (floc q) u * 1)) • TG e (2 * a) (2 * u) + (oph (fpar p) (floc p) a * 1 * (oph (fpar q) (floc q) u * sg (fpar q))) • TG e (2 * a) (2 * u + 1)
  module
theorem pv_terms (HA : Alg.Facts) (HS : Site.Facts) (j) :
    pv (vMM j) fr (vVV j) = ∑ a ∈ range tnd, ∑ b ∈ range (2 * tnd), vtt j a b • TG (vcl j) (2 * a) b := by
  have hM : vMM j ≤ fM := by have := HA.1.2.1; unfold vMM; /-> this : fM0 ≤ fM  ⊢ (if j < anY then fM0 else fM) ≤ fM -/ split_ifs <;> omega
  have : pv (vMM j) fr (vVV j) = S2 (vMM j) fun p q => ∑ a ∈ range tnd, ∑ b ∈ range (2 * tnd),
      (vVV j p q * (tCC (2 * a) p * tCC b q)) • TG (vcl j) (2 * a) b := by
    refine S2_congr fun p hp q hq => ?_
    --> p : ℕ;  hp : p < vMM j;  q : ℕ;  hq : q < p  ⊢ vVV j p q • (wedge (fr p)) (fr q) = …
    by_cases h : (fpar p + fpar q + vcl j) % 2 = 0
    --> h : (fpar p + fpar q + vcl j) % 2 = 0
    · rw [wedge_fr HS (by omega) (by omega) h]; /-> ⊢ vVV j p q • ∑ a ∈ range tnd, ∑ b ∈ range (2 * tnd), (tCC (2 * a) p * tCC b q) • TG (vcl j) (2 * a) b = … -/ simp only [smul_sum, smul_smul]
    --> h : ¬(fpar p + fpar q + vcl j) % 2 = 0
    · have : vVV j p q = 0 := by simp only [vVV, aY, h, and_false, if_false]; /-> ⊢ (if j < anY then 0 else 0) = 0 -/ simp
      simp [this]
  rw [this, S2_sum]
  --> ⊢ (∑ i ∈ range tnd, S2 (vMM j) fun p q => ∑ b ∈ range (2 * tnd), (vVV j p q * (tCC (2 * i) p * tCC b q)) • TG (vcl j) (2 * i) b) = …
  refine sum_congr rfl fun a _ => ?_
  --> a : ℕ;  x✝ : a ∈ range tnd
  --> ⊢ (S2 (vMM j) fun p q => ∑ b ∈ range (2 * tnd), (vVV j p q * (tCC (2 * a) p * tCC b q)) • TG (vcl j) (2 * a) b) = …
  rw [S2_sum]
  --> ⊢ (∑ i ∈ range (2 * tnd), S2 (vMM j) fun p q => (vVV j p q * (tCC (2 * a) p * tCC i q)) • TG (vcl j) (2 * a) i) = …
  refine sum_congr rfl fun b _ => ?_
  --> b : ℕ;  x✝ : b ∈ range (2 * tnd)
  --> ⊢ (S2 (vMM j) fun p q => (vVV j p q * (tCC (2 * a) p * tCC b q)) • TG (vcl j) (2 * a) b) = vtt j a b • TG (vcl j) (2 * a) b
  simp only [S2, vtt, ← sum_smul]; congr 1
  --> ⊢ ∑ i ∈ range (vMM j), ∑ i_1 ∈ range i, vVV j i i_1 * (tCC (2 * a) i * tCC b i_1) = ∑ p ∈ range (vMM j), tCC (2 * a) p * vHH j b p
  refine sum_congr rfl fun p hp => ?_
  --> p : ℕ;  hp : p ∈ range (vMM j)
  --> ⊢ ∑ i ∈ range p, vVV j p i * (tCC (2 * a) p * tCC b i) = tCC (2 * a) p * vHH j b p
  rw [vHH, if_pos (mem_range.1 hp), mul_sum]
  --> ⊢ ∑ i ∈ range p, vVV j p i * (tCC (2 * a) p * tCC b i) = ∑ i ∈ range p, tCC (2 * a) p * (vV2 j p i * tCC b i)
  refine sum_congr rfl fun q hq => ?_
  --> q : ℕ;  hq : q ∈ range p
  --> ⊢ vVV j p q * (tCC (2 * a) p * tCC b q) = tCC (2 * a) p * (vV2 j p q * tCC b q)
  rw [vV2, if_pos ⟨mem_range.1 hp, mem_range.1 hq⟩]; /-> ⊢ vVV j p q * (tCC (2 * a) p * tCC b q) = tCC (2 * a) p * (vVV j p q * tCC b q) -/ ring
def TT (e i : ℕ) : F2 := TG e (tmA e i) (tmB e i)
def TS (t : ℕ) : F2 := TG 0 (2 * (nU + 2 * t)) (2 * (nU + (2 * t + 1)))
def vect (j : ℕ) : F2 := pv (vMM j) fr (vVV j) + lc (vSS j) (vcs j) TS
theorem TS_eq (t) : TS t = (1 / 2 : ℝ) • ∑ s ∈ range 2, wedge (sa s (2 * t)) (sa s (2 * t + 1)) := by
  simp only [sum_range_succ, sum_range_zero, sa, wedge_ee, TS, TG, sg_add, sg_zero, sg_one]; module
theorem vect_eq (HA : Alg.Facts) (HS : Site.Facts) (H : Two.Facts) {j} (hj : j < vNN) :
    vect j = lc (vLL j) (vww j) (TT (vcl j)) := by
  obtain ⟨he, hL⟩ := H.2.2.2.1 j hj
  --> he : vcl j < 2;  hL : vLL j ≤ tLL (vcl j)
  rw [vect, lc, lc, vLL, sum_range_add]
  --> ⊢ pv (vMM j) fr (vVV j) + ∑ i ∈ range (vSS j), vcs j i • TS i = ∑ x ∈ range (tnn (vcl j)), vww j x • TT (vcl j) x + ∑ x ∈ range (vSS j), vww j (tnn (vcl j) + x) • TT (vcl j) (tnn (vcl j) + x)
  congr 1
  --> ⊢ pv (vMM j) fr (vVV j) = ∑ x ∈ range (tnn (vcl j)), vww j x • TT (vcl j) x
  · rw [pv_terms HA HS, ← sum_product', slot_sum _ (4 * tnn (vcl j)) (fun x => tsl (vcl j) x.1 x.2)
      (fun i => (txa (vcl j) i, txb (vcl j) i)), sum_blocks]
    · refine sum_congr rfl fun i hi => ?_
      --> i : ℕ;  hi : i ∈ range (tnn (vcl j))  ⊢ (long)
      rw [mem_range] at hi
      --> hi : i < tnn (vcl j)  ⊢ (long)
      simp only [vww, TT, tmA, tmB, if_pos hi, sum_smul]
      --> ⊢ (∑ x ∈ range 4, if (txa (vcl j) (4 * i + x), txb (vcl j) (4 * i + x)) ∈ range tnd ×ˢ range (2 * tnd) ∧ tsl (vcl j) (txa (vcl j) (4 * i + x)) (txb (vcl j) (4 * i + x)) = 4 * i + x then vtt j (txa (vcl j) (4 * i + x)) (txb (vcl j) (4 * i + x)) • TG (vcl j) (2 * txa (vcl j) (4 * i + x)) (txb (vcl j) (4 * i + x)) else 0) = ∑ i_1 ∈ range 4, vga j (vcl j) (4 * i + i_1) • TG (vcl j) (tla (vcl j) i) (tlb (vcl j) i)
      refine sum_congr rfl fun w hw => ?_
      --> w : ℕ;  hw : w ∈ range 4
      --> ⊢ (if (txa (vcl j) (4 * i + w), txb (vcl j) (4 * i + w)) ∈ range tnd ×ˢ range (2 * tnd) ∧ tsl (vcl j) (txa (vcl j) (4 * i + w)) (txb (vcl j) (4 * i + w)) = 4 * i + w then vtt j (txa (vcl j) (4 * i + w)) (txb (vcl j) (4 * i + w)) • TG (vcl j) (2 * txa (vcl j) (4 * i + w)) (txb (vcl j) (4 * i + w)) else 0) = vga j (vcl j) (4 * i + w) • …
      rw [mem_range] at hw
      --> hw : w < 4
      simp only [vga, mem_product, mem_range, and_assoc]
      --> ⊢ (if txa (vcl j) (4 * i + w) < tnd ∧ txb (vcl j) (4 * i + w) < 2 * tnd ∧ … then … else 0) = (if txa (vcl j) (4 * i + w) < tnd ∧ txb (vcl j) (4 * i + w) < 2 * tnd ∧ tsl (vcl j) (txa (vcl j) (4 * i + w)) (txb (vcl j) (4 * i + w)) = 4 * i + w then vtt j (txa (vcl j) (4 * i + w)) (txb (vcl j) (4 * i + w)) * sg (tsn (vcl j) (tcw (vcl j) (txa (vcl j) (4 * i + w)) (txb (vcl j) (4 * i + w)))) else 0) • …
      split_ifs with h
      --> h : txa (vcl j) (4 * i + w) < tnd ∧ txb (vcl j) (4 * i + w) < 2 * tnd ∧ tsl (vcl j) (txa (vcl j) (4 * i + w)) (txb (vcl j) (4 * i + w)) = 4 * i + w
      --> ⊢ vtt j (txa (vcl j) (4 * i + w)) (txb (vcl j) (4 * i + w)) • TG (vcl j) (2 * txa (vcl j) (4 * i + w)) (txb (vcl j) (4 * i + w)) = (vtt j (txa (vcl j) (4 * i + w)) (txb (vcl j) (4 * i + w)) * sg (tsn (vcl j) (tcw (vcl j) (txa (vcl j) (4 * i + w)) (txb (vcl j) (4 * i + w))))) • TG (vcl j) (tla (vcl j) i) (tlb (vcl j) i)
      · rcases H.2.2.1 _ he _ h.1 _ h.2.1 with k | k
        · rw [teq_TG k.2.2.2, h.2.2, smul_smul, show (4 * i + w) / 4 = i by omega]
        --> k : 4 * tnn (vcl j) ≤ tsl (vcl j) (txa (vcl j) (4 * i + w)) (txb (vcl j) (4 * i + w)) ∧ teq (2 * txa (vcl j) (4 * i + w)) (txb (vcl j) (4 * i + w)) (2 * txa (vcl j) (4 * i + w)) (txb (vcl j) (4 * i + w)) (tcw (vcl j) (txa (vcl j) (4 * i + w)) (txb (vcl j) (4 * i + w))) = 1 ∧ tsn (vcl j) (tcw (vcl j) (txa (vcl j) (4 * i + w)) (txb (vcl j) (4 * i + w))) % 2 = 1
        · omega
      --> h : ¬(txa (vcl j) (4 * i + w) < tnd ∧ txb (vcl j) (4 * i + w) < 2 * tnd ∧ tsl (vcl j) (txa (vcl j) (4 * i + w)) (txb (vcl j) (4 * i + w)) = 4 * i + w)
      --> ⊢ 0 = 0 • TG (vcl j) (tla (vcl j) i) (tlb (vcl j) i)
      · simp
    --> ⊢ ∀ x ∈ range tnd ×ˢ range (2 * tnd), vtt j x.1 x.2 • TG (vcl j) (2 * x.1) x.2 ≠ 0 → tsl (vcl j) x.1 x.2 < 4 * tnn (vcl j) ∧ (txa (vcl j) (tsl (vcl j) x.1 x.2), txb (vcl j) (tsl (vcl j) x.1 x.2)) = x
    · rintro ⟨a, b⟩ hx h0
      --> a b : ℕ;  hx : (a, b) ∈ range tnd ×ˢ range (2 * tnd)
      --> h0 : vtt j (a, b).1 (a, b).2 • TG (vcl j) (2 * (a, b).1) (a, b).2 ≠ 0
      --> ⊢ tsl (vcl j) (a, b).1 (a, b).2 < 4 * tnn (vcl j) ∧ (txa (vcl j) (tsl (vcl j) (a, b).1 (a, b).2), txb (vcl j) (tsl (vcl j) (a, b).1 (a, b).2)) = (a, b)
      simp only [mem_product, mem_range] at hx
      --> hx : a < tnd ∧ b < 2 * tnd
      rcases H.2.2.1 _ he _ hx.1 _ hx.2 with k | k
      --> k : tsl (vcl j) a b < 4 * tnn (vcl j) ∧ txa (vcl j) (tsl (vcl j) a b) = a ∧ txb (vcl j) (tsl (vcl j) a b) = b ∧ teq (2 * a) b (tla (vcl j) (tsl (vcl j) a b / 4)) (tlb (vcl j) (tsl (vcl j) a b / 4)) (tcw (vcl j) a b) = 1
      · exact ⟨k.1, by simp only [k.2.1, k.2.2.1]⟩
      --> k : 4 * tnn (vcl j) ≤ tsl (vcl j) a b ∧ teq (2 * a) b (2 * a) b (tcw (vcl j) a b) = 1 ∧ tsn (vcl j) (tcw (vcl j) a b) % 2 = 1
      · have h1 := teq_TG k.2.1 (vcl j)
        --> h1 : TG (vcl j) (2 * a) b = sg (tsn (vcl j) (tcw (vcl j) a b)) • TG (vcl j) (2 * a) b
        rw [sg_congr (t := 1) k.2.2, sg_one] at h1
        --> h1 : TG (vcl j) (2 * a) b = -1 • TG (vcl j) (2 * a) b
        have : TG (vcl j) (2 * a) b = 0 := by linear_combination (norm := module) (1 / 2 : ℝ) • h1
        exact absurd (by simp [this]) h0
  --> ⊢ ∑ i ∈ range (vSS j), vcs j i • TS i = …
  · refine sum_congr rfl fun t ht => ?_
    --> t : ℕ;  ht : t ∈ range (vSS j)
    --> ⊢ vcs j t • TS t = vww j (tnn (vcl j) + t) • TT (vcl j) (tnn (vcl j) + t)
    rw [mem_range] at ht
    --> ht : t < vSS j
    have : vcl j = 0 := by unfold vLL tLL at hL; /-> hL : tnn (vcl j) + vSS j ≤ tnn (vcl j) + if vcl j = 0 then sm else 0 -/ split_ifs at hL <;> omega
    simp [vww, TT, tmA, tmB, vLL, ht, this, TS]
theorem RR_TT (H : Two.Facts) {e i k} (he : e < 2) (hi : i < tLL e) (hk : k < tnn e ∨ k ≤ i) :
    RR (TT e i) (TT e k) = 2 * tMM i e k := by
  rw [TT, TT, RR_TG H he he, if_pos rfl, tMM, if_pos ⟨hi, hk⟩]
theorem vect_Y (H : Two.Facts) {y} (hy : y < anY) : pv fM0 fr (aY y) = vect y := by
  have : vVV y = aY y := by funext p q; /-> p q : ℕ  ⊢ vVV y p q = aY y p q -/ simp [vVV, hy]
  simp [vect, vMM, hy, H.2.2.2.2.1.2.2 y hy, lc, this]
theorem vGG_eq (HA : Alg.Facts) (HS : Site.Facts) (H : Two.Facts) {j y} (hj : j < vNN) (hy : y < anY) :
    RR (vect j) (vect y) = vGG j y := by
  have hy' := hy.trans_le H.2.2.2.2.1.1
  --> hy' : y < vNN
  obtain ⟨he, hL⟩ := H.2.2.2.1 j hj
  --> he : vcl j < 2;  hL : vLL j ≤ tLL (vcl j)
  rw [vect_eq HA HS H hj, vect_eq HA HS H hy', bil_lc, vGG]
  --> ⊢ ∑ i ∈ range (vLL j), ∑ j_1 ∈ range (vLL y), vww j i * (RR (TT (vcl j) i)) (TT (vcl y) j_1) * vww y j_1 = if vcl j = vcl y then 2 * ∑ i ∈ range (vLL j), vww j i * vRY y i else 0
  split_ifs with h
  --> h : vcl j = vcl y
  --> ⊢ ∑ i ∈ range (vLL j), ∑ j_1 ∈ range (vLL y), vww j i * (RR (TT (vcl j) i)) (TT (vcl y) j_1) * vww y j_1 = 2 * ∑ i ∈ range (vLL j), vww j i * vRY y i
  · rw [mul_sum]
    --> ⊢ … = ∑ i ∈ range (vLL j), 2 * (vww j i * vRY y i)
    refine sum_congr rfl fun i hi => ?_
    --> i : ℕ;  hi : i ∈ range (vLL j)
    --> ⊢ ∑ j_1 ∈ range (vLL y), vww j i * (RR (TT (vcl j) i)) (TT (vcl y) j_1) * vww y j_1 = 2 * (vww j i * vRY y i)
    have hi := (mem_range.1 hi).trans_le hL
    --> hi : i < tLL (vcl j)
    simp only [vRY, vLL, H.2.2.2.2.1.2.2 y hy, add_zero, ← h, if_pos hi, mul_sum]
    --> ⊢ ∑ x ∈ range (tnn (vcl j)), vww j i * (RR (TT (vcl j) i)) (TT (vcl j) x) * vww y x = ∑ i_1 ∈ range (tnn (vcl j)), 2 * (vww j i * (tMM i (vcl j) i_1 * vww y i_1))
    refine sum_congr rfl fun k hk => ?_
    --> k : ℕ;  hk : k ∈ range (tnn (vcl j))
    --> ⊢ vww j i * (RR (TT (vcl j) i)) (TT (vcl j) k) * vww y k = 2 * (vww j i * (tMM i (vcl j) k * vww y k))
    rw [RR_TT H he hi (.inl (mem_range.1 hk))]; /-> ⊢ vww j i * (2 * tMM i (vcl j) k) * vww y k = 2 * (vww j i * (tMM i (vcl j) k * vww y k)) -/ ring
  --> h : ¬vcl j = vcl y
  --> ⊢ ∑ i ∈ range (vLL j), ∑ j_1 ∈ range (vLL y), vww j i * (RR (TT (vcl j) i)) (TT (vcl y) j_1) * vww y j_1 = 0
  · simp [TT, RR_TG H he (H.2.2.2.1 y hy').1, h]
theorem Y_below (HA : Alg.Facts) (HS : Site.Facts) (H : Two.Facts) :
    Below RR anY (fun y => pv fM0 fr (aY y)) (1 - vdel) :=
  psd_congr' H.2.2.2.2.2.1 fun i hi j hj => by
    --> ⊢ (if i = j then 1 - vdel else 0) - (RR ((fun y => pv fM0 fr (aY y)) i)) ((fun y => pv fM0 fr (aY y)) j) = kd i j * (1 - vdel) - vGG i j
    simp only [vect_Y H hi, vect_Y H hj, vGG_eq HA HS H (hi.trans_le H.2.2.2.2.1.1) hj, kd_eq]; /-> ⊢ (if i = j then 1 - vdel else 0) - vGG i j = (if i = j then 1 else 0) * (1 - vdel) - vGG i j -/ simp
theorem vco_eq (HA : Alg.Facts) (HS : Site.Facts) (H : Two.Facts) {j} (h0 : anY ≤ j) (hj : j < vNN) :
    RR (vect j) (vect j) + (∑ y ∈ range anY, RR (pv fM0 fr (aY y)) (vect j) ^ 2) / vdel = vco j := by
  obtain ⟨he, hL⟩ := H.2.2.2.1 j hj
  --> he : vcl j < 2;  hL : vLL j ≤ tLL (vcl j)
  unfold vco; congr 1
  --> ⊢ (RR (vect j)) (vect j) = vRR j
  · rw [vect_eq HA HS H hj, bil_lc, sum_tri _ _ fun a _ b _ => by rw [RR_pos.comm]; /-> a : ℕ;  x✝¹ : a < vLL j;  b : ℕ;  x✝ : b < vLL j  ⊢ vww j a * (RR (TT (vcl j) b)) (TT (vcl j) a) * vww j b = vww j b * (RR (TT (vcl j) b)) (TT (vcl j) a) * vww j a -/ ring]
    --> ⊢ ∑ a ∈ range (vLL j), (2 * ∑ b ∈ range a, vww j a * (RR (TT (vcl j) a)) (TT (vcl j) b) * vww j b + vww j a * (RR (TT (vcl j) a)) (TT (vcl j) a) * vww j a) = vRR j
    simp only [vRR, if_neg (not_lt.2 h0)]
    --> ⊢ … = 2 * ∑ i ∈ range (vLL j), vww j i * (2 * ∑ k ∈ range i, tMM i (vcl j) k * vww j k + tMM i (vcl j) i * vww j i)
    rw [mul_sum]
    --> ⊢ … = ∑ i ∈ range (vLL j), 2 * (vww j i * …)
    refine sum_congr rfl fun i hi => ?_
    --> i : ℕ;  hi : i ∈ range (vLL j)
    --> ⊢ 2 * ∑ b ∈ range i, vww j i * (RR (TT (vcl j) i)) (TT (vcl j) b) * vww j b + vww j i * (RR (TT (vcl j) i)) (TT (vcl j) i) * vww j i = …
    have hi := (mem_range.1 hi).trans_le hL
    --> hi : i < tLL (vcl j)
    have : ∑ k ∈ range i, vww j i * RR (TT (vcl j) i) (TT (vcl j) k) * vww j k =
        2 * vww j i * ∑ k ∈ range i, tMM i (vcl j) k * vww j k := by
      rw [mul_sum]; refine sum_congr rfl fun k hk => ?_
      --> k : ℕ;  hk : k ∈ range i
      --> ⊢ vww j i * (RR (TT (vcl j) i)) (TT (vcl j) k) * vww j k = 2 * vww j i * (tMM i (vcl j) k * vww j k)
      rw [RR_TT H he hi (.inr (mem_range.1 hk).le)]; /-> ⊢ vww j i * (2 * tMM i (vcl j) k) * vww j k = 2 * vww j i * (tMM i (vcl j) k * vww j k) -/ ring
    rw [this, RR_TT H he hi (.inr le_rfl)]; /-> ⊢ 2 * (2 * vww j i * …) + vww j i * (2 * tMM i (vcl j) i) * vww j i = 2 * (vww j i * (2 * ∑ k ∈ range i, tMM i (vcl j) k * vww j k + tMM i (vcl j) i * vww j i)) -/ ring
  --> ⊢ (∑ y ∈ range anY, (RR (pv fM0 fr (aY y))) (vect j) ^ 2) / vdel = (∑ y ∈ range anY, vGG j y ^ 2) / vdel
  · congr 1
    --> ⊢ ∑ y ∈ range anY, (RR (pv fM0 fr (aY y))) (vect j) ^ 2 = ∑ y ∈ range anY, vGG j y ^ 2
    refine sum_congr rfl fun y hy => ?_
    --> y : ℕ;  hy : y ∈ range anY  ⊢ (RR (pv fM0 fr (aY y))) (vect j) ^ 2 = vGG j y ^ 2
    rw [vect_Y H (mem_range.1 hy), RR_pos.comm, vGG_eq HA HS H hj (mem_range.1 hy)]
end
end BH
end

-- Module Final
def Final.Facts : Prop :=
  (∀ «st» : ℕ, «st» < (2 : ℕ) → (((6 : ℕ) ≤ (Numerics.«zKb» «st»)) ∧ (∀ «k» : ℕ, «k» < (Numerics.«zK» «st») → (((Numerics.«anY») ≤ (Numerics.«zv» «st» «k»)) ∧ (((Numerics.«zv» «st» «k») < (Numerics.«vNN»)) ∧ (((Numerics.«vSS» (Numerics.«zv» «st» «k»)) = (if («k» < (6 : ℕ)) then (Numerics.«zS» «st») else (0 : ℕ))) ∧ (((Numerics.«zi» «st» «k») < (4 : ℕ)) ∧ ((Numerics.«zl» «st» «k») < (4 : ℕ))))))))) ∧
  (∀ «st» : ℕ, «st» < (2 : ℕ) → (Numerics.psd (Numerics.«zK» «st») fun «i» «j» : ℕ => ((Numerics.«kd» «i» «j») - (if («j» ≤ «i») then (Numerics.«zGG» «i» «st» «j») else (Numerics.«zGG» «j» «st» «i»))))) ∧
  (∀ «st» : ℕ, «st» < (2 : ℕ) → (((Numerics.«zka» «st»)) ≤ ((∑ «p» ∈ Finset.range (Numerics.«fM»), (∑ «q» ∈ Finset.range «p», (Numerics.«zsum» «p» «q» «st»)))))) ∧
  True
section
open MeasureTheory Finset Real QM Numerics
namespace BH
noncomputable section
def zO (st i : ℕ) : F1 := lc fM (zo st i) fr
def zGv (st k : ℕ) : F2 := pv fM fr (zg k st)
def zFv (st s n : ℕ) : F3 := lc 6 (zc n st) fun k => d3 (sa s (zpn n) + sp s (zpn n)) (zO st (zi st k)) (zO st (zl st k))
def TP (t : ℕ) : F2 := (1 / 2 : ℝ) • ∑ s ∈ range 2, wedge (sp s (2 * t)) (sp s (2 * t + 1))

theorem L_swap (L : F2 →ₗ[ℝ] ℝ) (a b : F1) : L (wedge a b) = -L (wedge b a) := by
  rw [wedge_swap a b, map_neg]

theorem L_wedge (L : F2 →ₗ[ℝ] ℝ) (n : ℕ) (x y : ℕ → ℝ) (φ : ℕ → F1) :
    L (wedge (lc n x φ) (lc n y φ)) = S2 n fun p q => (x p * y q - x q * y p) * L (wedge (φ p) (φ q)) := by
  have h := bil_lc (wedge.compr₂ L) n x φ n y φ
  --> h : ((wedge.compr₂ L) (lc n x φ)) (lc n y φ) = ∑ i ∈ range n, ∑ j ∈ range n, x i * ((wedge.compr₂ L) (φ i)) (φ j) * y j
  simp only [LinearMap.compr₂_apply] at h
  --> h : L ((wedge (lc n x φ)) (lc n y φ)) = ∑ i ∈ range n, ∑ j ∈ range n, x i * L ((wedge (φ i)) (φ j)) * y j
  rw [h, ins2]
  --> ⊢ (S2 n fun p q => x p * L ((wedge (φ p)) (φ q)) * y q + x q * L ((wedge (φ q)) (φ p)) * y p) = …
  · refine S2_congr fun p _ q _ => ?_
    --> p : ℕ;  x✝¹ : p < n;  q : ℕ;  x✝ : q < p
    --> ⊢ x p * L ((wedge (φ p)) (φ q)) * y q + x q * L ((wedge (φ q)) (φ p)) * y p = (x p * y q - x q * y p) * L ((wedge (φ p)) (φ q))
    rw [L_swap L (φ q) (φ p)]; /-> ⊢ x p * L ((wedge (φ p)) (φ q)) * y q + x q * -L ((wedge (φ p)) (φ q)) * y p = … -/ ring
  --> ⊢ ∀ (p : ℕ), x p * L ((wedge (φ p)) (φ p)) * y p = 0
  · intro p
    --> p : ℕ
    have h0 : L (wedge (φ p) (φ p)) = 0 := by linarith [L_swap L (φ p) (φ p)]
    rw [h0]; /-> ⊢ x p * 0 * y p = 0 -/ ring

theorem L_TP (L : F2 →ₗ[ℝ] ℝ) (t : ℕ) : L (TP t) = S2 fM fun p q => zT t p q * L (wedge (fr p) (fr q)) := by
  simp only [TP, map_smul, map_sum, sp, L_wedge, smul_eq_mul]
  --> ⊢ (1 / 2 * ∑ x ∈ range 2, S2 fM fun p q => (sQ (2 * t) x p * sQ (2 * t + 1) x q - sQ (2 * t) x q * sQ (2 * t + 1) x p) * L ((wedge (fr p)) (fr q))) = …
  rw [← S2_sum, ← S2_mul]
  --> ⊢ (S2 fM fun p q => 1 / 2 * ∑ i ∈ range 2, (sQ (2 * t) i p * sQ (2 * t + 1) i q - sQ (2 * t) i q * sQ (2 * t + 1) i p) * L ((wedge (fr p)) (fr q))) = …
  refine S2_congr fun p _ q _ => ?_
  --> p : ℕ;  x✝¹ : p < fM;  q : ℕ;  x✝ : q < p
  --> ⊢ 1 / 2 * ∑ i ∈ range 2, (sQ (2 * t) i p * sQ (2 * t + 1) i q - sQ (2 * t) i q * sQ (2 * t + 1) i p) * L ((wedge (fr p)) (fr q)) = zT t p q * L ((wedge (fr p)) (fr q))
  simp only [zT, ← sum_mul]; /-> ⊢ 1 / 2 * ((∑ i ∈ range 2, …) * L ((wedge (fr p)) (fr q))) = (∑ i ∈ range 2, (sQ (2 * t) i p * sQ (2 * t + 1) i q - sQ (2 * t) i q * sQ (2 * t + 1) i p)) / 2 * L ((wedge (fr p)) (fr q)) -/ ring

theorem L_u (L : F2 →ₗ[ℝ] ℝ) {st k : ℕ} (hk : k < zK st) (hj : anY ≤ zv st k) :
    L (vect (zv st k)) + ∑ t ∈ range (vSS (zv st k)), vcs (zv st k) t * (L (TP t) - L (TS t)) =
      S2 fM fun p q => zu p q st k * L (wedge (fr p) (fr q)) := by
  have hM : vMM (zv st k) = fM := by simp only [vMM, if_neg (not_lt.2 hj)]
  rw [vect, map_add, lin_lc, lin_pv, hM, add_assoc, ← sum_add_distrib]
  --> ⊢ (S2 fM fun p q => vVV (zv st k) p q * L ((wedge (fr p)) (fr q))) + ∑ x ∈ range (vSS (zv st k)), (vcs (zv st k) x * L (TS x) + vcs (zv st k) x * (L (TP x) - L (TS x))) = …
  simp only [← mul_add, add_sub_cancel, L_TP]
  --> ⊢ (… + ∑ x ∈ range (vSS (zv st k)), vcs (zv st k) x * S2 fM fun p q => zT x p q * L ((wedge (fr p)) (fr q))) = …
  simp only [← S2_mul]
  --> ⊢ (… + ∑ x ∈ range (vSS (zv st k)), S2 fM fun p q => vcs (zv st k) x * (zT x p q * L ((wedge (fr p)) (fr q)))) = …
  rw [← S2_sum, ← S2_add]
  --> ⊢ (S2 fM fun p q => … + ∑ i ∈ range (vSS (zv st k)), vcs (zv st k) i * (zT i p q * L ((wedge (fr p)) (fr q)))) = …
  refine S2_congr fun p _ q hq => ?_
  --> p : ℕ;  x✝ : p < fM;  q : ℕ;  hq : q < p
  --> ⊢ vVV (zv st k) p q * L ((wedge (fr p)) (fr q)) + ∑ i ∈ range (vSS (zv st k)), vcs (zv st k) i * (zT i p q * L ((wedge (fr p)) (fr q))) = zu p q st k * L ((wedge (fr p)) (fr q))
  simp only [zu, hq, hk, and_self, if_true, add_mul, sum_mul, mul_assoc]

theorem L_top (H : Final.Facts) (L : F2 →ₗ[ℝ] ℝ) {st k : ℕ} (hs : st < 2) (hk : k < 6) :
    L (zGv st k) = L (wedge (zO st (zi st k)) (zO st (zl st k))) := by
  have h6 := (H.1 st hs).1
  --> h6 : 6 ≤ zKb st
  have h1 : k < zKb st := by omega
  have h2 : k < zK st := by unfold zK; /-> ⊢ k < zKb st + zKg st -/ omega
  rw [zGv, lin_pv, zO, zO, L_wedge]
  --> ⊢ (S2 fM fun p q => zg k st p q * L ((wedge (fr p)) (fr q))) = S2 fM fun p q => (zo st (zi st k) p * zo st (zl st k) q - zo st (zi st k) q * zo st (zl st k) p) * L ((wedge (fr p)) (fr q))
  refine S2_congr fun p _ q hq => ?_
  --> p : ℕ;  x✝ : p < fM;  q : ℕ;  hq : q < p
  --> ⊢ zg k st p q * L ((wedge (fr p)) (fr q)) = (zo st (zi st k) p * zo st (zl st k) q - zo st (zi st k) q * zo st (zl st k) p) * L ((wedge (fr p)) (fr q))
  simp only [zg, zb, hq, h1, h2, hk, and_self, if_true]

theorem site_pair (Ψ : St) (a b a' b' c d : F1) :
    Ψ.A (b - b') (a + a') c d - Ψ.A (a - a') (b + b') c d =
      2 * (Ψ.B22 (wedge a' b') (wedge c d) - Ψ.B22 (wedge a b) (wedge c d)) := by
  simp only [← Ψ.B22_wedge, map_add, map_sub, LinearMap.add_apply, LinearMap.sub_apply]
  --> ⊢ (Ψ.B22 ((wedge b) a)) ((wedge c) d) - (Ψ.B22 ((wedge b') a)) ((wedge c) d) + ((Ψ.B22 ((wedge b) a')) ((wedge c) d) - (Ψ.B22 ((wedge b') a')) ((wedge c) d)) - ((Ψ.B22 ((wedge a) b)) ((wedge c) d) - (Ψ.B22 ((wedge a') b)) ((wedge c) d) + ((Ψ.B22 ((wedge a) b')) ((wedge c) d) - …)) = 2 * ((Ψ.B22 ((wedge a') b')) ((wedge c) d) - (Ψ.B22 ((wedge a) b)) ((wedge c) d))
  simp only [Ψ.B22_wedge]
  --> ⊢ Ψ.A b a c d - Ψ.A b' a c d + (Ψ.A b a' c d - Ψ.A b' a' c d) - (Ψ.A a b c d - Ψ.A a' b c d + (Ψ.A a b' c d - Ψ.A a' b' c d)) = 2 * (Ψ.A a' b' c d - Ψ.A a b c d)
  linarith [Ψ.A01 a b c d, Ψ.A01 a' b c d, Ψ.A01 a b' c d, Ψ.A01 a' b' c d]

theorem site_sum (H : Final.Facts) (Ψ : St) {st : ℕ} (hs : st < 2) :
    ∑ x ∈ range 2 ×ˢ range (2 * zS st), Ψ.B13 (sa x.1 x.2 - sp x.1 x.2) (zFv st x.1 x.2) =
      ∑ k ∈ range (zK st), ∑ t ∈ range (vSS (zv st k)),
        vcs (zv st k) t * (Ψ.B22 (TP t) (zGv st k) - Ψ.B22 (TS t) (zGv st k)) := by
  obtain ⟨h6, hk⟩ := H.1 st hs
  --> h6 : 6 ≤ zKb st
  --> hk : ∀ k < zK st, anY ≤ zv st k ∧ zv st k < vNN ∧ (vSS (zv st k) = if k < 6 then zS st else 0) ∧ zi st k < 4 ∧ zl st k < 4
  have h7 : 6 ≤ zK st := by unfold zK; /-> ⊢ 6 ≤ zKb st + zKg st -/ omega
  rw [← sum_subset (range_subset_range.2 h7) (fun k h1 h2 => by
    --> k : ℕ;  h1 : k ∈ range (zK st);  h2 : k ∉ range 6
    --> ⊢ ∑ t ∈ range (vSS (zv st k)), vcs (zv st k) t * ((Ψ.B22 (TP t)) (zGv st k) - (Ψ.B22 (TS t)) (zGv st k)) = 0
    rw [(hk k (mem_range.1 h1)).2.2.1, if_neg (by simpa using h2)]; /-> ⊢ ∑ t ∈ range 0, vcs (zv st k) t * ((Ψ.B22 (TP t)) (zGv st k) - (Ψ.B22 (TS t)) (zGv st k)) = 0 -/ simp)]
  --> ⊢ … = ∑ x ∈ range 6, ∑ t ∈ range (vSS (zv st x)), vcs (zv st x) t * ((Ψ.B22 (TP t)) (zGv st x) - (Ψ.B22 (TS t)) (zGv st x))
  simp only [zFv, lin_lc, Ψ.B13_d3]
  --> ⊢ ∑ x ∈ range 2 ×ˢ range (2 * zS st), ∑ x_1 ∈ range 6, zc x.2 st x_1 * Ψ.A (sa x.1 x.2 - sp x.1 x.2) (sa x.1 (zpn x.2) + sp x.1 (zpn x.2)) (zO st (zi st x_1)) (zO st (zl st x_1)) = …
  rw [sum_comm]
  --> ⊢ ∑ y ∈ range 6, ∑ x ∈ range 2 ×ˢ range (2 * zS st), zc x.2 st y * Ψ.A (sa x.1 x.2 - sp x.1 x.2) … (zO st (zi st y)) (zO st (zl st y)) = …
  refine sum_congr rfl fun k k6 => ?_
  --> k : ℕ;  k6 : k ∈ range 6
  --> ⊢ ∑ x ∈ range 2 ×ˢ range (2 * zS st), zc x.2 st k * Ψ.A (sa x.1 x.2 - sp x.1 x.2) … (zO st (zi st k)) (zO st (zl st k)) = ∑ t ∈ range (vSS (zv st k)), vcs (zv st k) t * ((Ψ.B22 (TP t)) (zGv st k) - (Ψ.B22 (TS t)) (zGv st k))
  rw [mem_range] at k6
  --> k6 : k < 6
  rw [(hk k (by omega)).2.2.1, if_pos k6, sum_product_right, sum_blocks]
  --> ⊢ ∑ i ∈ range (zS st), ∑ w ∈ range 2, ∑ x ∈ range 2, zc (x, 2 * i + w).2 st k * Ψ.A (sa (x, 2 * i + w).1 (x, 2 * i + w).2 - sp (x, 2 * i + w).1 (x, 2 * i + w).2) (sa (x, 2 * i + w).1 (zpn (x, 2 * i + w).2) + sp (x, 2 * i + w).1 (zpn (x, 2 * i + w).2)) (zO st (zi st k)) (zO st (zl st k)) = ∑ t ∈ range (zS st), …
  refine sum_congr rfl fun t _ => ?_
  --> t : ℕ;  x✝ : t ∈ range (zS st)
  --> ⊢ ∑ w ∈ range 2, ∑ x ∈ range 2, zc (x, 2 * t + w).2 st k * Ψ.A (sa (x, 2 * t + w).1 (x, 2 * t + w).2 - sp (x, 2 * t + w).1 (x, 2 * t + w).2) (sa (x, 2 * t + w).1 (zpn (x, 2 * t + w).2) + sp (x, 2 * t + w).1 (zpn (x, 2 * t + w).2)) (zO st (zi st k)) (zO st (zl st k)) = …
  rw [L_top H _ hs k6, L_top H _ hs k6, TS_eq, TP, sum_comm]
  simp only [map_smul, map_sum, LinearMap.smul_apply, LinearMap.sum_apply, smul_eq_mul]
  rw [← mul_sub, ← sum_sub_distrib, mul_sum, mul_sum]
  refine sum_congr rfl fun s _ => ?_
  --> s : ℕ;  x✝ : s ∈ range 2
  --> ⊢ ∑ x ∈ range 2, zc (2 * t + x) st k * Ψ.A (sa s (2 * t + x) - sp s (2 * t + x)) (sa s (zpn (2 * t + x)) + sp s (zpn (2 * t + x))) (zO st (zi st k)) (zO st (zl st k)) = vcs (zv st k) t * (1 / 2 * ((Ψ.B22 ((wedge (sp s (2 * t))) (sp s (2 * t + 1)))) ((wedge (zO st (zi st k))) (zO st (zl st k))) - (Ψ.B22 ((wedge (sa s (2 * t))) (sa s (2 * t + 1)))) ((wedge (zO st (zi st k))) (zO st (zl st k)))))
  have e1 : zpn (2 * t) = 2 * t + 1 := by unfold zpn; /-> ⊢ 2 * t + 1 - 2 * (2 * t % 2) = 2 * t + 1 -/ omega
  have e2 : zpn (2 * t + 1) = 2 * t := by unfold zpn; /-> ⊢ 2 * t + 1 + 1 - 2 * ((2 * t + 1) % 2) = 2 * t -/ omega
  have e3 : sg (2 * t) = 1 := by rw [← sg_zero]; /-> ⊢ sg (2 * t) = sg 0 -/ exact sg_congr (by omega)
  have e4 : sg (2 * t + 1) = -1 := by rw [← sg_one]; /-> ⊢ sg (2 * t + 1) = sg 1 -/ exact sg_congr (by omega)
  have e5 : 2 * t / 2 = t := by omega
  have e6 : (2 * t + 1) / 2 = t := by omega
  simp only [sum_range_succ, sum_range_zero, zero_add, add_zero, zc, e1, e2, e3, e4, e5, e6]
  --> ⊢ -1 / 4 * vcs (zv st k) t * Ψ.A (sa s (2 * t) - sp s (2 * t)) (sa s (2 * t + 1) + sp s (2 * t + 1)) (zO st (zi st k)) (zO st (zl st k)) + - -1 / 4 * vcs (zv st k) t * Ψ.A (sa s (2 * t + 1) - sp s (2 * t + 1)) (sa s (2 * t) + sp s (2 * t)) (zO st (zi st k)) (zO st (zl st k)) = …
  linear_combination (vcs (zv st k) t / 4) * site_pair Ψ (sa s (2 * t)) (sa s (2 * t + 1)) (sp s (2 * t))
    (sp s (2 * t + 1)) (zO st (zi st k)) (zO st (zl st k))

theorem zta_eq (HA : Alg.Facts) {p q r : ℕ} (hp : p < fM) (hq : q < p) (hr : r < q) (st l : ℕ) :
    zta (tri p q) st r l = zt0 st l p q r := by
  obtain ⟨h1, h2, _⟩ := HA.2.2.1 p hp q hq
  --> h1 : apa (tri p q) = p;  h2 : apb (tri p q) = q;  right✝ : fM0 ≤ p ∨ tri p q < tri fM0 0
  simp only [zta, h1, h2, hr, if_true]

theorem zro_eq (HA : Alg.Facts) (H : Final.Facts) {st p q r s : ℕ} (hst : st < 2) (hp : p < fM) (hq : q < p)
    (hr : r < q) (hs : s < r) : zro st p q r s = ∑ k ∈ range (zK st), zw st k p q r s := by
  rw [zro, zK, sum_range_add]
  --> ⊢ ∑ l ∈ range 4, (zta (tri p q) st r l * zo st l s - zta (tri p q) st s l * zo st l r + zta (tri p r) st s l * zo st l q - zta (tri q r) st s l * zo st l p) + ∑ k ∈ range (zKg st), zw st (zKb st + k) p q r s = ∑ x ∈ range (zKb st), zw st x p q r s + ∑ x ∈ range (zKg st), zw st (zKb st + x) p q r s
  congr 1
  --> ⊢ ∑ l ∈ range 4, (zta (tri p q) st r l * zo st l s - zta (tri p q) st s l * zo st l r + zta (tri p r) st s l * zo st l q - zta (tri q r) st s l * zo st l p) = ∑ x ∈ range (zKb st), zw st x p q r s
  simp only [zta_eq HA hp hq hr, zta_eq HA hp hq (hs.trans hr), zta_eq HA hp (hr.trans hq) hs,
    zta_eq HA (hq.trans hp) hr hs, zt0, sum_mul, ← sum_sub_distrib, ← sum_add_distrib]
  rw [sum_comm]
  refine sum_congr rfl fun k hk => ?_
  --> k : ℕ;  hk : k ∈ range (zKb st)  ⊢ (long)
  rw [mem_range] at hk
  --> hk : k < zKb st  ⊢ (long)
  have h2 : k < zK st := by unfold zK; omega
  rw [sum_eq_single_of_mem (zl st k) (mem_range.2 ((H.1 st hst).2 k h2).2.2.2.2)]
  · simp only [zw, zg, hk, h2, hq, hr, hs, hs.trans hr, hr.trans hq, (hs.trans hr).trans hq, and_self, if_true]
    ring
  · intro l _ hl
    --> l : ℕ;  a✝ : l ∈ range 4;  hl : l ≠ zl st k  ⊢ (long)
    simp [hl.symm]

theorem total (HA : Alg.Facts) (H : Final.Facts) (Ψ : St) {st : ℕ} (hs : st < 2) :
    ∑ k ∈ range (zK st), Ψ.B22 (vect (zv st k)) (zGv st k) +
      ∑ x ∈ range 2 ×ˢ range (2 * zS st), Ψ.B13 (sa x.1 x.2 - sp x.1 x.2) (zFv st x.1 x.2) =
      S4 fM fun p q r s => zro st p q r s * Ψ.co fr p q r s := by
  rw [site_sum H Ψ hs, ← sum_add_distrib, S4_congr (G := fun p q r s => ∑ k ∈ range (zK st), zw st k p q r s * Ψ.co fr p q r s)
    fun p hp q hq r hr s h => by rw [zro_eq HA H hs hp hq hr h, sum_mul], S4_sum]
  --> ⊢ ∑ x ∈ range (zK st), ((Ψ.B22 (vect (zv st x))) (zGv st x) + ∑ t ∈ range (vSS (zv st x)), vcs (zv st x) t * ((Ψ.B22 (TP t)) (zGv st x) - (Ψ.B22 (TS t)) (zGv st x))) = ∑ i ∈ range (zK st), S4 fM fun p q r s => zw st i p q r s * Ψ.co fr p q r s
  refine sum_congr rfl fun k hk => ?_
  --> k : ℕ;  hk : k ∈ range (zK st)
  --> ⊢ (Ψ.B22 (vect (zv st k))) (zGv st k) + ∑ t ∈ range (vSS (zv st k)), vcs (zv st k) t * ((Ψ.B22 (TP t)) (zGv st k) - (Ψ.B22 (TS t)) (zGv st k)) = S4 fM fun p q r s => zw st k p q r s * Ψ.co fr p q r s
  rw [mem_range] at hk
  --> hk : k < zK st
  have h := L_u (Ψ.B22.flip (zGv st k)) hk ((H.1 st hs).2 k hk).1
  --> h : (Ψ.B22.flip (zGv st k)) (vect (zv st k)) + ∑ t ∈ range (vSS (zv st k)), vcs (zv st k) t * ((Ψ.B22.flip (zGv st k)) (TP t) - (Ψ.B22.flip (zGv st k)) (TS t)) = S2 fM fun p q => zu p q st k * (Ψ.B22.flip (zGv st k)) ((wedge (fr p)) (fr q))
  simp only [LinearMap.flip_apply] at h
  --> h : (Ψ.B22 (vect (zv st k))) (zGv st k) + ∑ t ∈ range (vSS (zv st k)), vcs (zv st k) t * ((Ψ.B22 (TP t)) (zGv st k) - (Ψ.B22 (TS t)) (zGv st k)) = S2 fM fun p q => zu p q st k * (Ψ.B22 ((wedge (fr p)) (fr q))) (zGv st k)
  rw [h]
  --> ⊢ (S2 fM fun p q => zu p q st k * (Ψ.B22 ((wedge (fr p)) (fr q))) (zGv st k)) = …
  refine Eq.trans ?_ ((Ψ.anti fr).w22 fM fun p q r s => zu p q st k * zg k st r s)
  --> ⊢ … = S2 fM fun p q => S2 fM fun r s => zu p q st k * zg k st r s * Ψ.co fr p q r s
  refine S2_congr fun p _ q _ => ?_
  --> p : ℕ;  x✝¹ : p < fM;  q : ℕ;  x✝ : q < p
  --> ⊢ zu p q st k * (Ψ.B22 ((wedge (fr p)) (fr q))) (zGv st k) = S2 fM fun r s => zu p q st k * zg k st r s * Ψ.co fr p q r s
  rw [zGv, lin_pv, ← S2_mul]
  --> ⊢ (S2 fM fun p_1 q_1 => zu p q st k * (zg k st p_1 q_1 * (Ψ.B22 ((wedge (fr p)) (fr q))) ((wedge (fr p_1)) (fr q_1)))) = …
  refine S2_congr fun r _ s _ => ?_
  --> r : ℕ;  x✝¹ : r < fM;  s : ℕ;  x✝ : s < r
  --> ⊢ zu p q st k * (zg k st r s * (Ψ.B22 ((wedge (fr p)) (fr q))) ((wedge (fr r)) (fr s))) = …
  rw [Ψ.B22_wedge, St.co, mul_assoc]

theorem zG_below (HS : Site.Facts) (H : Final.Facts) {st : ℕ} (hs : st < 2) : Below ip2 (zK st) (zGv st) 1 := by
  have h : psd (zK st) fun i j => (if i = j then 1 else 0) - zGs st i j := by
    refine psd_congr' (H.2.1 st hs) fun i hi j hj => ?_
    --> i : ℕ;  hi : i < zK st;  j : ℕ;  hj : j < zK st
    --> ⊢ (if i = j then 1 else 0) - zGs st i j = kd i j - if j ≤ i then zGG i st j else zGG j st i
    rw [kd_eq]; congr 1
    --> ⊢ zGs st i j = if j ≤ i then zGG i st j else zGG j st i
    by_cases h : j ≤ i
    --> h : j ≤ i
    · simp only [h, zGG, hi, and_self, if_true]
    --> h : ¬j ≤ i
    · simp only [h, zGG, hj, (not_le.1 h).le, and_self, if_true, if_false, zGs, mul_comm]
  intro x
  --> x : ℕ → ℝ
  have h1 := h x
  rw [quad_dsub (zK st) (fun _ => 1) x] at h1 ⊢
  --> h1 : 0 ≤ ∑ i ∈ range (zK st), 1 * x i ^ 2 - ∑ i ∈ range (zK st), ∑ j ∈ range (zK st), x i * zGs st i j * x j
  --> ⊢ 0 ≤ ∑ i ∈ range (zK st), 1 * x i ^ 2 - ∑ i ∈ range (zK st), ∑ j ∈ range (zK st), x i * (ip2 (zGv st i)) (zGv st j) * x j
  have h2 := (fr_below HS).pv_le fun p q => ∑ i ∈ range (zK st), x i * zg i st p q
  --> h2 : (ip2 (pv fM fr fun p q => ∑ i ∈ range (zK st), x i * zg i st p q)) (pv fM fr fun p q => ∑ i ∈ range (zK st), x i * zg i st p q) ≤ S2 fM fun p q => (∑ i ∈ range (zK st), x i * zg i st p q) ^ 2
  have h3 : (pv fM fr fun p q => ∑ i ∈ range (zK st), x i * zg i st p q) = lc (zK st) x (zGv st) := by
    simp only [pv, sum_smul, S2_sum, lc, zGv]
    --> ⊢ (∑ i ∈ range (zK st), S2 fM fun p q => (x i * zg i st p q) • (wedge (fr p)) (fr q)) = ∑ i ∈ range (zK st), x i • S2 fM fun p q => zg i st p q • (wedge (fr p)) (fr q)
    simp only [S2, smul_sum, mul_smul]
  rw [h3, bil_lc] at h2
  --> h2 : ∑ i ∈ range (zK st), ∑ j ∈ range (zK st), x i * (ip2 (zGv st i)) (zGv st j) * x j ≤ …
  have h4 : (S2 fM fun p q => (∑ i ∈ range (zK st), x i * zg i st p q) ^ 2) =
      ∑ i ∈ range (zK st), ∑ j ∈ range (zK st), x i * zGs st i j * x j := by
    simp only [sq, sum_mul_sum, S2_sum]
    --> ⊢ (∑ x_1 ∈ range (zK st), ∑ i ∈ range (zK st), S2 fM fun p q => x x_1 * zg x_1 st p q * (x i * zg i st p q)) = …
    refine sum_congr rfl fun i _ => sum_congr rfl fun j _ => ?_
    --> i : ℕ;  x✝¹ : i ∈ range (zK st);  j : ℕ;  x✝ : j ∈ range (zK st)
    --> ⊢ (S2 fM fun p q => x i * zg i st p q * (x j * zg j st p q)) = x i * zGs st i j * x j
    simp only [S2, zGs, mul_sum, sum_mul]
    --> ⊢ ∑ x_1 ∈ range fM, ∑ x_2 ∈ range x_1, x i * zg i st x_1 x_2 * (x j * zg j st x_1 x_2) = ∑ x_1 ∈ range fM, ∑ i_1 ∈ range x_1, x i * (zg i st x_1 i_1 * zg j st x_1 i_1) * x j
    exact sum_congr rfl fun p _ => sum_congr rfl fun q _ => by ring
  linarith

theorem zOO_eq (HS : Site.Facts) (st i j : ℕ) : ip (zO st i) (zO st j) = zOO st i j := by
  rw [zO, zO, bil_lc, zOO]
  --> ⊢ ∑ i_1 ∈ range fM, ∑ j_1 ∈ range fM, zo st i i_1 * (ip (fr i_1)) (fr j_1) * zo st j j_1 = ∑ p ∈ range fM, ∑ q ∈ range fM, zo st i p * fG p q * zo st j q
  exact sum_congr rfl fun p hp => sum_congr rfl fun q hq => by rw [fG_eq HS (mem_range.1 hp) (mem_range.1 hq)]

theorem zE_eq (HS : Site.Facts) {s : ℕ} (hs : s < 2) (st i n : ℕ) :
    ip (zO st i) (sa s (zpn n) + sp s (zpn n)) = zE n st s i := by
  rw [zO, lc_left, zE]
  --> ⊢ ∑ i_1 ∈ range fM, zo st i i_1 * (ip (fr i_1)) (sa s (zpn n) + sp s (zpn n)) = ∑ p ∈ range fM, zo st i p * se (zpn n) s p
  exact sum_congr rfl fun p hp => by rw [se_eq HS hs (mem_range.1 hp)]

theorem zFF_eq (HS : Site.Facts) (H : Final.Facts) {st s : ℕ} (hst : st < 2) (hs : s < 2) (n m : ℕ) :
    ip (zFv st s n) (zFv st s m) = 6 * zFF st s n m (sBB s (zpn n) (zpn m)) := by
  obtain ⟨h6, hk⟩ := H.1 st hst
  --> h6 : 6 ≤ zKb st
  --> hk : ∀ k < zK st, anY ≤ zv st k ∧ zv st k < vNN ∧ (vSS (zv st k) = if k < 6 then zS st else 0) ∧ zi st k < 4 ∧ zl st k < 4
  have h7 : 6 ≤ zK st := by unfold zK; omega
  rw [zFv, zFv, bil_lc, sum_comm, zFF, mul_sum]
  --> ⊢ ∑ y ∈ range 6, ∑ x ∈ range 6, zc n st x * (ip (d3 (sa s (zpn n) + sp s (zpn n)) (zO st (zi st x)) (zO st (zl st x)))) (d3 (sa s (zpn m) + sp s (zpn m)) (zO st (zi st y)) (zO st (zl st y))) * zc m st y = ∑ i ∈ range 6, 6 * ((sBB s (zpn n) (zpn m) * zX n st i + ∑ i_1 ∈ range 4, zZ n st s i i_1 * zE m st s i_1) * zc m st i)
  refine sum_congr rfl fun j _ => ?_
  --> j : ℕ;  x✝ : j ∈ range 6
  --> ⊢ ∑ x ∈ range 6, zc n st x * … (d3 (sa s (zpn m) + sp s (zpn m)) (zO st (zi st j)) (zO st (zl st j))) * zc m st j = 6 * ((sBB s (zpn n) (zpn m) * zX n st j + ∑ i ∈ range 4, zZ n st s j i * zE m st s i) * zc m st j)
  have h1 : ∑ i ∈ range 4, zZ n st s j i * zE m st s i = ∑ k ∈ range 6, zc n st k *
      (zE m st s (zi st k) * zY n st s j (zl st k) - zE m st s (zl st k) * zY n st s j (zi st k)) := by
    simp only [zZ, sum_mul]
    --> ⊢ ∑ i ∈ range 4, ∑ i_1 ∈ range 6, zc n st i_1 * (kd (zi st i_1) i * zY n st s j (zl st i_1) - kd (zl st i_1) i * zY n st s j (zi st i_1)) * zE m st s i = …
    rw [sum_comm]
    --> ⊢ ∑ y ∈ range 6, ∑ x ∈ range 4, zc n st y * (kd (zi st y) x * zY n st s j (zl st y) - kd (zl st y) x * zY n st s j (zi st y)) * zE m st s x = …
    refine sum_congr rfl fun k k6 => ?_
    --> k : ℕ;  k6 : k ∈ range 6
    --> ⊢ ∑ x ∈ range 4, zc n st k * (kd (zi st k) x * zY n st s j (zl st k) - kd (zl st k) x * zY n st s j (zi st k)) * zE m st s x = …
    obtain ⟨_, _, _, a, b⟩ := hk k ((mem_range.1 k6).trans_le h7)
    --> left✝² : anY ≤ zv st k;  left✝¹ : zv st k < vNN;  left✝ : vSS (zv st k) = if k < 6 then zS st else 0
    --> a : zi st k < 4;  b : zl st k < 4
    rw [← kd_sum a (zE m st s), ← kd_sum b (zE m st s)]
    --> ⊢ … = zc n st k * ((∑ i ∈ range 4, kd (zi st k) i * zE m st s i) * zY n st s j (zl st k) - (∑ i ∈ range 4, kd (zl st k) i * zE m st s i) * zY n st s j (zi st k))
    simp only [sum_range_succ, sum_range_zero]; ring
  have h2 : ∀ i, ip (sa s (zpn n) + sp s (zpn n)) (zO st i) = zE n st s i := fun i => by
    --> i : ℕ  ⊢ (ip (sa s (zpn n) + sp s (zpn n))) (zO st i) = zE n st s i
    rw [ip_comm, zE_eq HS hs]
  rw [h1, zX, mul_sum, ← sum_add_distrib, sum_mul, mul_sum]
  --> ⊢ … = ∑ i ∈ range 6, 6 * ((sBB s (zpn n) (zpn m) * (zc n st i * (zOO st (zi st i) (zi st j) * zOO st (zl st i) (zl st j) - zOO st (zi st i) (zl st j) * zOO st (zl st i) (zi st j))) + zc n st i * (zE m st s (zi st i) * zY n st s j (zl st i) - zE m st s (zl st i) * zY n st s j (zi st i))) * zc m st j)
  refine sum_congr rfl fun k _ => ?_
  --> k : ℕ;  x✝ : k ∈ range 6
  --> ⊢ zc n st k * (ip (d3 (sa s (zpn n) + sp s (zpn n)) (zO st (zi st k)) (zO st (zl st k)))) … * zc m st j = 6 * ((sBB s (zpn n) (zpn m) * (zc n st k * (zOO st (zi st k) (zi st j) * zOO st (zl st k) (zl st j) - zOO st (zi st k) (zl st j) * zOO st (zl st k) (zi st j))) + zc n st k * (zE m st s (zi st k) * zY n st s j (zl st k) - zE m st s (zl st k) * zY n st s j (zi st k))) * zc m st j)
  simp only [ip_d3, zOO_eq HS, zE_eq HS hs, h2, sBB_eq HS hs, zY]
  ring

theorem site_cost (HS : Site.Facts) (H : Final.Facts) {st : ℕ} (hst : st < 2) :
    (∑ x ∈ range 2 ×ˢ range (2 * zS st), ∑ y ∈ range 2 ×ˢ range (2 * zS st),
      (if x.1 = y.1 then sK x.1 x.2 y.2 else 0) * ip (zFv st x.1 x.2) (zFv st y.1 y.2)) / 6 =
      ∑ s ∈ range 2, ∑ n ∈ range (2 * zS st), zrow n st s := by
  rw [sum_product, sum_div]
  --> ⊢ ∑ i ∈ range 2, (∑ y ∈ range (2 * zS st), ∑ y_1 ∈ range 2 ×ˢ range (2 * zS st), (if (i, y).1 = y_1.1 then sK (i, y).1 (i, y).2 y_1.2 else 0) * (ip (zFv st (i, y).1 (i, y).2)) (zFv st y_1.1 y_1.2)) / 6 = …
  refine sum_congr rfl fun s hs => ?_
  --> s : ℕ;  hs : s ∈ range 2
  --> ⊢ (∑ y ∈ range (2 * zS st), ∑ y_1 ∈ range 2 ×ˢ range (2 * zS st), (if (s, y).1 = y_1.1 then sK (s, y).1 (s, y).2 y_1.2 else 0) * (ip (zFv st (s, y).1 (s, y).2)) (zFv st y_1.1 y_1.2)) / 6 = …
  have e : ∀ n m, zKF st s n m = sK s n m * ip (zFv st s n) (zFv st s m) / 6 := fun n m => by
    --> n m : ℕ  ⊢ zKF st s n m = sK s n m * (ip (zFv st s n)) (zFv st s m) / 6
    rw [zFF_eq HS H hst (mem_range.1 hs), zKF]; /-> ⊢ sK s n m * zFF st s n m (sBB s (zpn n) (zpn m)) = sK s n m * (6 * zFF st s n m (sBB s (zpn n) (zpn m))) / 6 -/ ring
  have h := sum_tri (2 * zS st) (zKF st s) fun a _ b _ => by rw [e, e, sK_comm s a b, ip_comm]
  --> h : ∑ a ∈ range (2 * zS st), ∑ b ∈ range (2 * zS st), zKF st s a b = ∑ a ∈ range (2 * zS st), (2 * ∑ b ∈ range a, zKF st s a b + zKF st s a a)
  refine Eq.trans ?_ (h.trans (sum_congr rfl fun n hn => by rw [zrow, if_pos (mem_range.1 hn)]))
  --> ⊢ … = ∑ a ∈ range (2 * zS st), ∑ b ∈ range (2 * zS st), zKF st s a b
  rw [sum_div]
  --> ⊢ ∑ i ∈ range (2 * zS st), (∑ y ∈ range 2 ×ˢ range (2 * zS st), (if (s, i).1 = y.1 then sK (s, i).1 (s, i).2 y.2 else 0) * (ip (zFv st (s, i).1 (s, i).2)) (zFv st y.1 y.2)) / 6 = …
  refine sum_congr rfl fun n _ => ?_
  --> n : ℕ;  x✝ : n ∈ range (2 * zS st)
  --> ⊢ (∑ y ∈ range 2 ×ˢ range (2 * zS st), (if (s, n).1 = y.1 then sK (s, n).1 (s, n).2 y.2 else 0) * (ip (zFv st (s, n).1 (s, n).2)) (zFv st y.1 y.2)) / 6 = ∑ b ∈ range (2 * zS st), zKF st s n b
  rw [sum_product, sum_eq_single_of_mem s hs fun t _ ht => by simp [ht.symm]]
  --> ⊢ (∑ y ∈ range (2 * zS st), (if (s, n).1 = (s, y).1 then sK (s, n).1 (s, n).2 (s, y).2 else 0) * (ip (zFv st (s, n).1 (s, n).2)) (zFv st (s, y).1 (s, y).2)) / 6 = …
  simp only [if_true, e, sum_div]

theorem lower (HA : Alg.Facts) (H1 : One.Facts) (HS : Site.Facts) (HT : Two.Facts) (H : Final.Facts) :
    alam - 4 * oeps + enuc ≤ quantity := by
  refine split fun st hs Ψ hp => ?_
  --> st : ℕ;  hs : st < 2;  Ψ : St;  hp : Ψ.Par st
  --> ⊢ (alam - 4 * oeps + enuc) * ∫ (x : Config 4), Ψ.ψ x ^ 2 ≤ SS.energy Ψ.ψ
  obtain ⟨_, hk⟩ := H.1 st hs
  --> left✝ : 6 ≤ zKb st
  --> hk : ∀ k < zK st, anY ≤ zv st k ∧ zv st k < vNN ∧ (vSS (zv st k) = if k < 6 then zS st else 0) ∧ zi st k < 4 ∧ zl st k < 4
  have hT : zka st ≤ S4 fM fun p q r s =>
      if (fpar p + fpar q + fpar r + fpar s + st) % 2 = 0 then atem st p q r s (zro st p q r s) else 0 := by
    refine le_trans (H.2.2.1 st hs) (le_of_eq ?_)
    --> ⊢ ∑ p ∈ range fM, ∑ q ∈ range p, zsum p q st = …
    refine sum_congr rfl fun p _ => sum_congr rfl fun q hq => ?_
    --> p : ℕ;  x✝ : p ∈ range fM;  q : ℕ;  hq : q ∈ range p  ⊢ zsum p q st = S2 q ((fun p q r s => …) p q)
    rw [zsum, if_pos (mem_range.1 hq)]; /-> ⊢ (∑ r ∈ range q, ∑ s ∈ range r, …) = S2 q ((fun p q r s => if (fpar p + fpar q + fpar r + fpar s + st) % 2 = 0 then atem st p q r s (zro st p q r s) else 0) p q) -/ rfl
  obtain ⟨a, hX⟩ := temple HA hs (zro st) (zka st) hT (Ψ.co fr)
    fun p _ q _ r _ s _ h => hp.zero (fr_par p) (fr_par q) (fr_par r) (fr_par s) h
  --> a : ℝ
  --> hX : ∀ (n : ℕ), fM ≤ n → ∀ (c : ℕ → ℕ → ℕ → ℕ → ℝ), Anti c → (∀ p < fM, ∀ q < fM, ∀ r < fM, ∀ s < fM, c p q r s = Ψ.co fr p q r s) → (a ^ 2 * zka st - 2 * a * S4 fM fun p q r s => zro st p q r s * Ψ.co fr p q r s) ≤ HB abe alam fM0 anY aY n c c
  have h := Ψ.reduce (onebody H1 HS (2 * zS st)) (fr_below HS) HA.1.2.1
    (fun p hp => by simp [abe, not_lt.2 hp]) HT.2.2.2.2.1.2.1 (Y_below HA HS HT) (zG_below HS H hs)
    (fun k => vect (zv st k)) (fun x => zFv st x.1 x.2) a hX
  have e1 := total HA H Ψ hs
  --> e1 : ∑ k ∈ range (zK st), (Ψ.B22 (vect (zv st k))) (zGv st k) + ∑ x ∈ range 2 ×ˢ range (2 * zS st), (Ψ.B13 (sa x.1 x.2 - sp x.1 x.2)) (zFv st x.1 x.2) = S4 fM fun p q r s => zro st p q r s * Ψ.co fr p q r s
  have e2 := site_cost HS H hs
  --> e2 : (∑ x ∈ range 2 ×ˢ range (2 * zS st), ∑ y ∈ range 2 ×ˢ range (2 * zS st), (if x.1 = y.1 then sK x.1 x.2 y.2 else 0) * (ip (zFv st x.1 x.2)) (zFv st y.1 y.2)) / 6 = ∑ s ∈ range 2, ∑ n ∈ range (2 * zS st), zrow n st s
  have e3 : ∑ k ∈ range (zK st), (RR (vect (zv st k)) (vect (zv st k)) +
      (∑ y ∈ range anY, RR (pv fM0 fr (aY y)) (vect (zv st k)) ^ 2) / vdel) = ∑ k ∈ range (zK st), zco k st :=
    sum_congr rfl fun k h => vco_eq HA HS HT (hk k (mem_range.1 h)).1 (hk k (mem_range.1 h)).2.1
  rw [e1, e2, e3, zka] at h
  --> h : 24 * (((a ^ 2 * (∑ k ∈ range (zK st), zco k st + ∑ s ∈ range 2, ∑ n ∈ range (2 * zS st), zrow n st s) - 2 * a * S4 fM fun p q r s => zro st p q r s * Ψ.co fr p q r s) + 2 * a * S4 fM fun p q r s => zro st p q r s * Ψ.co fr p q r s) - a ^ 2 * (∑ k ∈ range (zK st), zco k st + ∑ s ∈ range 2, ∑ n ∈ range (2 * zS st), zrow n st s)) ≤ SS.energy Ψ.ψ - (alam - 4 * oeps + enuc) * ∫ (x : Config 4), Ψ.ψ x ^ 2
  linarith
end
end BH
end

-- Module Main
def Main.Facts : Prop :=
  ((-(10.1263187796 : ℝ)) ≤ (((Numerics.«alam») - ((4 : ℝ) * (Numerics.«oeps»))) + Numerics.«enuc»)) ∧
  ((Numerics.«uE») ≤ (-(10.1257770029 : ℝ))) ∧
  True
theorem Facts.Upper (h : _root_.Facts) : Upper.Facts :=
  ⟨h.1, trivial⟩
theorem Facts.Up2 (h : _root_.Facts) : Up2.Facts :=
  ⟨h.2.1, h.2.2.1, trivial⟩
theorem Facts.Alg (h : _root_.Facts) : Alg.Facts := …  -- left out, as it's much like another proof
theorem Facts.One (h : _root_.Facts) : One.Facts := …  -- left out, as it's much like another proof
theorem Facts.Site (h : _root_.Facts) : Site.Facts :=
  ⟨h.2.2.2.2.2.2.2.2.2.2.2.2.2.2.2.2.2.2.2.1, h.2.2.2.2.2.2.2.2.2.2.2.2.2.2.2.2.2.2.2.2.1, h.2.2.2.2.2.2.2.2.2.2.2.2.2.2.2.2.2.2.2.2.2.1, h.2.2.2.2.2.2.2.2.2.2.2.2.2.2.2.2.2.2.2.2.2.2.1, h.2.2.2.2.2.2.2.2.2.2.2.2.2.2.2.2.2.2.2.2.2.2.2.1, h.2.2.2.2.2.2.2.2.2.2.2.2.2.2.2.2.2.2.2.2.2.2.2.2.1, trivial⟩
theorem Facts.Two (h : _root_.Facts) : Two.Facts := …  -- left out, as it's much like another proof
theorem Facts.Final (h : _root_.Facts) : Final.Facts := …  -- left out, as it's much like another proof
theorem Facts.Main (h : _root_.Facts) : Main.Facts := …  -- left out, as it's much like another proof
section
theorem main : Facts → Claim (-10.1263187796) ∧ ¬Claim (-10.1257770029) := by
  intro h
  --> h : Facts
  have hu := BH.upper h.Upper (BH.U2.up2 h.Up2)
  --> hu : quantity < Numerics.uE
  have hl := BH.lower h.Alg h.One h.Site h.Two h.Final
  --> hl : Numerics.alam - 4 * Numerics.oeps + Numerics.enuc ≤ quantity
  obtain ⟨h1, h2, -⟩ := h.Main
  --> h1 : -10.1263187796 ≤ Numerics.alam - 4 * Numerics.oeps + Numerics.enuc
  --> h2 : Numerics.uE ≤ -10.1257770029
  unfold Claim
  --> ⊢ -10.1263187796 ≤ quantity ∧ ¬-10.1257770029 ≤ quantity
  constructor
  --> ⊢ -10.1263187796 ≤ quantity
  · refine le_trans ?_ hl
    --> ⊢ -10.1263187796 ≤ Numerics.alam - 4 * Numerics.oeps + Numerics.enuc
    norm_num at h1 ⊢
    --> h1 : -(25315796949 / 2500000000) ≤ Numerics.alam - 4 * Numerics.oeps + Numerics.enuc
    --> ⊢ -(25315796949 / 2500000000) ≤ Numerics.alam - 4 * Numerics.oeps + Numerics.enuc
    linarith
  --> ⊢ ¬-10.1257770029 ≤ quantity
  · intro h3
    --> h3 : -10.1257770029 ≤ quantity  ⊢ False
    norm_num at h2 h3
    --> h2 : Numerics.uE ≤ -(101257770029 / 10000000000);  h3 : -(101257770029 / 10000000000) ≤ quantity
    linarith
end
```
